# Ground-state energy of a chain of rotors in random fields: bounds proved in Lean

## Problem

Each site k of a chain has an angle θ(k), and a field of strength 1 whose direction φ(k) is 0, 2π/3 or 4π/3, independently and with equal probability (a random-field XY chain). Take the maximum over the angles θ(0), …, θ(n) of the sum over k < n of cos(θ(k+1) − θ(k)) + cos(θ(k) − φ(k)). The number is the limit of its expectation divided by n.

## Result

The exact value is between 1.484382961206000 and 1.484382961675714. The gap is 3.2e-10 of its size. This result is probabilistic: some of the numerical facts use random numbers, and the proof shows that the chance of a false bound passing is at most 10⁻⁹.

## The claim in Lean 4

```lean
import Mathlib

namespace Problem

noncomputable section

def gain {n : ℕ} (ω : Fin n → Fin 3) (θ : ℕ → ℝ) : ℝ :=
  ∑ k : Fin n, (Real.cos (θ (k.val + 1) - θ k.val) +
    Real.cos (θ k.val - 2 * Real.pi * ((ω k).val : ℝ) / 3))

def meanBest (n : ℕ) : ℝ := (∑ ω : Fin n → Fin 3, ⨆ θ, gain ω θ) / 3 ^ n

end

end Problem

noncomputable def value : ℝ :=
  Filter.limsup (fun n : ℕ => Problem.meanBest n / (n : ℝ)) Filter.atTop

def Lower (b : ℝ) : Prop := b ≤ value

def Upper (b : ℝ) : Prop := value ≤ b
```

## Numerical facts for the lower bound

The proof assumes some finite numerical facts, as the proposition `Facts`, with their definitions in the namespace `Numerics`. They were checked in ball arithmetic by a generated program, which isn't shown.

Some assertions are random. `Passes d` says that those hold for a draw `d` of independent uniform numbers, whose law is `Chance.law`. Of them, `Facts` says only that they hold with probability above 10⁻⁹.

## Proof for the lower bound

Comments that start with `-->` or `/->` are Lean's own output: what is new in the first goal and its hypotheses before the next tactic, apart from very long entries. In them, … is a subterm that hasn't changed since that goal or hypothesis was last shown.

```lean
section -- R.Fix

namespace R
open Lean Elab Tactic Meta in
/-- Unfolds the head of the left side of `h`, keeping its lets. -/
elab "open_def" ident "at" h:ident : tactic => withMainContext do
  let f ← getFVarId h
  let t ← instantiateMVars (← f.getType)
  let some e ← delta? t.appFn!.appArg! | failure
  liftMetaTactic1 fun g => g.changeLocalDecl f (mkApp2 t.appFn!.appFn! e t.appArg!) false
noncomputable def val (S o n : ℕ) : ℝ := (n - o) / S
def Rp (n S o m e : ℕ) (x : ℝ) : Prop := 0 < S ∧ n ≤ m ∧ |n - o - x * S| ≤ e / 64
def Sat (M z x : ℝ) : Prop := |z| < M ∨ |x| < M → z = x
theorem Sat.of {M z x y} (h : Sat M z x) (e : y = z) : Sat M y x := e ▸ h
theorem csub (a b : ℕ) : ((a - b : ℕ) : ℝ) = max (a - b : ℝ) 0 := by
  rcases le_total a b with h | h <;> simp [h]
theorem cle {a b : ℕ} (h : a ≤ b) : (a:ℝ) ≤ b := Nat.cast_le.2 h
theorem clt {a b : ℕ} (h : a < b) : (a:ℝ) + 1 ≤ b := by exact_mod_cast h
theorem ceq {a b : ℕ} (h : a = b) : (a:ℝ) = b := by rw [h]
theorem cpos {a : ℕ} (h : 0 < a) : (0:ℝ) < a := Nat.cast_pos.2 h
theorem c0 (a : ℕ) : (0:ℝ) ≤ a := a.cast_nonneg
theorem cdm (a k : ℕ) : (a:ℝ) = k * (a / k : ℕ) + (a % k : ℕ) := by exact_mod_cast (Nat.div_add_mod a k).symm
theorem amul {a b A B : ℝ} (h : |a| ≤ A) (g : |b| ≤ B) : |a * b| ≤ A * B :=
  abs_mul a b ▸ mul_le_mul h g (abs_nonneg _) ((abs_nonneg _).trans h)
theorem aself (a : ℝ) : |a| ≤ |a| := le_rfl
/-- `linarith only`, where the facts after the semicolon and the goal may be bounds on absolute values. -/
syntax "lin" "[" term,* (";" term,*)? "]" : tactic
macro_rules
| `(tactic| lin [$a,*]) => `(tactic| (try with_reducible refine abs_le.2 ⟨?_, ?_⟩) <;> linarith only [$a,*])
| `(tactic| lin [$a,* ; $b,*]) => do
  let l : Array Lean.Term := a.getElems ++ (← b.getElems.mapM fun t => `((abs_le.1 $t).1)) ++ (← b.getElems.mapM fun t => `((abs_le.1 $t).2))
  `(tactic| lin [$l,*])
theorem muldiv (a b k : ℕ) : a / k * b + a % k * b / k = a * b / k := by
  rcases k.eq_zero_or_pos with rfl | h
  · simp
  rw [← Nat.mul_add_div h, ← mul_assoc, ← add_mul, Nat.div_add_mod]
theorem val_bd {S o n M : ℕ} {x : ℝ} (h : 0 < S ∧ 0 < M ∧ o ≤ x * S ∧ M ≤ o + x * S) : |val S o (n % M)| ≤ x := by
  rw [val, abs_div, Nat.abs_cast, div_le_iff₀ (cpos h.1)]; /-> ⊢ |↑(n % M) - ↑o| ≤ x * ↑S -/ lin [h.2.2.1, h.2.2.2, c0 (n % M), clt (n.mod_lt h.2.1)]
namespace Rp
variable {n S o m e n' S' o' m' e' N T O M E k c p q a b : ℕ} {x y z : ℝ}
theorem mk0 (h : 0 < S) (g : n ≤ m) : Rp n S o m 0 (val S o n) := ⟨h, g, by simp [val, h.ne']⟩
theorem var (h : 0 < S ∧ M = m + 1) : Rp (n % M) S o m 0 (val S o (n % M)) :=
  mk0 h.1 (by have := @Nat.mod_lt n M; /-> this : 0 < M → n % M < M  ⊢ n % M ≤ m -/ omega)
theorem const (h : 0 < S ∧ |n - o - x * S| ≤ e / 64) : Rp n S o n e x := ⟨h.1, le_rfl, h.2⟩
theorem cast (h : Rp n S o m e x) (g : x = y) : Rp n S o m e y := g ▸ h
theorem eq (h : Rp n S o m e x) (g : N = n) : Rp N S o m e x := g ▸ h
theorem addc (h : Rp n S o m e x) : O = k + o ∧ M = k + m → Rp (k + n) S O M e x := by
  rintro ⟨rfl, rfl⟩; /-> ⊢ Rp (k + n) S (k + o) (k + m) e x -/ simpa [Rp] using h
theorem smul (h : Rp n S o m e x) (k) : N = k * n → y * T = k * S → 0 < T ∧ O = k * o ∧ M = k * m ∧ E = k * e → Rp N T O M E (y * x) := by
  rintro rfl g ⟨t, rfl, rfl, rfl⟩
  --> g : y * ↑T = ↑k * ↑S;  t : 0 < T  ⊢ Rp (k * n) T (k * o) (k * m) (k * e) (y * x)
  refine ⟨t, Nat.mul_le_mul_left k h.2.1, ?_⟩
  --> ⊢ |↑(k * n) - ↑(k * o) - y * x * ↑T| ≤ ↑(k * e) / 64
  push_cast; /-> ⊢ |↑k * ↑n - ↑k * ↑o - y * x * ↑T| ≤ ↑k * ↑e / 64 -/ lin [congr(x * $g); amul (abs_of_nonneg (c0 k)).le h.2.2]
theorem shl (h : Rp n S o m e x) (g : T = k * S ∧ 0 < T ∧ O = k * o ∧ M = k * m ∧ E = k * e) : Rp (k * n) T O M E x :=
  (h.smul k rfl (by simp [g.1]) g.2).cast (one_mul x)
theorem shr (h : Rp n S o m e x) : S = k * T ∧ 0 < k ∧ 0 < T ∧ M = m / k ∧ e + 64 * o ≤ k * E + 64 * k * O ∧
    e + 64 * k * (O + 1) ≤ k * E + 64 * o + 64 → Rp (n / k) T O M E x := by
  rintro ⟨rfl, hk, t, rfl, a, b⟩
  --> h : Rp n (k * T) o m e x;  hk : 0 < k;  t : 0 < T;  a : e + 64 * o ≤ k * E + 64 * k * O
  --> b : e + 64 * k * (O + 1) ≤ k * E + 64 * o + 64  ⊢ Rp (n / k) T O (m / k) E x
  refine ⟨t, Nat.div_le_div_right h.2.1, abs_le.2 ?_⟩
  --> ⊢ -(↑E / 64) ≤ ↑(n / k) - ↑O - x * ↑T ∧ ↑(n / k) - ↑O - x * ↑T ≤ ↑E / 64
  have := h.2.2
  --> this : |↑n - ↑o - x * ↑(k * T)| ≤ ↑e / 64
  rify at a b this
  --> a : ↑e + 64 * ↑o ≤ ↑k * ↑E + 64 * ↑k * ↑O;  b : ↑e + 64 * ↑k * (↑O + 1) ≤ ↑k * ↑E + 64 * ↑o + 64
  --> this : |↑n - ↑o - x * (↑k * ↑T)| ≤ ↑e / 64
  constructor <;> apply le_of_mul_le_mul_left _ (cpos hk) <;> lin [a, b, cdm n k, c0 (n % k), clt (n.mod_lt hk); this]
protected theorem abs (h : Rp n S o m e x) (g : o ≤ M ∧ m ≤ o + M) : Rp (n - o + (o - n)) S 0 M e |x| := by
  refine ⟨h.1, by have := h.2.1; omega, le_trans (le_of_eq ?_) ((abs_abs_sub_abs_le _ _).trans h.2.2)⟩
  --> ⊢ |↑(n - o + (o - n)) - ↑0 - |x| * ↑S| = ||↑n - ↑o| - |x * ↑S||
  rcases le_total n o with h | h <;> simp [h, abs_of_nonneg, abs_of_nonpos]
theorem pos (h : Rp n S o m e x) (g : m ≤ o + M) : Rp (n - o) S 0 M e (max x 0) := by
  refine ⟨h.1, by have := h.2.1; omega, le_trans (le_of_eq ?_) ((abs_max_sub_max_le_abs _ _ 0).trans h.2.2)⟩
  --> ⊢ |↑(n - o) - ↑0 - max x 0 * ↑S| = |max (↑n - ↑o) 0 - max (x * ↑S) 0|
  simp [csub, max_mul_of_nonneg]
protected theorem max (h : Rp n S o m e x) (g : Rp n' S o m' e' y) (c : M = max m m' ∧ e ≤ E ∧ e' ≤ E) : Rp (max n n') S o M E (max x y) := by
  refine ⟨h.1, c.1 ▸ max_le_max h.2.1 g.2.1, ?_⟩
  --> ⊢ |↑(max n n') - ↑o - max x y * ↑S| ≤ ↑E / 64
  rw [Nat.cast_max, ← max_sub_sub_right, max_mul_of_nonneg _ _ (c0 _)]
  --> ⊢ |max (↑n - ↑o) (↑n' - ↑o) - max (x * ↑S) (y * ↑S)| ≤ ↑E / 64
  exact (abs_max_sub_max_le_max ..).trans (max_le (by linarith [h.2.2, cle c.2.1]) (by linarith [g.2.2, cle c.2.2]))
protected theorem min (h : Rp n S o m e x) (g : Rp n' S o m' e' y) (c : M = min m m' ∧ e ≤ E ∧ e' ≤ E) : Rp (min n n') S o M E (min x y) := by
  refine ⟨h.1, c.1 ▸ min_le_min h.2.1 g.2.1, ?_⟩
  --> ⊢ |↑(min n n') - ↑o - min x y * ↑S| ≤ ↑E / 64
  rw [Nat.cast_min, ← min_sub_sub_right, min_mul_of_nonneg _ _ (c0 _)]
  --> ⊢ |min (↑n - ↑o) (↑n' - ↑o) - min (x * ↑S) (y * ↑S)| ≤ ↑E / 64
  exact (abs_min_sub_min_le_max ..).trans (max_le (by linarith [h.2.2, cle c.2.1]) (by linarith [g.2.2, cle c.2.2]))
theorem add (h : Rp n S o m e x) (g : Rp n' S o' m' e' y) : O = o + o' ∧ M = m + m' ∧ E = e + e' → Rp (n + n') S O M E (x + y) := by
  rintro ⟨rfl, rfl, rfl⟩
  --> ⊢ Rp (n + n') S (o + o') (m + m') (e + e') (x + y)
  exact ⟨h.1, add_le_add h.2.1 g.2.1, by push_cast; /-> ⊢ |↑n + ↑n' - (↑o + ↑o') - (x + y) * ↑S| ≤ (↑e + ↑e') / 64 -/ lin [; h.2.2, g.2.2]⟩
theorem sub (h : Rp n S o m e x) (g : Rp n' S o' m' e' y) : m' ≤ c ∧ O + o' = c + o ∧ M = c + m ∧ E = e + e' → Rp (c + n - n') S O M E (x - y) := by
  rintro ⟨a, b, rfl, rfl⟩
  --> a : m' ≤ c;  b : O + o' = c + o  ⊢ Rp (c + n - n') S O (c + m) (e + e') (x - y)
  have := h.2.1; have := g.2.1
  --> this✝ : n ≤ m;  this : n' ≤ m'
  refine ⟨h.1, by omega, ?_⟩
  --> ⊢ |↑(c + n - n') - ↑O - (x - y) * ↑S| ≤ ↑(e + e') / 64
  rw [Nat.cast_sub (by omega)]; rify at b ⊢; /-> b : ↑O + ↑o' = ↑c + ↑o  ⊢ |↑c + ↑n - ↑n' - ↑O - (x - y) * ↑S| ≤ (↑e + ↑e') / 64 -/ lin [b; h.2.2, g.2.2]
theorem neg (h : Rp n S o m e x) (g : m ≤ c ∧ O + o = c) : Rp (c - n) S O c e (-x) :=
  ((mk0 (o := 0) h.1 (le_refl 0)).sub h (by omega)).cast (by simp [val])
theorem shift (h : Rp n S o m e x) (g : |o - O - y * S| ≤ (E - e) / 64) : Rp n S O m E (x + y) :=
  ⟨h.1, h.2.1, by lin [; h.2.2, g]⟩
def Pr (k a b n : ℕ) := n = a * b / k
def Tr (k c p q a b n : ℕ) := n = c + a * b / k - (p * a + q * b)
theorem p1 : Pr 1 a b (a * b) := by simp [Pr]
theorem p2 : Pr k a b (a / k * b + a % k * b / k) := muldiv ..
theorem t0 : Pr k a b n → Tr k 0 0 0 a b n := by simp [Tr, Pr]
theorem ta : Pr k a b n → Tr k c p 0 a b (c + n - p * a) := by simp +contextual [Tr, Pr]
theorem tb : Pr k a b n → Tr k c 0 q a b (c + n - q * b) := by simp +contextual [Tr, Pr]
theorem te : Pr k a b n → Tr k c p p a b (c + n - p * (a + b)) := by simp +contextual [Tr, Pr, mul_add]
theorem tf : Pr k a b n → Tr k c p q a b (c + n - (p * a + q * b)) := by simp +contextual [Tr, Pr]
theorem mul (h : Rp n S o m e x) (g : Rp n' S' o' m' e' y) (k c p q) : Tr k c p q n n' N → 0 < k ∧ 0 < T ∧ o' = k * p ∧ o = k * q ∧
    S * S' = k * T ∧ c = O + p * o ∧ o' * (m - o) ≤ k * O ∧ o * (m' - o') ≤ k * O ∧ k * O + o * o' ≤ k * M ∧ k * O + (m - o) * (m' - o') ≤ k * M ∧
    64 * (e * max o' (m' - o') + e' * max o (m - o)) + e * e' + 4096 * k ≤ 64 * k * E + 4096 → Rp N T O M E (x * y) := by
  rintro (hN : _ = _) ⟨hk, t, e1, e2, e3, e4, l1, l2, l3, l4, l5⟩
  --> hN : N = c + n * n' / k - (p * n + q * n');  hk : 0 < k;  t : 0 < T;  e1 : o' = k * p;  e2 : o = k * q
  --> e3 : S * S' = k * T;  e4 : c = O + p * o;  l1 : o' * (m - o) ≤ k * O;  l2 : o * (m' - o') ≤ k * O
  --> l3 : k * O + o * o' ≤ k * M;  l4 : k * O + (m - o) * (m' - o') ≤ k * M
  --> l5 : 64 * (e * max o' (m' - o') + e' * max o (m - o)) + e * e' + 4096 * k ≤ 64 * k * E + 4096
  have a : n ≤ o + (m - o) := by have := h.2.1; /-> this : n ≤ m -/ omega
  have b : n' ≤ o' + (m' - o') := by have := g.2.1; /-> this : n' ≤ m' -/ omega
  generalize m - o = u at *; generalize m' - o' = v at *
  --> u : ℕ;  l1 : o' * u ≤ k * O;  a : n ≤ o + u;  v : ℕ;  l2 : o * v ≤ k * O;  b : n' ≤ o' + v
  --> l4 : k * O + u * v ≤ k * M
  --> l5 : 64 * (e * max o' v + e' * max o u) + e * e' + 4096 * k ≤ 64 * k * E + 4096
  rify at e1 e2 e3 e4 l1 l2 l3 l4 l5 a b
  --> e1 : ↑o' = ↑k * ↑p;  e2 : ↑o = ↑k * ↑q;  e3 : ↑S * ↑S' = ↑k * ↑T;  e4 : ↑c = ↑O + ↑p * ↑o
  --> l1 : ↑o' * ↑u ≤ ↑k * ↑O;  l2 : ↑o * ↑v ≤ ↑k * ↑O;  l3 : ↑k * ↑O + ↑o * ↑o' ≤ ↑k * ↑M
  --> l4 : ↑k * ↑O + ↑u * ↑v ≤ ↑k * ↑M
  --> l5 : 64 * (↑e * max ↑o' ↑v + ↑e' * max ↑o ↑u) + ↑e * ↑e' + 4096 * ↑k ≤ 64 * ↑k * ↑E + 4096
  --> a : ↑n ≤ ↑o + ↑u;  b : ↑n' ≤ ↑o' + ↑v
  have K := cpos hk
  --> K : 0 < ↑k
  have B : -(k * O) ≤ (n - o : ℝ) * (n' - o') ∧ (n - o : ℝ) * (n' - o') ≤ k * M - k * O := by
    have := c0 n; have := c0 n'; have := c0 o; have := c0 o'; have := c0 u; have := c0 v
    --> this✝⁴ : 0 ≤ ↑n;  this✝³ : 0 ≤ ↑n';  this✝² : 0 ≤ ↑o;  this✝¹ : 0 ≤ ↑o';  this✝ : 0 ≤ ↑u
    --> this : 0 ≤ ↑v
    clear l5 e1 e2 e3 e4 hN
    rcases le_total (n:ℝ) o with _ | _ <;> rcases le_total (n':ℝ) o' with _ | _ <;> constructor <;> nlinarith
  have r0 := c0 (n * n' % k); have r1 := clt ((n * n').mod_lt hk)
  --> r0 : 0 ≤ ↑(n * n' % k);  r1 : ↑(n * n' % k) + 1 ≤ ↑k
  have Q : (k:ℝ) * (c + (n * n' / k : ℕ) - (p * n + q * n')) = k * O + (n - o) * (n' - o') - (n * n' % k : ℕ) := by
    have := cdm (n * n') k
    --> this : ↑(n * n') = ↑k * ↑(n * n' / k) + ↑(n * n' % k)
    push_cast at this; rw [e4, e1, e2]; /-> this : ↑n * ↑n' = ↑k * ↑(n * n' / k) + ↑(n * n' % k)  ⊢ ↑k * (↑O + ↑p * (↑k * ↑q) + ↑(n * n' / k) - (↑p * ↑n + ↑q * ↑n')) = ↑k * ↑O + (↑n - ↑k * ↑q) * (↑n' - ↑k * ↑p) - ↑(n * n' % k) -/ lin [this]
  have : (N:ℝ) = c + (n * n' / k : ℕ) - (p * n + q * n') := by
    generalize n * n' / k = d at *
    --> d : ℕ;  hN : N = c + d - (p * n + q * n')
    --> Q : ↑k * (↑c + ↑d - (↑p * ↑n + ↑q * ↑n')) = ↑k * ↑O + (↑n - ↑o) * (↑n' - ↑o') - ↑(n * n' % k)
    --> ⊢ ↑N = ↑c + ↑d - (↑p * ↑n + ↑q * ↑n')
    rw [hN, Nat.cast_sub (Nat.le_of_lt_add_one _)]; /-> ⊢ ↑(c + d) - ↑(p * n + q * n') = ↑c + ↑d - (↑p * ↑n + ↑q * ↑n') -/ simp
    --> ⊢ p * n + q * n' < c + d + 1
    rify; apply lt_of_mul_lt_mul_left _ K.le; /-> ⊢ ↑k * (↑p * ↑n + ↑q * ↑n') < ↑k * (↑c + ↑d + 1) -/ lin [Q, B.1, r1]
  rw [← this] at Q
  --> Q : ↑k * ↑N = ↑k * ↑O + (↑n - ↑o) * (↑n' - ↑o') - ↑(n * n' % k)
  refine ⟨t, by rify; apply le_of_mul_le_mul_left _ K; lin [Q, B.2, r0], abs_le.2 ?_⟩
  --> ⊢ -(↑E / 64) ≤ ↑N - ↑O - x * y * ↑T ∧ ↑N - ↑O - x * y * ↑T ≤ ↑E / 64
  have A {n o u : ℕ} (h : (n:ℝ) ≤ o + u) : |(n:ℝ) - o| ≤ max (o:ℝ) u := by lin [h, c0 n, le_max_left (o:ℝ) u, le_max_right (o:ℝ) u]
  constructor <;> apply le_of_mul_le_mul_left _ K <;>
    lin [Q, r0, r1, l5, congr(x * y * $e3); amul h.2.2 (A b), amul g.2.2 (A a), amul h.2.2 g.2.2]
theorem ex (h : Rp n S o m 0 x) (_ : True) : ∃ z, Rp n S o m 0 z ∧ z = x := ⟨x, h, rfl⟩
theorem up (h : Rp n S o m e x) (g : e + 64 * O ≤ 64 * o) : ∃ z, Rp n S O m 0 z ∧ x ≤ z :=
  ⟨_, mk0 h.1 h.2.1, (le_div_iff₀ (cpos h.1)).2 (by rify at g; /-> g : ↑e + 64 * ↑O ≤ 64 * ↑o  ⊢ x * ↑S ≤ ↑n - ↑O -/ lin [g; h.2.2])⟩
theorem dn (h : Rp n S o m e x) (g : e + 64 * o ≤ 64 * O) : ∃ z, Rp n S O m 0 z ∧ z ≤ x :=
  ⟨_, mk0 h.1 h.2.1, (div_le_iff₀ (cpos h.1)).2 (by rify at g; /-> g : ↑e + 64 * ↑o ≤ 64 * ↑O  ⊢ ↑n - ↑O ≤ x * ↑S -/ lin [g; h.2.2])⟩
theorem err (h : Rp n S o m e x) : |val S o n - x| ≤ e / 64 / S := by
  rw [val, div_sub' (cpos h.1).ne', abs_div, Nat.abs_cast, mul_comm]; gcongr; /-> ⊢ |↑n - ↑o - x * ↑S| ≤ ↑e / 64 -/ exact h.2.2
theorem near (h : Rp n S o m e x) (g : e / 64 / S ≤ y) (_ : True) : ∃ z, Rp n S o m 0 z ∧ |z - x| ≤ y :=
  ⟨_, mk0 h.1 h.2.1, h.err.trans g⟩
theorem out (h : Rp n S o m 0 x) (g : N = n) : val S o N = x := by simpa [sub_eq_zero, g] using h.err
theorem out1 (h : Rp n S o m 0 x) (g : N = n) (c : m < M) : val S o (N % M) = x :=
  h.out (by rw [g, Nat.mod_eq_of_lt (h.2.1.trans_lt c)])
theorem out2 (h : Rp n S o m 0 x) (g : N = n + k * a) (c : m < M ∧ k % M = 0) : val S o (N % M) = x :=
  h.out (by simp [g, Nat.add_mod, Nat.mul_mod, c.2, Nat.mod_eq_of_lt (h.2.1.trans_lt c.1)])
theorem out3 (h : Rp n S o m 0 x) (f : Rp n' S' o' m' 0 y) (g : N = n' + k * n) (c : m < M ∧ m' < k) : val S o (N / k % M) = x :=
  h.out1 (by rw [g, Nat.add_mul_div_left _ _ (by omega), Nat.div_eq_of_lt (f.2.1.trans_lt c.2), zero_add]) c.1
theorem test (h : Rp n S o m 0 x) (g : N = n - o) (_ : True) : N = 0 ↔ x ≤ 0 := by
  simp [← h.out rfl, val, div_le_iff₀ (cpos h.1), g, Nat.sub_eq_zero_iff_le]
theorem sat (h : Rp n S o m 0 x) (g : (k = 0 ∨ y * S ≤ O) ∧ y * S + O ≤ M) (f : c + o = O + k) :
    ∃ z, Rp (min (c + n - k) M) S O M 0 z ∧ Sat y z x := by
  refine ⟨_, mk0 h.1 (min_le_right ..), ?_⟩
  --> ⊢ Sat y (val S O (min (c + n - k) M)) x
  have := c0 n; have := c0 c; have := c0 M
  --> this✝¹ : 0 ≤ ↑n;  this✝ : 0 ≤ ↑c;  this : 0 ≤ ↑M
  rify at f g
  --> f : ↑c + ↑o = ↑O + ↑k;  g : (↑k = 0 ∨ y * ↑S ≤ ↑O) ∧ y * ↑S + ↑O ≤ ↑M
  simp only [Sat, ← h.out rfl, val, abs_div, Nat.abs_cast, div_lt_iff₀ (cpos h.1), div_left_inj' (cpos h.1).ne', Nat.cast_min, csub, Nat.cast_add, abs_lt]
  --> ⊢ -(y * ↑S) < min (max (↑c + ↑n - ↑k) 0) ↑M - ↑O ∧ min (max (↑c + ↑n - ↑k) 0) ↑M - ↑O < y * ↑S ∨ -(y * ↑S) < ↑n - ↑o ∧ ↑n - ↑o < y * ↑S → min (max (↑c + ↑n - ↑k) 0) ↑M - ↑O = ↑n - ↑o
  generalize y * S = t at *
  --> t : ℝ;  g : (↑k = 0 ∨ t ≤ ↑O) ∧ t + ↑O ≤ ↑M
  --> ⊢ -t < min (max (↑c + ↑n - ↑k) 0) ↑M - ↑O ∧ min (max (↑c + ↑n - ↑k) 0) ↑M - ↑O < t ∨ -t < ↑n - ↑o ∧ ↑n - ↑o < t → …
  rw [max_def, min_def]
  --> ⊢ -t < (if (if ↑c + ↑n - ↑k ≤ 0 then 0 else ↑c + ↑n - ↑k) ≤ ↑M then if ↑c + ↑n - ↑k ≤ 0 then 0 else ↑c + ↑n - ↑k else ↑M) - ↑O ∧ (if (if ↑c + ↑n - ↑k ≤ 0 then 0 else ↑c + ↑n - ↑k) ≤ ↑M then if ↑c + ↑n - ↑k ≤ 0 then 0 else ↑c + ↑n - ↑k else ↑M) - ↑O < t ∨ -t < ↑n - ↑o ∧ ↑n - ↑o < t → (if (if ↑c + ↑n - ↑k ≤ 0 then 0 else ↑c + ↑n - ↑k) ≤ ↑M then if ↑c + ↑n - ↑k ≤ 0 then 0 else ↑c + ↑n - ↑k else ↑M) - ↑O = ↑n - ↑o
  rintro (⟨_, _⟩ | ⟨_, _⟩) <;> rcases g with ⟨_ | _, _⟩ <;> split_ifs at * <;> linarith
end Rp

end R
end

section -- R.Trig

namespace R
open Real Finset
noncomputable section
def co (x : ℝ) := cos (π / 3 * x)
def si (x : ℝ) := π / 3 * sin (π / 3 * x)
def κ := (π / 3) ^ 2
theorem p3 : |π / 3| ≤ 1.0472 := by lin [pi_pos, pi_lt_d4]
theorem hκ : |κ - 17134729863/15625000000| ≤ 1e-12 := by
  have := pi_gt_d20; have := pi_lt_d20
  --> this✝ : 3.14159265358979323846 < π;  this : π < 3.14159265358979323847
  rw [κ, abs_le]; /-> ⊢ -1e-12 ≤ (π / 3) ^ 2 - 17134729863 / 15625000000 ∧ (π / 3) ^ 2 - 17134729863 / 15625000000 ≤ 1e-12 -/ constructor <;> nlinarith
theorem κ0 : |κ| ≤ 1.0967 := by lin [; hκ]
theorem co0 (x) : |co x| ≤ 1 := abs_cos_le_one _
theorem si0 (x) : |si x| ≤ 1.0472 := (amul p3 (abs_sin_le_one _)).trans (by simp)
def Dc : ℕ → ℝ → ℝ | 0 => co | 1 => fun x => -si x | k + 2 => fun x => -κ * Dc k x
theorem Dc_d : ∀ k x, HasDerivAt (Dc k) (Dc (k + 1) x) x ∧ |Dc k x| ≤ 1.0472 ^ k
| 0, x => ⟨((hasDerivAt_id x).const_mul _).cos.congr_deriv (by simp [Dc, si]; ring), co0 x⟩
| 1, x => ⟨(((hasDerivAt_id x).const_mul _).sin.const_mul _).neg.congr_deriv (by simp [Dc, co, κ]; ring), by simp [Dc, si0]⟩
| k + 2, x => ⟨(Dc_d k x).1.const_mul _, (amul (A := 1.0472 ^ 2) (by lin [; hκ]) (Dc_d k x).2).trans_eq (by ring)⟩
theorem tay (n j : ℕ) (x t : ℝ) : |Dc j (x + t) - ∑ k ∈ range n, Dc (j + k) x / k.factorial * t ^ k| ≤ 1.0472 ^ (j + n) / n.factorial * |t| ^ n := by
  induction n generalizing j t with
  --> ⊢ |Dc j (x + t) - ∑ k ∈ range 0, Dc (j + k) x / ↑k.factorial * t ^ k| ≤ 1.0472 ^ (j + 0) / ↑(Nat.factorial 0) * |t| ^ 0
  | zero => simpa using (Dc_d _ _).2
  | succ n ih =>
  --> ih : ∀ (j : ℕ) (t : ℝ), |Dc j (x + t) - ∑ k ∈ range n, Dc (j + k) x / ↑k.factorial * t ^ k| ≤ 1.0472 ^ (j + n) / ↑n.factorial * |t| ^ n
  --> ⊢ |Dc j (x + t) - ∑ k ∈ range (n + 1), Dc (j + k) x / ↑k.factorial * t ^ k| ≤ 1.0472 ^ (j + (n + 1)) / ↑(n + 1).factorial * |t| ^ (n + 1)
  have D (u : ℝ) : HasDerivAt (fun u => Dc j (x + u * t) - ∑ k ∈ range (n + 1), Dc (j + k) x / k.factorial * (u * t) ^ k)
      ((Dc (j + 1) (x + u * t) - ∑ k ∈ range n, Dc (j + 1 + k) x / k.factorial * (u * t) ^ k) * t) u := by
    have := hasDerivAt_mul_const (x := u) t
    --> this : HasDerivAt (fun x => x * t) t u
    refine (((Dc_d j _).1.comp u (this.const_add x)).sub (.fun_sum fun k _ => (this.pow k).const_mul _)).congr_deriv ?_
    --> ⊢ Dc (j + 1) (x + u * t) * t - ∑ i ∈ range (n + 1), Dc (j + i) x / ↑i.factorial * (↑i * (u * t) ^ (i - 1) * t) = … * t
    simp [sum_range_succ', sub_mul, sum_mul, Nat.factorial_succ, add_assoc, add_comm 1]
    --> ⊢ ∑ x_1 ∈ range n, Dc (j + (x_1 + 1)) x / ((↑x_1 + 1) * ↑x_1.factorial) * ((↑x_1 + 1) * (u * t) ^ x_1 * t) = ∑ i ∈ range n, Dc (j + (i + 1)) x / ↑i.factorial * (u * t) ^ i * t
    congr! 1; /-> a✝ : x✝ ∈ range n  ⊢ Dc (j + (x✝ + 1)) x / ((↑x✝ + 1) * ↑x✝.factorial) * ((↑x✝ + 1) * (u * t) ^ x✝ * t) = Dc (j + (x✝ + 1)) x / ↑x✝.factorial * (u * t) ^ x✝ * t -/ field_simp
  simpa using image_norm_le_of_norm_deriv_right_le_deriv_boundary (a := 0) (b := 1) (fun u _ => (D u).continuousAt.continuousWithinAt)
    (fun u _ => (D u).hasDerivWithinAt) (by simp [sum_range_succ']) (fun u => (hasDerivAt_pow (n + 1) u).const_mul (1.0472 ^ (j + (n + 1)) / (n + 1).factorial * |t| ^ (n + 1)))
    (fun u h => (amul (ih _ _) le_rfl).trans_eq (by simp [abs_of_nonneg h.1, Nat.factorial_succ]; field_simp; ring)) (x := 1) (by simp)
macro "tayl" n:term:max j:term:max x:term:max t:term:max : tactic => `(tactic| (
  have h := tay $n $j $x $t
  have g := pow_nonneg (abs_nonneg $t) $n
  simp [sum_range_succ, Dc, Nat.factorial, Even.pow_abs (n := 4) (by decide), -abs_nonneg, -pow_nonneg, -pow_succ_nonneg] at h
  try simp only [sq_abs, Even.pow_abs (n := 4) (by decide)] at g
  lin [g; h]))
variable (x t : ℝ)
theorem co1 : |co (x + t) - co x| ≤ 1.0472 * |t| := by tayl 1 0 x t
theorem si1 : |si (x + t) - si x| ≤ 1.1 * |t| := by tayl 1 1 x t
theorem co2 : |co (x + t) - (co x - si x * t)| ≤ 0.55 * t ^ 2 := by tayl 2 0 x t
theorem si2 : |si (x + t) - (si x + κ * co x * t)| ≤ 0.625 * t ^ 2 := by tayl 2 1 x t
theorem co3 : |co (x + t) - (co x - si x * t - κ / 2 * co x * t ^ 2)| ≤ 13 / 64 * |t| ^ 3 := by tayl 3 0 x t
theorem co4 : |co (x + t) - (co x - si x * t - κ / 2 * co x * t ^ 2 + κ / 6 * si x * t ^ 3)| ≤ 13 / 256 * t ^ 4 := by tayl 4 0 x t
theorem si4 : |si (x + t) - (si x + κ * (co x * t - si x / 2 * t ^ 2 - κ / 6 * co x * t ^ 3))| ≤ 0.06 * t ^ 4 := by tayl 4 1 x t
theorem co1' : |co x - co t| ≤ 1.0472 * |x - t| := by simpa using co1 t (x - t)
theorem si1' : |si x - si t| ≤ 1.1 * |x - t| := by simpa using si1 t (x - t)
@[simp] theorem co_neg : co (-x) = co x := by simp [co]
@[simp] theorem si_neg : si (-x) = -si x := by simp [si]
theorem si_3 : si (3 - x) = si x := by simp [si, mul_sub]
theorem co_3 : co (3 - x) = -co x := by simp [co, mul_sub]
variable {x t} {W V : ℝ → ℝ} {b : ℕ} {Y p : ℝ}
/-- Congruence modulo the period. -/
def Md (x y : ℝ) := ∃ k : ℤ, x = y + k * 6
def Per (W : ℝ → ℝ) := ∀ {x y}, Md x y → W x = W y
theorem Md.of (h : Md x t) (g : Y - p = x - t := by ring) : Md Y p := h.imp fun _ h => by lin [h, g]
theorem Md.refl (x) : Md x x := ⟨0, by simp⟩
theorem Md.symm : Md x t → Md t x | ⟨k, h⟩ => ⟨-k, by simp [h]⟩
theorem Md.trans : Md x t → Md t p → Md x p | ⟨k, h⟩, ⟨j, g⟩ => ⟨k + j, by push_cast; /-> ⊢ x = p + (↑k + ↑j) * 6 -/ lin [h, g]⟩
theorem Per.eq (h : Per W) (k : ℤ) (g : x = t + k * 6 := by push_cast; ring) : W x = W t := h ⟨k, g⟩
theorem md_ex (x a) : ∃ y, Md y x ∧ a ≤ y ∧ y < a + 6 :=
  ⟨_, ⟨⌈(a - x) / 6⌉, rfl⟩, by lin [Int.le_ceil ((a - x) / 6)], by lin [Int.ceil_lt_add_one ((a - x) / 6)]⟩
theorem pco : Per co := fun ⟨k, h⟩ => by rw [h, co, co, eq_comm, ← cos_add_int_mul_two_pi _ k]; congr 1; /-> ⊢ π / 3 * y✝ + ↑k * (2 * π) = π / 3 * (y✝ + ↑k * 6) -/ ring
theorem psi : Per si := fun ⟨k, h⟩ => by rw [h, si, si, eq_comm, ← sin_add_int_mul_two_pi _ k]; congr 2; ring
theorem si_lt (h : -1.5 ≤ x) (g : x < t) (f : t ≤ 1.5) : si x < si t := by
  have := pi_pos
  --> this : 0 < π
  refine mul_lt_mul_of_pos_left (sin_lt_sin_of_lt_of_le_pi_div_two ?_ ?_ ?_) ?_ <;> nlinarith
theorem si_le (h : -1.5 ≤ x) (g : x ≤ t) (f : t ≤ 1.5) : si x ≤ si t :=
  g.eq_or_lt.elim (· ▸ le_rfl) fun g => (si_lt h g f).le
theorem co_pos (h : -1.5 < x) (g : x < 1.5) : 0 < co x := by
  refine cos_pos_of_mem_Ioo ⟨?_, ?_⟩ <;> nlinarith [pi_pos]
theorem co_nn (h : -1.5 ≤ x) (g : x ≤ 1.5) : 0 ≤ co x := by
  refine cos_nonneg_of_mem_Icc ⟨?_, ?_⟩ <;> nlinarith [pi_pos]
structure Reg (W : ℝ → ℝ) : Prop where
  per : Per W
  sup : ∀ x, ∃ Y, ∀ y, W x + co (Y - y) - co (Y - x) ≤ W y
theorem Reg.lip (h : Reg W) (x y) : W x ≤ W y + 1.0472 * |x - y| := by
  obtain ⟨Y, h⟩ := h.sup x
  --> Y : ℝ;  h : ∀ (y : ℝ), W x + co (Y - y) - co (Y - x) ≤ W y
  have := co1' (Y - y) (Y - x)
  --> this : |co (Y - y) - co (Y - x)| ≤ 1.0472 * |Y - y - (Y - x)|
  rw [sub_sub_sub_cancel_left] at this; /-> this : |co (Y - y) - co (Y - x)| ≤ 1.0472 * |x - y| -/ lin [h y; this]
theorem Reg.osc (h : Reg W) (x y) : W x ≤ W y + 2 := by
  obtain ⟨Y, h⟩ := h.sup x; /-> Y : ℝ;  h : ∀ (y : ℝ), W x + co (Y - y) - co (Y - x) ≤ W y -/ lin [h y; co0 (Y - x), co0 (Y - y)]
theorem Reg.cont (h : Reg W) : Continuous W := (LipschitzWith.of_le_add_mul' _ h.lip).continuous
theorem reg_co (p Y) : Reg fun x => p + co (Y - x) := ⟨fun h => congrArg _ (pco h.symm.of), fun _ => ⟨Y, fun _ => by lin []⟩⟩
theorem reg0 : Reg co := by simpa using reg_co 0 0
def Tf (b : ℕ) (W : ℝ → ℝ) (x Y : ℝ) := co (Y - x) + co Y - 1.5 + W (Y + 2 - 2 * b)
def TT (b : ℕ) (W : ℝ → ℝ) (x : ℝ) := ⨆ Y, Tf b W x Y
def Arg (b W x Y) := ∀ y, Tf b W x y ≤ Tf b W x Y
theorem Reg.tf (h : Reg W) (g : Md x t) (f : Md Y p) : Tf b W x Y = Tf b W t p := by
  rw [Tf, Tf, pco f, pco (Md.trans (t := p - x) (p := p - t) f.of g.symm.of : Md (Y - x) _), h.per (f.of : Md (Y + 2 - 2 * b) (p + 2 - 2 * b))]
theorem Arg.md (a : Arg b W x Y) (h : Reg W) (g : Md t x) (f : Md p Y) : Arg b W t p := fun y => by
  --> ⊢ Tf b W t y ≤ Tf b W t p
  rw [h.tf g f, h.tf g (.refl y)]; /-> ⊢ Tf b W x y ≤ Tf b W x Y -/ exact a y
theorem Arg.eq (a : Arg b W x Y) : TT b W x = Tf b W x Y := IsGreatest.csSup_eq ⟨⟨Y, rfl⟩, Set.forall_mem_range.2 a⟩
theorem Reg.arg (h : Reg W) (b x) : ∃ Y, Arg b W x Y := by
  have := h.cont; have := reg0.cont
  --> this✝ : Continuous W;  this : Continuous co
  obtain ⟨Y, -, g⟩ := (isCompact_Icc (a := (0:ℝ)) (b := 0 + 6)).exists_isMaxOn (f := Tf b W x) (by simp) (by unfold Tf; /-> ⊢ ContinuousOn (fun Y => co (Y - x) + co Y - 1.5 + W (Y + 2 - 2 * ↑b)) (Set.Icc 0 (0 + 6)) -/ fun_prop)
  --> Y : ℝ;  g : IsMaxOn (Tf b W x) (Set.Icc 0 (0 + 6)) Y
  refine ⟨Y, fun y => ?_⟩
  --> y : ℝ  ⊢ Tf b W x y ≤ Tf b W x Y
  obtain ⟨z, m, a, c⟩ := md_ex y 0
  --> z : ℝ;  m : Md z y;  a : 0 ≤ z;  c : z < 0 + 6
  exact h.tf (.refl x) m ▸ g ⟨a, c.le⟩
theorem Reg.le (h : Reg W) (b x y) : Tf b W x y ≤ TT b W x := let ⟨_, a⟩ := h.arg b x; a.eq ▸ a y
theorem Arg.sup (a : Arg b W x Y) (h : Reg W) (y) : TT b W x + co (Y - y) - co (Y - x) ≤ TT b W y :=
  le_trans (by rw [a.eq, Tf, Tf]; lin []) (h.le b y Y)
theorem Reg.T (h : Reg W) (b) : Reg (TT b W) :=
  ⟨fun g => iSup_congr fun y => h.tf g (.refl y), fun x => (h.arg b x).imp fun _ a => a.sup h⟩
def mir (W : ℝ → ℝ) (x : ℝ) := W (-x)
@[simp] theorem mir_mir : mir (mir W) = W := by ext; /-> x✝ : ℝ  ⊢ mir (mir W) x✝ = W x✝ -/ simp [mir]
theorem Reg.mi (h : Reg W) : Reg (mir W) := ⟨fun g => h.per g.symm.of, fun x =>
  let ⟨Y, g⟩ := h.sup (-x); ⟨-Y, fun y => by simpa only [← neg_add', co_neg, sub_neg_eq_add, mir] using g (-y)⟩⟩
theorem Tf_mir (h : b < 3) : Tf (2 - b) (mir W) x Y = Tf b W (-x) (-Y) := by
  rw [Tf, Tf, mir, Nat.cast_sub (by omega), co_neg, ← co_neg]; push_cast; /-> ⊢ co (-(Y - x)) + co Y - 1.5 + W (-(Y + 2 - 2 * (2 - ↑b))) = co (-Y - -x) + co Y - 1.5 + W (-Y + 2 - 2 * ↑b) -/ ring_nf
theorem T_mir (h : b < 3) : TT (2 - b) (mir W) = mir (TT b W) := funext fun _ => (Equiv.neg ℝ).iSup_congr fun _ => (Tf_mir h).symm
theorem Arg.mi (a : Arg b W x Y) (h : b < 3) : Arg (2 - b) (mir W) (-x) (-Y) := fun y => by simpa [Tf_mir h] using a _
def Tw (w : ℕ) : ℕ → (ℝ → ℝ) → ℝ → ℝ | 0, W => W | l + 1, W => TT (w / 3 ^ l % 3) (Tw w l W)
theorem Tw_add (w l k) : Tw w (l + k) W = Tw (w / 3 ^ l) k (Tw w l W) := by
  induction k <;> simp [Tw, ← add_assoc, Nat.div_div_eq_div_mul, pow_add, *]
theorem Tw_mod (w u l) : Tw (3 ^ l * w + u) l W = Tw u l W := by
  induction l generalizing w <;> simp [Tw, pow_succ, mul_assoc, Nat.mul_add_div, *]
theorem Tw_app {u e : ℕ} (h : u < 3 ^ e) (w l) : Tw (3 ^ e * w + u) (l + e) W = Tw w l (Tw u e W) := by
  rw [add_comm l, Tw_add, Tw_mod]; /-> ⊢ Tw ((3 ^ e * w + u) / 3 ^ e) l (Tw u e W) = Tw w l (Tw u e W) -/ simp [Nat.mul_add_div, Nat.div_eq_of_lt h]
theorem Tw_succ (w l) : Tw w (l + 1) W = Tw (w / 3) l (TT (w % 3) W) := by rw [add_comm, Tw_add]; /-> ⊢ Tw (w / 3 ^ 1) l (Tw w 1 W) = Tw (w / 3) l (TT (w % 3) W) -/ simp [Tw]
theorem Tw_mir {w u l} (h : w + u + 1 = 3 ^ l) : Tw u l (mir W) = mir (Tw w l W) := by
  induction l generalizing w u W with
  --> h : w + u + 1 = 3 ^ 0  ⊢ Tw u 0 (mir W) = mir (Tw w 0 W)
  | zero => rfl
  --> ih : ∀ {W : ℝ → ℝ} {w u : ℕ}, w + u + 1 = 3 ^ l → Tw u l (mir W) = mir (Tw w l W)
  --> h : w + u + 1 = 3 ^ (l + 1)  ⊢ Tw u (l + 1) (mir W) = mir (Tw w (l + 1) W)
  | succ l ih => rw [Tw_succ, Tw_succ, ← ih (u := u / 3) (by omega), ← T_mir (by omega)]; congr; /-> ⊢ u % 3 = 2 - w % 3 -/ omega
theorem Reg.tw (h : Reg W) (w) : ∀ l, Reg (Tw w l W) | 0 => h | l + 1 => (h.tw w l).T _
def Img (P : (ℝ → ℝ) → Prop) (W : ℝ → ℝ) := ∃ b < 3, ∃ V, P V ∧ W = TT b V
def Deep := Img (Img Reg)
theorem Deep.img : Deep W → Img Reg W | ⟨b, a, _, ⟨c, _, _, h, f⟩, e⟩ => ⟨b, a, _, h.T c, f ▸ e⟩
theorem Deep.reg (h : Deep W) : Reg W := let ⟨b, _, _, h, e⟩ := h.img; e ▸ h.T b
theorem Deep.tw (h : Deep W) (w) : ∀ l, Deep (Tw w l W) | 0 => h | l + 1 => ⟨_, Nat.mod_lt _ three_pos, _, (h.tw w l).img, rfl⟩
/-- A lower bound on the slope to the right. -/
def Rt (W : ℝ → ℝ) (x p : ℝ) := ∀ t, 0 ≤ t → W x + p * t - 0.55 * t ^ 2 ≤ W (x + t)
def Sub (W : ℝ → ℝ) (x p : ℝ) := ∀ t, W x + p * t - 0.55 * t ^ 2 ≤ W (x + t)
theorem sub_of (h : ∀ y, W x + co (Y - y) - co (Y - x) ≤ W y) : Sub W x (si (Y - x)) := fun t => by
  --> ⊢ W x + si (Y - x) * t - 0.55 * t ^ 2 ≤ W (x + t)
  have := co2 (Y - x) (-t)
  --> this : |co (Y - x + -t) - (co (Y - x) - si (Y - x) * -t)| ≤ 0.55 * (-t) ^ 2
  rw [← sub_eq_add_neg, sub_sub Y] at this; /-> this : |co (Y - (x + t)) - (co (Y - x) - si (Y - x) * -t)| ≤ 0.55 * (-t) ^ 2 -/ lin [h (x + t); this]
theorem Reg.sub (h : Reg W) (x) : ∃ p, Sub W x p := let ⟨_, g⟩ := h.sup x; ⟨_, sub_of g⟩
theorem Sub.rt (h : Sub W x p) (g : Y ≤ p) : Rt W x Y := fun t a => by lin [h t, mul_le_mul_of_nonneg_right g a]
theorem Rt.md (r : Rt W x p) (h : Reg W) (g : Md t x) : Rt W t p := fun u a => by
  --> ⊢ W t + p * u - 0.55 * u ^ 2 ≤ W (t + u)
  rw [h.per g, h.per (g.of : Md (t + u) (x + u))]; /-> ⊢ W x + p * u - 0.55 * u ^ 2 ≤ W (x + u) -/ exact r u a
theorem Sub.ge (s : Sub W (x + t) Y) (r : Rt W x p) (g : 0 < t) : p - 1.1 * t ≤ Y := by
  have a := s (-t); rw [add_neg_cancel_right] at a; /-> a : W (x + t) + Y * -t - 0.55 * (-t) ^ 2 ≤ W x -/ exact le_of_mul_le_mul_left (by lin [a, r t g.le]) g


end
end R
end

section -- G.FactT

class HT : Prop where
  h0 : (∀ «i» : ℕ, «i» < (24577 : ℕ) → (((Nat.cast (Numerics.«sl8» «i») : ℝ) ≤ (Numerics.«slr» «i»)) ∧ (((Nat.cast ((Numerics.«slt» «i») % (1048576 : ℕ)) : ℝ) ≤ ((4 : ℝ) * (Numerics.«slr» «i»))) ∧ ((Numerics.«cvr» «i») ≤ (Nat.cast ((Numerics.«slt» «i») / (1048576 : ℕ)) : … (the rest restates the numerics in Lean)


end

section -- R.Tube


namespace R
open Numerics (slr sl8 slt ctr ctt pw gt sqr slp slq slo dfd flg rb acc rev)
noncomputable section
variable {W V : ℝ → ℝ} {x Y p : ℝ} {γ P Q b v w i r y l n k e : ℕ} {t cu cv sel : ℕ → ℕ}
theorem md_mod {M : ℕ} (n) (h : M = 6 * p) (g : p ≠ 0) : Md ((n % M : ℕ) / p) (n / p) :=
  .symm ⟨(n / M : ℕ), by rw [Int.cast_natCast, cdm n M, h]; field_simp; /-> ⊢ 6 * p * ↑(n / M) + ↑(n % M) = ↑(n % M) + 6 * p * ↑(n / M) -/ ring⟩
theorem md_g (n) : Md ((n % 3072 : ℕ) / 512) (n / 512) := md_mod n (by norm_num) (by norm_num)
theorem md_f (n) : Md ((n % 24576 : ℕ) / 4096) (n / 4096) := md_mod n (by norm_num) (by norm_num)
theorem Md.sh (h : Md x Y) (k : ℤ) {q} (g : p - q = x - Y + k * 6 := by push_cast; ring) : Md p q :=
  let ⟨j, h⟩ := h; ⟨j + k, by push_cast; /-> ⊢ p = q + (↑j + ↑k) * 6 -/ lin [h, g]⟩
theorem csub_ge (a b : ℕ) : (a - b : ℝ) ≤ (a - b : ℕ) := by simp [csub]
structure Tube (t : ℕ → ℕ) (W : ℝ → ℝ) : Prop where
  reg : Reg W
  cum : ∀ i, t (i + 1) / 65536 = t i / 65536 + t i % 32768
  rt : ∀ i < 3072, Rt W ((i : ℕ) / 512) ((t i % 32768 : ℕ) / 4096 - 2)
theorem Tube.all (h : Tube t W) (g : Md x (i / 512)) : Rt W x ((t (i % 3072) % 32768 : ℕ) / 4096 - 2) :=
  (h.rt _ (by omega)).md h.reg (g.trans (md_g i).symm)
def Far (t : ℕ → ℕ) (b : ℕ) (V : ℝ → ℝ) := ∀ j < 96, t (32 * j) / 32768 % 2 = 0 → ∀ x Y : ℝ, j ≤ 16 * x → 16 * x ≤ j + 1 → Arg b V x Y → 0 ≤ co (Y - x)
def row (cu : ℕ → ℕ) (v i : ℕ) := cu (3073 * v + i)
def Ok (Q cu v V) := v < Q ∧ Tube (row cu v) V ∧ Tube (row cu (Q - 1 - v)) (mir V)
theorem Ok.mi : Ok Q cu v V → Ok Q cu (Q - 1 - v) (mir V) | ⟨a, b, c⟩ => ⟨by omega, c, by rwa [mir_mir, Nat.sub_sub_self (by omega)]⟩
/-- The second derivative is at least `-γ/4`. -/
def Cv (γ : ℕ) (W) := ∀ ⦃x p t⦄, Rt W x p → 0 ≤ t → Rt W (x + t) (p - γ / 4 * t) ∧ W x + p * t - γ / 8 * t ^ 2 ≤ W (x + t)
def Cw (γ W) := γ = 5 ∨ γ = 3 ∧ Img Reg W
theorem Deep.cw (h : Deep W) : Cw 3 W := .inr ⟨rfl, h.img⟩
theorem Cw.mi (h : Cw γ W) : Cw γ (mir W) := h.imp_right <| And.imp_right fun ⟨b, a, _, r, e⟩ => ⟨2 - b, by omega, _, r.mi, e ▸ (T_mir a).symm⟩
structure Cx (γ Q cu b v) (i r : ℕ) (V x Y) : Prop where
  ok : Ok Q cu v V
  cw : Cw γ V
  hb : b < 3
  hi : i ≤ 3072
  arg : Arg b V x Y
  hx : |x - i / 512| ≤ r / 512
theorem Cx.mi (h : Cx γ Q cu b v i r V x Y) : Cx γ Q cu (2 - b) (Q - 1 - v) (3072 - i) r (mir V) (6 - x) (18 - Y) :=
  ⟨h.ok.mi, h.cw.mi, by omega, by omega, (h.arg.mi h.hb).md h.ok.2.2.reg ⟨1, by ring⟩ ⟨3, by ring⟩, by push_cast [h.hi]; /-> ⊢ |6 - x - (3072 - ↑i) / 512| ≤ ↑r / 512 -/ lin [; h.hx]⟩
def glo (cu : ℕ → ℕ) (v i) := cu (3073 * v + i % 3072) % 32768
def gcm (cu : ℕ → ℕ) (v g) := cu (3073 * v + g % 3072) / 65536 + g / 3072 * (cu (3073 * v + 3072) / 65536 - cu (3073 * v) / 65536)
def gup (cu v a n) := gcm cu v (a + n) - gcm cu v a
def ggam (cu b v i y) := slt ((24576 - 8 * i + y) % 24576) + slt (y % 24576) + 4 * glo cu v (1024 + 2048 * b + y / 8)
def gss (γ cu b v i r y) := Numerics.hop0 γ r y (ggam cu b v i y)
def ggap (γ cu b v i r y n) := gt i (y + n) + gup cu v (1024 + 2048 * b + y) n - (4 + gt i y + (8192 + γ) * n + 9 * r * min (min n (3072 - n)) 960)
def ges (γ Q cu b v i r y p q) := 8 * y + sqr (77 * max (ggap γ cu b v i r y ((p - y) % 3072)) (ggap γ cu (2 - b) (Q - 1 - v) (3072 - i) r (3072 - y % 3072) ((q + y) % 3072)) / 16)
def gse (γ Q cu b v i r y p q) := max y (ges γ Q cu b v i r (y / 8) p q)
theorem Tube.up (h : Tube (row cu v) W) (C : Cv γ W) (a n : ℕ) : W (a / 512) + (gup cu v a n - (8192 + γ) * n) / 2097152 ≤ W ((a + n : ℕ) / 512) := by
  have m : Monotone fun i => row cu v i / 65536 := monotone_nat_of_le_succ fun i => by simp [h.cum]
  have s g : gcm cu v (g + 1) = gcm cu v g + row cu v (g % 3072) % 32768 := by
    have a := h.cum (g % 3072); have b := m (Nat.zero_le 3072)
    --> a : row cu v (g % 3072 + 1) / 65536 = row cu v (g % 3072) / 65536 + row cu v (g % 3072) % 32768
    --> b : (fun i => row cu v i / 65536) 0 ≤ (fun i => row cu v i / 65536) 3072
    simp only [gcm, row, add_zero] at *
    --> m : Monotone fun i => cu (3073 * v + i) / 65536
    --> a : cu (3073 * v + (g % 3072 + 1)) / 65536 = cu (3073 * v + g % 3072) / 65536 + cu (3073 * v + g % 3072) % 32768
    --> b : cu (3073 * v) / 65536 ≤ cu (3073 * v + 3072) / 65536
    --> ⊢ cu (3073 * v + (g + 1) % 3072) / 65536 + (g + 1) / 3072 * (cu (3073 * v + 3072) / 65536 - cu (3073 * v) / 65536) = cu (3073 * v + g % 3072) / 65536 + g / 3072 * (cu (3073 * v + 3072) / 65536 - cu (3073 * v) / 65536) + cu (3073 * v + g % 3072) % 32768
    obtain ⟨c, d⟩ | ⟨c, d, e⟩ : (g + 1) % 3072 = g % 3072 + 1 ∧ (g + 1) / 3072 = g / 3072 ∨ (g + 1) % 3072 = 0 ∧ (g + 1) / 3072 = g / 3072 + 1 ∧ g % 3072 + 1 = 3072 := by omega
    · rw [c, d]; /-> ⊢ cu (3073 * v + (g % 3072 + 1)) / 65536 + … = cu (3073 * v + g % 3072) / 65536 + g / 3072 * (cu (3073 * v + 3072) / 65536 - cu (3073 * v) / 65536) + cu (3073 * v + g % 3072) % 32768 -/ omega
    · rw [e] at a; rw [c, d, add_mul, add_zero]; /-> a : cu (3073 * v + 3072) / 65536 = cu (3073 * v + g % 3072) / 65536 + cu (3073 * v + g % 3072) % 32768  ⊢ cu (3073 * v) / 65536 + (… + 1 * (cu (3073 * v + 3072) / 65536 - cu (3073 * v) / 65536)) = cu (3073 * v + g % 3072) / 65536 + g / 3072 * (cu (3073 * v + 3072) / 65536 - cu (3073 * v) / 65536) + cu (3073 * v + g % 3072) % 32768 -/ omega
  induction n with
  --> ⊢ W (↑a / 512) + (↑(gup cu v a 0) - (8192 + ↑γ) * ↑0) / 2097152 ≤ W (↑(a + 0) / 512)
  | zero => simp [gup]
  | succ n g =>
    --> g : W (↑a / 512) + (↑(gup cu v a n) - (8192 + ↑γ) * ↑n) / 2097152 ≤ W (↑(a + n) / 512)
    --> ⊢ W (↑a / 512) + (↑(gup cu v a (n + 1)) - (8192 + ↑γ) * ↑(n + 1)) / 2097152 ≤ W (↑(a + (n + 1)) / 512)
    have := (C (t := 1 / 512) (h.all (.refl ((a + n : ℕ) / 512))) (by simp)).2
    --> this : W (↑(a + n) / 512) + (↑(row cu v ((a + n) % 3072) % 32768) / 4096 - 2) * (1 / 512) - ↑γ / 8 * (1 / 512) ^ 2 ≤ W (↑(a + n) / 512 + 1 / 512)
    have M : Monotone (gcm cu v) := monotone_nat_of_le_succ fun i => by simp [s]
    rw [gup, Nat.cast_sub (M (by omega))] at g ⊢
    --> g : W (↑a / 512) + (↑(gcm cu v (a + n)) - ↑(gcm cu v a) - (8192 + ↑γ) * ↑n) / 2097152 ≤ W (↑(a + n) / 512)
    --> ⊢ W (↑a / 512) + (↑(gcm cu v (a + (n + 1))) - ↑(gcm cu v a) - (8192 + ↑γ) * ↑(n + 1)) / 2097152 ≤ W (↑(a + (n + 1)) / 512)
    rw [← add_div] at this; rw [← add_assoc, s]; push_cast at *; /-> g : W (↑a / 512) + (↑(gcm cu v (a + n)) - ↑(gcm cu v a) - (8192 + ↑γ) * ↑n) / 2097152 ≤ W ((↑a + ↑n) / 512);  this : W ((↑a + ↑n) / 512) + … - ↑γ / 8 * (1 / 512) ^ 2 ≤ W ((↑a + ↑n + 1) / 512)  ⊢ W (↑a / 512) + (↑(gcm cu v (a + n)) + ↑(row cu v ((a + n) % 3072) % 32768) - ↑(gcm cu v a) - (8192 + ↑γ) * (↑n + 1)) / 2097152 ≤ W ((↑a + ↑n + 1) / 512) -/ lin [g, this]
theorem Tube.atb (h : Tube t W) (b y : ℕ) : Rt W (y / 512 + 2 - 2 * b) ((t ((1024 + 2048 * b + y) % 3072) % 32768 : ℕ) / 4096 - 2) :=
  h.all ⟨-b, by push_cast; /-> ⊢ ↑y / 512 + 2 - 2 * ↑b = (1024 + 2048 * ↑b + ↑y) / 512 + -↑b * 6 -/ ring⟩
theorem quad0 (h : ∀ t : ℝ, 0 ≤ t → p * t ≤ 1.65 * t ^ 2) : p ≤ 0 := by
  by_contra! g; /-> g : 0 < p  ⊢ False -/ nlinarith [h (p / 2) (by positivity)]
theorem Tf_add (b V x Y t) : Tf b V x Y - (si (Y - x) + si Y) * t - 1.1 * t ^ 2 + V (Y + 2 - 2 * b + t) - V (Y + 2 - 2 * b) ≤ Tf b V x (Y + t) := by
  rw [Tf, Tf, add_sub_right_comm Y t, add_right_comm Y t, add_sub_right_comm _ t]; /-> ⊢ co (Y - x) + co Y - 1.5 + V (Y + 2 - 2 * ↑b) - (si (Y - x) + si Y) * t - 1.1 * t ^ 2 + V (Y + 2 - 2 * ↑b + t) - V (Y + 2 - 2 * ↑b) ≤ co (Y - x + t) + co (Y + t) - 1.5 + V (Y + 2 - 2 * ↑b + t) -/ lin [; co2 Y t, co2 (Y - x) t]
theorem Arg.rt (a : Arg b V x Y) (h : Rt V (Y + 2 - 2 * b) p) : p - si (Y - x) - si Y ≤ 0 :=
  quad0 fun t g => by lin [a (Y + t), h t g, Tf_add b V x Y t]
theorem Arg.sub (a : Arg b V x Y) (h : Reg V) : Sub V (Y + 2 - 2 * b) (si (Y - x) + si Y) := by
  obtain ⟨p, s⟩ := h.sub (Y + 2 - 2 * b)
  --> p : ℝ;  s : Sub V (Y + 2 - 2 * ↑b) p
  have : si (Y - x) + si Y - p ≤ 0 := quad0 fun t g => by lin [a (Y + -t), s (-t), Tf_add b V x Y (-t)]
  obtain rfl : p = si (Y - x) + si Y := by lin [this, a.rt (s.rt le_rfl)]
  exact s
theorem Arg.near (a : Arg b V x Y) (h : Reg V) (y) : Tf b V x Y - 1.65 * (y - Y) ^ 2 ≤ Tf b V x y := by
  have := Tf_add b V x Y (y - Y)
  --> this : Tf b V x Y - (si (Y - x) + si Y) * (y - Y) - 1.1 * (y - Y) ^ 2 + V (Y + 2 - 2 * ↑b + (y - Y)) - V (Y + 2 - 2 * ↑b) ≤ Tf b V x (Y + (y - Y))
  rw [add_sub_cancel] at this; /-> this : … ≤ Tf b V x y -/ lin [this, a.sub h (y - Y)]
theorem Cw.ok (g : Cw γ W) (h : Reg W) : Cv γ W := fun x p t r a => by
  --> ⊢ Rt W (x + t) (p - ↑γ / 4 * t) ∧ W x + p * t - ↑γ / 8 * t ^ 2 ≤ W (x + t)
  rcases a.eq_or_lt with rfl | c; /-> a : 0 ≤ 0  ⊢ Rt W (x + 0) (p - ↑γ / 4 * 0) ∧ W x + p * 0 - ↑γ / 8 * 0 ^ 2 ≤ W (x + 0) -/ simpa
  --> c : 0 < t
  obtain rfl | ⟨rfl, b, -, V, g, e⟩ := g <;> push_cast
  --> ⊢ Rt W (x + t) (p - 5 / 4 * t) ∧ W x + p * t - 5 / 8 * t ^ 2 ≤ W (x + t)
  · obtain ⟨q, s⟩ := h.sub (x + t); /-> q : ℝ;  s : Sub W (x + t) q -/ exact ⟨s.rt (by lin [s.ge r c, a]), by lin [r t a, sq_nonneg t]⟩
  --> b : ℕ;  V : ℝ → ℝ;  g : Reg V;  e : W = TT b V
  --> ⊢ Rt W (x + t) (p - 3 / 4 * t) ∧ W x + p * t - 3 / 8 * t ^ 2 ≤ W (x + t)
  have this x : ∃ q, Sub W x q ∧ ∀ y, W x + q * (y - x) - 11 / 30 * (y - x) ^ 2 ≤ W y := by
    obtain ⟨Y, a⟩ := g.arg b x
    --> Y : ℝ;  a : Arg b V x Y
    refine ⟨si (Y - x), (and_iff_right_of_imp fun f t => by lin [f (x + t), sq_nonneg t]).2 fun y => ?_⟩
    --> y : ℝ  ⊢ W x + si (Y - x) * (y - x) - 11 / 30 * (y - x) ^ 2 ≤ W y
    have i := g.le b y (Y + (y - x) / 3); have j := a.sub g ((y - x) / 3); have k := co2 Y ((y - x) / 3); have l := co2 (Y - x) (2 * (x - y) / 3)
    --> i : Tf b V y (Y + (y - x) / 3) ≤ TT b V y
    --> j : V (Y + 2 - 2 * ↑b) + (si (Y - x) + si Y) * ((y - x) / 3) - 0.55 * ((y - x) / 3) ^ 2 ≤ V (Y + 2 - 2 * ↑b + (y - x) / 3)
    --> k : |co (Y + (y - x) / 3) - (co Y - si Y * ((y - x) / 3))| ≤ 0.55 * ((y - x) / 3) ^ 2
    --> l : |co (Y - x + 2 * (x - y) / 3) - (co (Y - x) - si (Y - x) * (2 * (x - y) / 3))| ≤ 0.55 * (2 * (x - y) / 3) ^ 2
    rw [e, a.eq]; unfold Tf at *; ring_nf at i j k l ⊢; lin [i, j; k, l]
  obtain ⟨q, s, f⟩ := this (x + t); obtain ⟨u, v, w⟩ := this (x + t / 64)
  --> q : ℝ;  s : Sub W (x + t) q
  --> f : ∀ (y : ℝ), W (x + t) + q * (y - (x + t)) - 11 / 30 * (y - (x + t)) ^ 2 ≤ W y;  u : ℝ
  --> v : Sub W (x + t / 64) u
  --> w : ∀ (y : ℝ), W (x + t / 64) + u * (y - (x + t / 64)) - 11 / 30 * (y - (x + t / 64)) ^ 2 ≤ W y
  have i := mul_le_mul_of_nonneg_left (v.ge r (by lin [c])) a
  --> i : t * (p - 1.1 * (t / 64)) ≤ t * u
  exact ⟨s.rt (le_of_mul_le_mul_left (by lin [i, f (x + t / 64), w (x + t), sq_nonneg t]) c), by lin [i, w (x + t), r (t / 64) (by lin [a]), sq_nonneg t]⟩
theorem Tube.sum (h : Tube t W) (C : Cw 3 W) (g : i ≤ k) (f : k ≤ 3072) :
    W (i / 512) + ((t k / 65536 : ℕ) - (t i / 65536 : ℕ) - 8195 * (k - i)) / 2097152 ≤ W (k / 512) := by
  induction k, g using Nat.le_induction with
  --> f : i ≤ 3072
  --> ⊢ W (↑i / 512) + (↑(t i / 65536) - ↑(t i / 65536) - 8195 * (↑i - ↑i)) / 2097152 ≤ W (↑i / 512)
  | base => simp
  | succ k _ g =>
    --> g : k ≤ 3072 → W (↑i / 512) + (↑(t k / 65536) - ↑(t i / 65536) - 8195 * (↑k - ↑i)) / 2097152 ≤ W (↑k / 512)
    --> f : k + 1 ≤ 3072
    --> ⊢ W (↑i / 512) + (↑(t (k + 1) / 65536) - ↑(t i / 65536) - 8195 * (↑(k + 1) - ↑i)) / 2097152 ≤ W (↑(k + 1) / 512)
    have := (C.ok h.reg (t := 1 / 512) (h.rt k f) (by simp)).2
    --> this : W (↑k / 512) + (↑(t k % 32768) / 4096 - 2) * (1 / 512) - ↑3 / 8 * (1 / 512) ^ 2 ≤ W (↑k / 512 + 1 / 512)
    rw [← add_div] at this; rw [h.cum]; push_cast at this ⊢; /-> this : W (↑k / 512) + (↑(t k % 32768) / 4096 - 2) * (1 / 512) - 3 / 8 * (1 / 512) ^ 2 ≤ W ((↑k + 1) / 512)  ⊢ W (↑i / 512) + (↑(t k / 65536) + ↑(t k % 32768) - ↑(t i / 65536) - 8195 * (↑k + 1 - ↑i)) / 2097152 ≤ W ((↑k + 1) / 512) -/ lin [g (by omega), this]
theorem sqr_le (q) : (sqr q : ℝ) ^ 2 ≤ q := by
  norm_cast; rw [sq, sqr]; /-> ⊢ min (Numerics.sqa q) (q / Numerics.sqa q) * min (Numerics.sqa q) (q / Numerics.sqa q) ≤ q -/ exact (Nat.mul_le_mul (min_le_left ..) (min_le_right ..)).trans (Nat.mul_div_le ..)
theorem cdiv (a b : ℕ) : ((a / b : ℕ) : ℝ) ≤ a / b := Nat.cast_div_le
def gen (P) (raw : ℕ → ℕ → ℕ) (k) := if 2 * k < P * 3073 then raw (k / 3073) (k % 3073) else raw ((P * 3073 - 1 - k) / 3073) ((P * 3073 - 1 - k) % 3073) / 65536
def Store (P raw) (cu : ℕ → ℕ) := ∀ k, cu k = acc (if k = 0 then 0 else cu (k - 1)) (gen P raw k)
theorem Store.cum {raw} (h : Store P raw cu) (w i) : row cu w (i + 1) / 65536 = row cu w i / 65536 + row cu w i % 32768 := by
  rw [row, row, h, acc, if_neg (by omega), ← add_assoc, Nat.add_sub_cancel]; /-> ⊢ (65536 * (cu (3073 * w + i) / 65536 + cu (3073 * w + i) % 32768) + gen P raw (3073 * w + i + 1) % 65536) / 65536 = cu (3073 * w + i) / 65536 + cu (3073 * w + i) % 32768 -/ omega
theorem Store.ent {raw} (h : Store P raw cu) {f : ℕ → Prop} (hw : w < P) (hi : i ≤ 3072) (a : f (raw w i % 65536)) (b : f (raw (P - 1 - w) (3072 - i) / 65536 % 65536)) :
    f (row cu w i % 65536) := by
  rw [row, h, acc, Nat.mul_add_mod, Nat.mod_mod, gen]; split
  --> h✝ : 2 * (3073 * w + i) < P * 3073  ⊢ f (raw ((3073 * w + i) / 3073) ((3073 * w + i) % 3073) % 65536)
  · convert a using 3 <;> omega
  --> h✝ : ¬2 * (3073 * w + i) < P * 3073
  --> ⊢ f (raw ((P * 3073 - 1 - (3073 * w + i)) / 3073) ((P * 3073 - 1 - (3073 * w + i)) % 3073) / 65536 % 65536)
  · convert b using 4 <;> omega
def Ent (W) (i e : ℕ) := Rt W (i / 512) ((e % 32768 : ℕ) / 4096 - 2)
theorem Store.tube {raw} (h : Store P raw cu) (r : Reg W) (g : ∀ i ≤ 3072, Ent W i (row cu w i % 65536)) : Tube (row cu w) W :=
  ⟨r, h.cum w, fun i a => by simpa [Ent] using g i a.le⟩
def both (P) (one : ℕ → ℕ → ℕ) (w i) := 2147516416 + min (one w i) 16383 + 65536 * min (one (P - 1 - w) (3072 - i)) 16383
theorem Store.both {one} (h : Store P (both P one) cu) (hw : w < P) (r : Reg W) (g : ∀ i ≤ 3072, ∃ p : ℝ, one w i ≤ 4096 * (p + 2) ∧ Rt W (i / 512) p) : Tube (row cu w) W :=
  h.tube r fun i a t c => by
    --> ⊢ W (↑i / 512) + (↑(row cu w i % 65536 % 32768) / 4096 - 2) * t - 0.55 * t ^ 2 ≤ W (↑i / 512 + t)
    obtain ⟨p, d, g⟩ := g i a
    --> p : ℝ;  d : ↑(one w i) ≤ 4096 * (p + 2);  g : Rt W (↑i / 512) p
    have := h.ent (f := (· % 32768 ≤ one w i)) hw a (by unfold R.both; omega) (by unfold R.both; rw [Nat.sub_sub_self a, Nat.sub_sub_self (by omega)]; /-> ⊢ (2147516416 + min (one (P - 1 - w) (3072 - i)) 16383 + 65536 * min (one w i) 16383) / 65536 % 65536 % 32768 ≤ one w i -/ omega)
    --> this : row cu w i % 65536 % 32768 ≤ one w i
    refine le_trans ?_ (g t c); gcongr; /-> ⊢ ↑(row cu w i % 65536 % 32768) / 4096 - 2 ≤ p -/ lin [d, cle this]
theorem hull (h : Store P (both P fun w i => min (glo cv w i) (min (glo cv (P + w) i) (glo cv (2 * P + w) i))) cu) (g : Ok (3 * P) cv v W) : Ok P cu (v % P) W := by
  have this {w v W} (a : w < P) (g : Tube (row cv v) W) (c : v = w ∨ v = P + w ∨ v = 2 * P + w) : Tube (row cu w) W :=
    h.both a g.reg fun i _ => ⟨_, (cle (b := glo cv v i) (by rcases c with rfl | rfl | rfl <;> omega)).trans (by rw [show glo cv v i = row cv v (i % 3072) % 32768 from rfl]; lin []), g.all (.refl _)⟩
  have a := g.1; have b : v % P < P := Nat.mod_lt _ (by omega)
  --> a : v < 3 * P
  have c := v.div_add_mod P
  --> c : P * (v / P) + v % P = v
  have d : v / P < 3 := Nat.div_lt_of_lt_mul (by omega)
  refine ⟨b, this b g.2.1 ?_, this (by omega) g.2.2 ?_⟩ <;> interval_cases v / P <;> omega
variable [H : HT]
theorem sl8_le (h : i ≤ 24576) : sl8 i ≤ 8192 - si (i / 4096) * 4096 := (H.h0 i (by omega)).1
theorem slt_le (i : ℕ) (h : Md (i / 4096) x) : ∃ a b : ℕ, slt (i % 24576) = a + 1048576 * b ∧ a < 65536 ∧ a ≤ 4 * (8192 - si x * 4096) ∧ 559 + 256 * (κ * co x) ≤ b := by
  obtain ⟨-, a : _ ≤ 4 * (8192 - si _ * 4096), b⟩ := H.h0 (i % 24576) (by omega)
  --> a : ↑(slt (i % 24576) % 1048576) ≤ 4 * (8192 - si (↑(i % 24576) / 4096) * 4096)
  --> b : Numerics.cvr (i % 24576) ≤ ↑(slt (i % 24576) / 1048576)
  rw [psi ((md_f i).trans h)] at a
  --> a : ↑(slt (i % 24576) % 1048576) ≤ 4 * (8192 - si x * 4096)
  exact ⟨_, _, (Nat.mod_add_div ..).symm, (Nat.cast_lt (α := ℝ)).1 (by push_cast; lin [a; si0 x]), a, pco ((md_f i).trans h) ▸ b⟩
omit H in theorem md_i (h : i ≤ 3072) (y : ℕ) : Md ((3072 - i + y : ℕ) / 512) (y / 512 - i / 512) := ⟨1, by push_cast [h]; /-> ⊢ (3072 - ↑i + ↑y) / 512 = ↑y / 512 - ↑i / 512 + 1 * 6 -/ ring⟩
theorem gt_sp (h : i ≤ 3072) (y : ℕ) : |gt i y - (4 + co (y / 512 - i / 512) + co (y / 512)) * 2097152| ≤ 2 := by
  have this i : |ctt (i % 3072) - (4194304 + co (i / 512) * 2097152)| ≤ 1 := pco (md_g i) ▸ H.h1 _ (by omega)
  rw [gt, Nat.cast_add, ← pco (md_i h y)]; /-> ⊢ |↑(ctt ((3072 - i + y) % 3072)) + ↑(ctt (y % 3072)) - (4 + co (↑(3072 - i + y) / 512) + co (↑y / 512)) * 2097152| ≤ 2 -/ lin [; this y, this (3072 - i + y)]
theorem slp_le (a : l ≤ 4096 * x) (b : 4096 * x ≤ r) (c : r ≤ 24576) : slp l r ≤ 8192 - si x * 4096 := by
  have d : l ≤ r := Nat.cast_le.1 (a.trans b)
  rw [slp, Nat.cast_min, min_le_iff]
  --> ⊢ ↑(sl8 (max l (min r 6144))) ≤ 8192 - si x * 4096 ∨ ↑(sl8 r) ≤ 8192 - si x * 4096
  refine Or.imp (fun h => (sl8_le (by omega)).trans (by gcongr 2)) (fun h => (sl8_le c).trans (by gcongr 2))
    (?_ : si x ≤ si ((max l (min r 6144) : ℕ) / 4096) ∨ si x ≤ si (r / 4096))
  --> ⊢ si x ≤ si (↑(max l (min r 6144)) / 4096) ∨ si x ≤ si (↑r / 4096)
  rify at c ⊢; have := c0 l
  --> c : ↑r ≤ 24576;  this : 0 ≤ ↑l  ⊢ si x ≤ si (max (↑l) (min (↑r) 6144) / 4096) ∨ si x ≤ si (↑r / 4096)
  rcases le_total x 4.5 with e | e
  --> e : x ≤ 4.5
  · left; rw [max_def, min_def]
    --> ⊢ si x ≤ si ((if ↑l ≤ if ↑r ≤ 6144 then ↑r else 6144 then if ↑r ≤ 6144 then ↑r else 6144 else ↑l) / 4096)
    rcases le_total x 1.5 with f | f
    --> f : x ≤ 1.5
    · apply si_le <;> (try split_ifs) <;> linarith
    --> f : 1.5 ≤ x
    · rw [← si_3, ← si_3 (_ / _)]; /-> ⊢ si (3 - x) ≤ si (3 - … / 4096) -/ apply si_le <;> (try split_ifs) <;> linarith
  --> e : 4.5 ≤ x
  · right; rw [Per.eq psi 1 (t := x - 6), Per.eq psi 1 (x := _ / _) (t := r / 4096 - 6)]; /-> ⊢ si (x - 6) ≤ si (↑r / 4096 - 6) -/ apply si_le <;> linarith
theorem slo_le (a : l ≤ 4096 * x) (b : 4096 * x ≤ l + n) : slo l n ≤ 8192 - si x * 4096 := by
  rw [slo, slq, ← psi ((md_f l).of : Md (x + (l % 24576 : ℕ) / 4096 - l / 4096) x)]
  --> ⊢ ↑(if l % 24576 + n ≤ 24576 then slp (l % 24576) (l % 24576 + n) else min (slp (l % 24576) 24576) (slp 0 (min (n - (24576 - l % 24576)) 24576))) ≤ 8192 - si (x + ↑(l % 24576) / 4096 - ↑l / 4096) * 4096
  have h : l % 24576 ≤ 24576 := by omega
  generalize l % 24576 = k at *
  --> k : ℕ;  h : k ≤ 24576
  --> ⊢ ↑(if k + n ≤ 24576 then slp k (k + n) else min (slp k 24576) (slp 0 (min (n - (24576 - k)) 24576))) ≤ 8192 - si (x + ↑k / 4096 - ↑l / 4096) * 4096
  split
  --> h✝ : k + n ≤ 24576  ⊢ ↑(slp k (k + n)) ≤ 8192 - si (x + ↑k / 4096 - ↑l / 4096) * 4096
  · exact slp_le (by lin [a]) (by push_cast; lin [b]) ‹_›
  --> h✝ : ¬k + n ≤ 24576
  --> ⊢ ↑(min (slp k 24576) (slp 0 (min (n - (24576 - k)) 24576))) ≤ 8192 - si (x + ↑k / 4096 - ↑l / 4096) * 4096
  obtain ⟨y, m, c, d⟩ := md_ex (x + k / 4096 - l / 4096) 0
  --> y : ℝ;  m : Md y (x + ↑k / 4096 - ↑l / 4096);  c : 0 ≤ y;  d : y < 0 + 6
  rw [Nat.cast_min, min_le_iff]
  --> ⊢ ↑(slp k 24576) ≤ … ∨ ↑(slp 0 (min (n - (24576 - k)) 24576)) ≤ 8192 - si (x + ↑k / 4096 - ↑l / 4096) * 4096
  refine (le_total (x + k / 4096 - l / 4096) 6).imp (fun e => slp_le (by lin [a]) (by push_cast; lin [e]) le_rfl) fun e => psi m ▸ slp_le (by simpa) ?_ (by omega)
  --> e : 6 ≤ x + ↑k / 4096 - ↑l / 4096  ⊢ 4096 * y ≤ ↑(min (n - (24576 - k)) 24576)
  obtain ⟨j, m⟩ := m
  --> j : ℤ;  m : y = x + ↑k / 4096 - ↑l / 4096 + ↑j * 6
  have : j + 1 ≤ 0 := (by rify; lin [m, d, e] : j < 0)
  have f := csub_ge n (24576 - k)
  --> f : ↑n - ↑(24576 - k) ≤ ↑(n - (24576 - k))
  rify at this ⊢; push_cast [h] at f; /-> this : ↑j + 1 ≤ 0;  f : ↑n - (24576 - ↑k) ≤ ↑(n - (24576 - k))  ⊢ 4096 * y ≤ min (↑(n - (24576 - k))) 24576 -/ exact le_min (by lin [m, this, b, f]) (by lin [d])
theorem slo_le' (h : i ≤ 3072) (a : l ≤ 4096 * Y) (b : 4096 * Y ≤ l + n) : slo (36864 - 8 * i + l) n ≤ 4096 * (si (Y - i / 512) + 2) := by
  have e : 8 * i ≤ 36864 := by omega
  refine (slo_le (x := 9 + Y - i / 512) (by push_cast [e]; lin [a]) (by push_cast [e]; lin [b])).trans_eq ?_
  --> ⊢ 8192 - si (9 + Y - ↑i / 512) * 4096 = 4096 * (si (Y - ↑i / 512) + 2)
  rw [Per.eq psi 1 (t := 3 - -(Y - i / 512)), si_3, si_neg]; /-> ⊢ 8192 - -si (Y - ↑i / 512) * 4096 = 4096 * (si (Y - ↑i / 512) + 2) -/ ring
theorem gens (h : Store 27 (both 27 fun w i => slo (36864 - 8 * i + 24576 * w / 27) 912) cu) (p Y) : ∃ w, Ok 27 cu w fun x => p + co (Y - x) := by
  have this {w : ℕ} (Y : ℝ) (a : w < 27) (b : w ≤ 4.5 * Y) (c : 4.5 * Y ≤ w + 1) : Tube (row cu w) fun x => p + co (Y - x) := by
    have : 27 * (24576 * w / 27) ≤ 24576 * w ∧ 24576 * w ≤ 27 * (24576 * w / 27) + 27 := by omega
    have d := cle this.1; have e := cle this.2; push_cast at d e
    --> d : 27 * ↑(24576 * w / 27) ≤ 24576 * ↑w;  e : 24576 * ↑w ≤ 27 * ↑(24576 * w / 27) + 27
    exact h.both a (reg_co ..) fun i g => ⟨_, slo_le' (Y := Y) g (by lin [b, d]) (by push_cast; lin [c, e]), (sub_of fun _ => by lin []).rt le_rfl⟩
  obtain ⟨y, m, c, d⟩ := md_ex Y 0
  --> y : ℝ;  m : Md y Y;  c : 0 ≤ y;  d : y < 0 + 6
  have a := Nat.floor_le (a := 4.5 * y) (by lin [c]); have b := Nat.lt_floor_add_one (4.5 * y)
  --> a : ↑⌊4.5 * y⌋₊ ≤ 4.5 * y;  b : 4.5 * y < ↑⌊4.5 * y⌋₊ + 1
  generalize ⌊4.5 * y⌋₊ = w at a b
  --> w : ℕ;  a : ↑w ≤ 4.5 * y;  b : 4.5 * y < ↑w + 1
  have e : w < 27 := by rify; /-> ⊢ ↑w < 27 -/ lin [a, d]
  refine ⟨w, e, ?_, ?_⟩
  --> ⊢ Tube (row cu w) fun x => p + co (Y - x)
  · convert this y e a b.le using 3; /-> ⊢ co (Y - x✝) = co (y - x✝) -/ exact pco m.symm.of
  --> ⊢ Tube (row cu (27 - 1 - w)) (mir fun x => p + co (Y - x))
  · have f : w ≤ 26 := by omega
    convert this (w := 26 - w) (6 - y) (by omega) (by push_cast [f]; lin [b]) (by push_cast [f]; lin [a]) using 2
    --> ⊢ mir (fun x => p + co (Y - x)) x✝ = p + co (6 - y - x✝)
    rw [mir, ← co_neg]; /-> ⊢ p + co (-(Y - -x✝)) = p + co (6 - y - x✝) -/ exact congrArg _ (pco (m.sh (-1)))
namespace Cx
variable (h : Cx γ Q cu b v i r V x Y)
include h
theorem ss (g : y ≤ 4096 * Y) : gss γ cu b v i r y ≤ 4096 * Y := by
  obtain ⟨d, a, rfl⟩ : ∃ d : ℝ, 0 ≤ d ∧ y / 4096 + d = Y := exists_nonneg_add_of_le (by lin [g])
  --> ⊢ ↑(gss γ cu b v i r y) ≤ 4096 * (↑y / 4096 + d)
  have m := cdm y 8; have I : 8 * i ≤ 24576 := by lin [h.hi]
  --> m : ↑y = ↑8 * ↑(y / 8) + ↑(y % 8)
  have c := (h.cw.ok h.ok.2.1.reg (t := (y % 8 : ℕ) / 4096 + d) (h.ok.2.1.atb b (y / 8)) (by positivity)).1
  --> c : Rt V (↑(y / 8) / 512 + 2 - 2 * ↑b + (↑(y % 8) / 4096 + d)) (↑(row cu v ((1024 + 2048 * b + y / 8) % 3072) % 32768) / 4096 - 2 - ↑γ / 4 * (↑(y % 8) / 4096 + d))
  rw [show _ - 2 * (b:ℝ) + _ = y / 4096 + d + 2 - 2 * b by push_cast at m; lin [m]] at c; replace c := h.arg.rt c
  --> c : … - ↑γ / 4 * (↑(y % 8) / 4096 + d) - si (↑y / 4096 + d - x) - si (↑y / 4096 + d) ≤ 0
  obtain ⟨p, q, e, e1, e2, e3⟩ := slt_le y (.refl _)
  --> p q : ℕ;  e : slt (y % 24576) = p + 1048576 * q;  e1 : p < 65536
  --> e2 : ↑p ≤ 4 * (8192 - si (↑y / 4096) * 4096);  e3 : 559 + 256 * (κ * co (↑y / 4096)) ≤ ↑q
  obtain ⟨s, t, f, f1, f2, f3⟩ := slt_le (x := y / 4096 - i / 512) (24576 - 8 * i + y) ⟨1, by push_cast [I]; /-> ⊢ (24576 - 8 * ↑i + ↑y) / 4096 = ↑y / 4096 - ↑i / 512 + 1 * 6 -/ ring⟩
  --> s t : ℕ;  f : slt ((24576 - 8 * i + y) % 24576) = s + 1048576 * t;  f1 : s < 65536
  --> f2 : ↑s ≤ 4 * (8192 - si (↑y / 4096 - ↑i / 512) * 4096)
  --> f3 : 559 + 256 * (κ * co (↑y / 4096 - ↑i / 512)) ≤ ↑t
  rw [gss, Numerics.hop0, ggam, e, f]; rw [row, ← glo] at c; generalize L : glo _ _ _ = l at *; clear e f m; rw [glo] at L
  --> l : ℕ;  L : cu (3073 * v + (1024 + 2048 * b + y / 8) % 3072) % 32768 = l
  --> c : ↑l / 4096 - 2 - ↑γ / 4 * (↑(y % 8) / 4096 + d) - si (↑y / 4096 + d - x) - si (↑y / 4096 + d) ≤ 0
  --> ⊢ ↑(y + Numerics.hop1 ((s + 1048576 * t + (p + 1048576 * q) + 4 * l) % 1048576 - (98304 + 36 * r + γ * (y % 8))) ((s + 1048576 * t + (p + 1048576 * q) + 4 * l) / 1048576 + 64 * γ - 1118)) ≤ 4096 * (↑y / 4096 + d)
  rw [show (_ + 4 * l) % 1048576 = s + p + 4 * l by omega, show (_ + 4 * l) / 1048576 = t + q by omega, Numerics.hop1]
  --> ⊢ ↑(y + min (min ((s + p + 4 * l - (98304 + 36 * r + γ * (y % 8))) / 4) 1024) (64 * (s + p + 4 * l - (98304 + 36 * r + γ * (y % 8))) / (t + q + 64 * γ - 1118 + 1 + min ((s + p + 4 * l - (98304 + 36 * r + γ * (y % 8))) / 4) 1024 / 12))) ≤ 4096 * (↑y / 4096 + d)
  generalize e : _ + 4 * l - _ = G; generalize f : min (G / 4) _ = M; generalize j : _ + M / 12 = K
  --> G : ℕ;  e : s + p + 4 * l - (98304 + 36 * r + γ * (y % 8)) = G;  M : ℕ;  f : min (G / 4) 1024 = M
  --> K : ℕ;  j : t + q + 64 * γ - 1118 + 1 + M / 12 = K
  --> ⊢ ↑(y + min M (64 * G / K)) ≤ 4096 * (↑y / 4096 + d)
  by_contra! o; rw [Nat.cast_add, ← sub_lt_iff_lt_add', Nat.cast_min, lt_min_iff] at o
  --> o : 4096 * (↑y / 4096 + d) - ↑y < ↑M ∧ 4096 * (↑y / 4096 + d) - ↑y < ↑(64 * G / K)  ⊢ False
  have : 0 < M := by rify; /-> ⊢ 0 < ↑M -/ lin [o.1, a]
  have u := (lt_div_iff₀ (cpos (by omega))).1 (o.2.trans_le (cdiv ..))
  --> u : (4096 * (↑y / 4096 + d) - ↑y) * ↑K < ↑(64 * G)
  replace e := cle (by omega : G + (98304 + 36 * r + γ * (y % 8)) ≤ s + p + 4 * l); replace j := cle (by omega : 12 * (t + q + 64 * γ) + M ≤ 12 * (K + 1118))
  --> e : ↑(G + (98304 + 36 * r + γ * (y % 8))) ≤ ↑(s + p + 4 * l)
  --> j : ↑(12 * (t + q + 64 * γ) + M) ≤ ↑(12 * (K + 1118))
  push_cast at e j u
  --> e : ↑G + (98304 + 36 * ↑r + ↑γ * ↑(y % 8)) ≤ ↑s + ↑p + 4 * ↑l
  --> j : 12 * (↑t + ↑q + 64 * ↑γ) + ↑M ≤ 12 * (↑K + 1118)
  --> u : (4096 * (↑y / 4096 + d) - ↑y) * ↑K < 64 * ↑G
  have k := si1' (y / 4096 + d - x) (y / 4096 - i / 512 + d)
  --> k : |si (↑y / 4096 + d - x) - si (↑y / 4096 - ↑i / 512 + d)| ≤ 1.1 * |↑y / 4096 + d - x - (↑y / 4096 - ↑i / 512 + d)|
  rw [abs_sub_comm (_ - x), show _ - (_ - x) = x - i / 512 by ring] at k
  --> k : |si (↑y / 4096 + d - x) - si (↑y / 4096 - ↑i / 512 + d)| ≤ 1.1 * |x - ↑i / 512|
  have : κ * co (y / 4096) + κ * co (y / 4096 - i / 512) + γ / 4 + 1.25 * d ≤ K / 256 := by lin [j, e3, f3, o.1, a]
  lin [mul_le_mul_of_nonneg_left this a, u, e, c, e2, f2, h.hx, c0 r; k, si2 (y / 4096) d, si2 (y / 4096 - i / 512) d]
theorem gap (y n) : Tf b V x ((y : ℕ) / 512) + ggap γ cu b v i r y (n % 3072) / 2097152 ≤ Tf b V x Y := by
  have g : n % 3072 ≤ 3072 := by omega
  generalize n % 3072 = n at *
  --> g : n ≤ 3072  ⊢ Tf b V x (↑y / 512) + ↑(ggap γ cu b v i r y n) / 2097152 ≤ Tf b V x Y
  have a := h.arg ((y + n : ℕ) / 512); have c := h.ok.2.1.up (h.cw.ok h.ok.2.1.reg) (1024 + 2048 * b + y) n
  --> a : Tf b V x (↑(y + n) / 512) ≤ Tf b V x Y
  --> c : V (↑(1024 + 2048 * b + y) / 512) + (↑(gup cu v (1024 + 2048 * b + y) n) - (8192 + ↑γ) * ↑n) / 2097152 ≤ V (↑(1024 + 2048 * b + y + n) / 512)
  have m (y : ℕ) : V ((1024 + 2048 * b + y : ℕ) / 512) = V (y / 512 + 2 - 2 * b) := Per.eq h.ok.2.1.reg.per b
  rw [add_assoc _ y, m, m] at c
  --> c : V (↑y / 512 + 2 - 2 * ↑b) + … ≤ V (↑(y + n) / 512 + 2 - 2 * ↑b)
  have D (y x : ℝ) : HasDerivAt (fun x => co (y - x)) (si (y - x)) x := by simpa [Dc] using (Dc_d 0 _).1.comp_const_sub y x
  have d := convex_univ.norm_image_sub_le_of_norm_hasDerivWithin_le (C := 9 / 4096 * (min (min n (3072 - n)) 960 : ℕ)) (x := (i / 512 : ℝ)) (y := x)
    (fun x _ => ((D ((y + n : ℕ) / 512) x).fun_sub (D (y / 512) x)).hasDerivWithinAt) (fun x _ => by
      --> h : Cx γ Q cu b v i r V x✝¹ Y;  a : Tf b V x✝¹ (↑(y + n) / 512) ≤ Tf b V x✝¹ Y;  x✝ : x ∈ Set.univ
      --> ⊢ ‖si (↑(y + n) / 512 - x) - si (↑y / 512 - x)‖ ≤ 9 / 4096 * ↑(min (min n (3072 - n)) 960)
      have e := si1 (y / 512 - x) (n / 512); have f := si1 (y / 512 - x) (-((3072 - n : ℕ) / 512))
      --> e : |si (↑y / 512 - x + ↑n / 512) - si (↑y / 512 - x)| ≤ 1.1 * |↑n / 512|
      --> f : |si (↑y / 512 - x + -(↑(3072 - n) / 512)) - si (↑y / 512 - x)| ≤ 1.1 * |(-(↑(3072 - n) / 512))|
      rw [Per.eq psi (-1) (t := y / 512 - x + n / 512) (by push_cast [g]; ring)] at f
      --> f : |si (↑y / 512 - x + ↑n / 512) - si (↑y / 512 - x)| ≤ 1.1 * |(-(↑(3072 - n) / 512))|
      simp only [abs_neg, abs_div, Nat.abs_cast, Nat.abs_ofNat] at e f
      --> e : |si (↑y / 512 - x + ↑n / 512) - si (↑y / 512 - x)| ≤ 1.1 * (↑n / 512)
      --> f : |si (↑y / 512 - x + ↑n / 512) - si (↑y / 512 - x)| ≤ 1.1 * (↑(3072 - n) / 512)
      rw [Real.norm_eq_abs, Per.eq psi 0 (t := y / 512 - x + n / 512), min_def, min_def]
      --> ⊢ |si (↑y / 512 - x + ↑n / 512) - si (↑y / 512 - x)| ≤ 9 / 4096 * ↑(if (if n ≤ 3072 - n then n else 3072 - n) ≤ 960 then if n ≤ 3072 - n then n else 3072 - n else 960)
      split_ifs <;> push_cast <;> lin [c0 n, c0 (3072 - n); e, f, si0 (y / 512 - x), si0 (y / 512 - x + n / 512)]) trivial trivial
  --> d : ‖co (↑(y + n) / 512 - x) - co (↑y / 512 - x) - (co (↑(y + n) / 512 - ↑i / 512) - co (↑y / 512 - ↑i / 512))‖ ≤ 9 / 4096 * ↑(min (min n (3072 - n)) 960) * ‖x - ↑i / 512‖
  grw [Real.norm_eq_abs, Real.norm_eq_abs, h.hx] at d
  --> d : |…| ≤ … * (↑r / 512)
  rw [ggap, csub, max_def]; split
  --> h✝ : ↑(gt i (y + n) + gup cu v (1024 + 2048 * b + y) n) - ↑(4 + gt i y + (8192 + γ) * n + 9 * r * min (min n (3072 - n)) 960) ≤ 0
  --> ⊢ Tf b V x (↑y / 512) + 0 / 2097152 ≤ Tf b V x Y
  · lin [h.arg (y / 512)]
  --> h✝ : ¬↑(gt i (y + n) + gup cu v (1024 + 2048 * b + y) n) - ↑(4 + gt i y + (8192 + γ) * n + 9 * r * min (min n (3072 - n)) 960) ≤ 0
  --> ⊢ Tf b V x (↑y / 512) + (↑(gt i (y + n) + gup cu v (1024 + 2048 * b + y) n) - ↑(4 + gt i y + (8192 + γ) * n + 9 * r * min (min n (3072 - n)) 960)) / 2097152 ≤ Tf b V x Y
  have e := gt_sp h.hi (y + n)
  --> e : |↑(gt i (y + n)) - (4 + co (↑(y + n) / 512 - ↑i / 512) + co (↑(y + n) / 512)) * 2097152| ≤ 2
  unfold Tf at a ⊢; push_cast at a c d e ⊢; lin [a, c; d, e, gt_sp h.hi y]
theorem se {p q} (g : y ≤ 4096 * Y) : gse γ Q cu b v i r y p q ≤ 4096 * Y := by
  rw [gse, Nat.cast_max, ges]; refine max_le g ?_
  --> ⊢ ↑(8 * (y / 8) + sqr (77 * max (ggap γ cu b v i r (y / 8) ((p - y / 8) % 3072)) (ggap γ cu (2 - b) (Q - 1 - v) (3072 - i) r (3072 - y / 8 % 3072) ((q + y / 8) % 3072)) / 16)) ≤ 4096 * Y
  have a := cle (y.mul_div_le 8); generalize y / 8 = k at *
  --> k : ℕ;  a : ↑(8 * k) ≤ ↑y
  --> ⊢ ↑(8 * k + sqr (77 * max (ggap γ cu b v i r k ((p - k) % 3072)) (ggap γ cu (2 - b) (Q - 1 - v) (3072 - i) r (3072 - k % 3072) ((q + k) % 3072)) / 16)) ≤ 4096 * Y
  have c := h.mi.gap (3072 - k % 3072) (q + k); have R := h.ok.2.1.reg
  --> c : Tf (2 - b) (mir V) (6 - x) (↑(3072 - k % 3072) / 512) + ↑(ggap γ cu (2 - b) (Q - 1 - v) (3072 - i) r (3072 - k % 3072) ((q + k) % 3072)) / 2097152 ≤ Tf (2 - b) (mir V) (6 - x) (18 - Y)
  --> R : Reg V
  have m : Md (-(6 - x)) x := ⟨-1, by ring⟩
  rw [Tf_mir h.hb, Tf_mir h.hb, Nat.cast_sub (by omega), R.tf m ((md_g k).sh (-1) (q := k / 512)), R.tf m (p := Y) ⟨-3, by ring⟩] at c
  --> c : Tf b V x (↑k / 512) + … ≤ Tf b V x Y
  push_cast at a ⊢
  --> a : 8 * ↑k ≤ ↑y  ⊢ 8 * ↑k + ↑(sqr …) ≤ 4096 * Y
  refine le_sub_iff_add_le'.1 (le_of_sq_le_sq ?_ (by lin [a, g]))
  --> ⊢ … ^ 2 ≤ (4096 * Y - 8 * ↑k) ^ 2
  grw [sqr_le, cdiv, max_def]; /-> ⊢ ↑(77 * if ggap γ cu b v i r k ((p - k) % 3072) ≤ ggap γ cu (2 - b) (Q - 1 - v) (3072 - i) r (3072 - k % 3072) ((q + k) % 3072) then ggap γ cu (2 - b) (Q - 1 - v) (3072 - i) r (3072 - k % 3072) ((q + k) % 3072) else ggap γ cu b v i r k ((p - k) % 3072)) / ↑16 ≤ (4096 * Y - 8 * ↑k) ^ 2 -/ split <;> push_cast <;> lin [c, h.gap k (p - k), h.arg.near R (k / 512), sq_nonneg (k / 512 - Y)]
end Cx
def gfin (ref : ℕ → ℕ → ℕ → ℕ → ℕ → ℕ → ℕ) (b v i l t) := if 73728 - t < 240 + l then l else ref b v i 0 l (73728 - t)
def gra (Q ref b v i l t) := let p := gfin ref b v i l t; let q := gfin ref (2 - b) (Q - 1 - v) (3072 - i) t l; rb i p q + 65536 * rb (3072 - i) q p
def gfg (P) (top : ℕ → ℕ) (k) := flg (k % 96) (top k) (top (P * 96 - 1 - k))
structure Stage (γ P Q : ℕ) (cv cu sel : ℕ → ℕ) where
  (scs : ℕ → ℕ → ℕ → ℕ → ℕ → ℕ → ℕ → ℕ) (sl : ℕ → ℕ → ℕ → ℕ → ℕ → ℕ) (sce : ℕ → ℕ → ℕ → ℕ → ℕ → ℕ → ℕ → ℕ → ℕ → ℕ)
  (ref : ℕ → ℕ → ℕ → ℕ → ℕ → ℕ → ℕ) (cp top : ℕ → ℕ) (rc : ℕ → ℕ → ℕ → ℕ → ℕ) (raw : ℕ → ℕ → ℕ)
  e1 : ∀ n b v i r y z, scs n b v i r y z = if n = 0 then z else if z < y + 3 then z else scs (n - 1) b v i r z (gss γ cv b v i r z)
  e2 : ∀ b v i r y, sl b v i r y = scs 40 b v i r y (gss γ cv b v i r y)
  e3 : ∀ n b v i r p q y z, sce n b v i r p q y z = if n = 0 then z else if z / 8 = y / 8 then z else sce (n - 1) b v i r p q z (gss γ cv b v i r (gse γ Q cv b v i r (gss γ cv b v i r z) p q))
  e4 : ∀ b v i r y t, ∃ p q, ref b v i r y t = sce 99 b v i r p q 999999 y
  e5 : ∀ k, ∃ t, cp k = t % 24576
  e6 : ∀ k, ∃ t, top k = ref (sel (k / 96) % 3) (sel (k / 96) / 3) (16 + 32 * (k % 96)) 16 (24576 + cp k - cp (P * 96 - 1 - k)) t
  e7 : ∀ b v i k, rc b v i k = gra Q ref b v i (sl b v i 0 (top k)) (sl (2 - b) (Q - 1 - v) (3072 - i) 0 (top (P * 96 - 1 - k)))
  e8 : ∀ w i, raw w i = rc (sel w % 3) (sel w / 3) i (96 * w + min (i / 32) 95) + gfg P top (96 * w + i / 32 % 96) + 65536 * gfg P top (96 * (P - 1 - w) + (3072 - i) / 32 % 96)
  st : Store P raw cu
  sy : ∀ w < P, sel w + sel (P - 1 - w) + 1 = 3 * Q
namespace Stage
variable (S : Stage γ P Q cv cu sel)
theorem hsl (h : Cx γ Q cv b v i r V x Y) (g : y ≤ 4096 * Y) : S.sl b v i r y ≤ 4096 * Y := by
  suffices ∀ n y z : ℕ, z ≤ 4096 * Y → S.scs n b v i r y z ≤ 4096 * Y by rw [S.e2]; /-> this : ∀ (n y z : ℕ), ↑z ≤ 4096 * Y → ↑(S.scs n b v i r y z) ≤ 4096 * Y  ⊢ ↑(S.scs 40 b v i r y (gss γ cv b v i r y)) ≤ 4096 * Y -/ exact this _ _ _ (h.ss g)
  intro n; /-> n : ℕ  ⊢ ∀ (y z : ℕ), ↑z ≤ 4096 * Y → ↑(S.scs n b v i r y z) ≤ 4096 * Y -/ induction n <;> intro y z g <;> rw [S.e1] <;> split_ifs <;> first | assumption | contradiction | apply_rules [h.ss]
theorem href (h : Cx γ Q cv b v i r V x Y) (g : y ≤ 4096 * Y) : S.ref b v i r y k ≤ 4096 * Y := by
  obtain ⟨p, q, e⟩ := S.e4 b v i r y k
  --> p q : ℕ;  e : S.ref b v i r y k = S.sce 99 b v i r p q 999999 y
  suffices ∀ n y z : ℕ, z ≤ 4096 * Y → S.sce n b v i r p q y z ≤ 4096 * Y from e ▸ this _ _ _ g
  --> ⊢ ∀ (n y z : ℕ), ↑z ≤ 4096 * Y → ↑(S.sce n b v i r p q y z) ≤ 4096 * Y
  intro n; /-> n : ℕ  ⊢ ∀ (y z : ℕ), ↑z ≤ 4096 * Y → ↑(S.sce n b v i r p q y z) ≤ 4096 * Y -/ induction' n with n f <;> intro y z g <;> rw [S.e3] <;> split_ifs <;> first | contradiction | with_reducible assumption | exact f _ _ (h.ss (h.se (h.ss g)))
theorem hfin (h : Cx γ Q cv b v i 0 V x Y) (g : y ≤ 4096 * Y) (k) : gfin S.ref b v i (S.sl b v i 0 y) k ≤ 4096 * Y := by
  rw [gfin]; split; /-> h✝ : 73728 - k < 240 + S.sl b v i 0 y  ⊢ ↑(S.sl b v i 0 y) ≤ 4096 * Y -/ exacts [S.hsl h g, S.href h (S.hsl h g)]
include S in theorem sym (h : w < P) : sel (P - 1 - w) % 3 = 2 - sel w % 3 ∧ sel (P - 1 - w) / 3 = Q - 1 - sel w / 3 := by have := S.sy w h; /-> this : sel w + sel (P - 1 - w) + 1 = 3 * Q -/ omega
variable (hw : w < P) (h : Ok Q cv (sel w / 3) V) (hc : Cw γ V)
include hw h hc
theorem htop (g : k < 96) (c : k ≤ 16 * x) (d : 16 * x ≤ k + 1) (a : Arg (sel w % 3) V x Y) :
    ∃ y, Md y Y ∧ S.top (96 * w + k) ≤ 4096 * y ∧ S.top (P * 96 - 1 - (96 * w + k)) ≤ 4096 * (18 - y) := by
  generalize e : 96 * w + k = i; generalize f : P * 96 - 1 - i = j
  --> i : ℕ;  e : 96 * w + k = i;  j : ℕ;  f : P * 96 - 1 - i = j
  --> ⊢ ∃ y, Md y Y ∧ ↑(S.top i) ≤ 4096 * y ∧ ↑(S.top j) ≤ 4096 * (18 - y)
  obtain ⟨_, s⟩ := S.e6 i; obtain ⟨_, t⟩ := S.e6 j
  --> s : S.top i = S.ref (sel (i / 96) % 3) (sel (i / 96) / 3) (16 + 32 * (i % 96)) 16 (24576 + S.cp i - S.cp (P * 96 - 1 - i)) w✝¹
  --> t : S.top j = S.ref (sel (j / 96) % 3) (sel (j / 96) / 3) (16 + 32 * (j % 96)) 16 (24576 + S.cp j - S.cp (P * 96 - 1 - j)) w✝
  have B i j : S.cp i ≤ 24576 + j := by obtain ⟨_, _⟩ := S.e5 i; /-> s : S.top i✝ = S.ref (sel (i✝ / 96) % 3) (sel (i✝ / 96) / 3) (16 + 32 * (i✝ % 96)) 16 … w✝²;  t : S.top j✝ = S.ref (sel (j✝ / 96) % 3) (sel (j✝ / 96) / 3) (16 + 32 * (j✝ % 96)) 16 … w✝¹;  h✝ : S.cp i = w✝ % 24576 -/ omega
  obtain ⟨y, m, l, u⟩ := md_ex Y ((24576 + S.cp i - S.cp j) / 4096)
  --> y : ℝ;  m : Md y Y;  l : (24576 + ↑(S.cp i) - ↑(S.cp j)) / 4096 ≤ y
  --> u : y < (24576 + ↑(S.cp i) - ↑(S.cp j)) / 4096 + 6
  have C : Cx γ Q cv _ _ (16 + 32 * k) 16 V x y := ⟨h, hc, by omega, by omega, a.md h.2.1.reg (.refl x) m, by push_cast; /-> ⊢ |x - (16 + 32 * ↑k) / 512| ≤ 16 / 512 -/ lin [c, d]⟩
  --> C : Cx γ Q cv (sel w % 3) (sel w / 3) (16 + 32 * k) 16 V x y
  rw [show i / 96 = w by omega, show i % 96 = k by omega, f] at s
  --> s : S.top i = S.ref (sel w % 3) (sel w / 3) (16 + 32 * k) 16 (24576 + S.cp i - S.cp j) w✝¹
  rw [show j / 96 = P - 1 - w by omega, show 16 + 32 * (j % 96) = 3072 - (16 + 32 * k) by omega, show P * 96 - 1 - j = i by omega, (S.sym hw).1, (S.sym hw).2] at t
  --> t : S.top j = S.ref (2 - sel w % 3) (Q - 1 - sel w / 3) (3072 - (16 + 32 * k)) 16 (24576 + S.cp j - S.cp i) w✝
  exact ⟨y, m, s ▸ S.href C (by push_cast [B]; lin [l]), t ▸ S.href C.mi (by push_cast [B]; /-> ⊢ 24576 + ↑(S.cp j) - ↑(S.cp i) ≤ 4096 * (18 - y) -/ lin [u])⟩
theorem hfg (g : k < 96) (c : k ≤ 16 * x) (d : 16 * x ≤ k + 1) (a : Arg (sel w % 3) V x Y) (e : gfg P S.top (96 * w + k) = 0) : 0 ≤ co (Y - x) := by
  obtain ⟨y, m, s, u⟩ := S.htop hw h hc g c d a
  --> y : ℝ;  m : Md y Y;  s : ↑(S.top (96 * w + k)) ≤ 4096 * y
  --> u : ↑(S.top (P * 96 - 1 - (96 * w + k))) ≤ 4096 * (18 - y)
  rw [gfg, flg, dfd, show (96 * w + k) % 96 = k by omega] at e
  --> e : 32768 * min (6144 - (36608 - 256 * k + S.top (96 * w + k)) % 24576 + (73984 - S.top (P * 96 - 1 - (96 * w + k)) - S.top (96 * w + k) - (18432 - (36608 - 256 * k + S.top (96 * w + k)) % 24576)) + ((36608 - 256 * k + S.top (96 * w + k)) % 24576 - 18432)) 1 = 0
  generalize S.top (_ + _) = l at *; generalize S.top _ = t at *
  --> l : ℕ;  s : ↑l ≤ 4096 * y;  t : ℕ;  u : ↑t ≤ 4096 * (18 - y)
  --> e : 32768 * min (6144 - (36608 - 256 * k + l) % 24576 + (73984 - t - l - (18432 - (36608 - 256 * k + l) % 24576)) + ((36608 - 256 * k + l) % 24576 - 18432)) 1 = 0
  obtain ⟨j, e, f⟩ : ∃ j, 24576 * j + 256 * k ≤ 30464 + l ∧ 92160 ≤ 24576 * j + 256 * k + t := ⟨(36608 - 256 * k + l) / 24576, by omega⟩
  rify at e f
  --> e : 24576 * ↑j + 256 * ↑k ≤ 30464 + ↑l;  f : 92160 ≤ 24576 * ↑j + 256 * ↑k + ↑t
  rw [← pco (m.sh (1 - j) : Md (y - x + 6 - 6 * j) (Y - x))]; /-> ⊢ 0 ≤ co (y - x + 6 - 6 * ↑j) -/ apply co_nn <;> lin [e, f, c, d, s, u]
theorem hrc (g : i ≤ 3072) : ∃ e < 16384, ∃ f < 16384, S.rc (sel w % 3) (sel w / 3) i (96 * w + min (i / 32) 95) = e + 65536 * f ∧
    Ent (TT (sel w % 3) V) i e ∧ Ent (TT (2 - sel w % 3) (mir V)) (3072 - i) f := by
  obtain ⟨Y, a⟩ := h.2.1.reg.arg (sel w % 3) (i / 512)
  --> Y : ℝ;  a : Arg (sel w % 3) V (↑i / 512) Y
  generalize e : min (i / 32) 95 = k
  --> k : ℕ;  e : min (i / 32) 95 = k
  --> ⊢ ∃ e < 16384, ∃ f < 16384, S.rc (sel w % 3) (sel w / 3) i (96 * w + k) = e + 65536 * f ∧ …
  have b : 32 * k ≤ i ∧ i ≤ 32 * k + 32 := by omega
  rify at b
  --> b : 32 * ↑k ≤ ↑i ∧ ↑i ≤ 32 * ↑k + 32
  obtain ⟨y, m, s, u⟩ := S.htop hw h hc (k := k) (by omega) (by lin [b.1]) (by lin [b.2]) a
  --> y : ℝ;  m : Md y Y;  s : ↑(S.top (96 * w + k)) ≤ 4096 * y
  --> u : ↑(S.top (P * 96 - 1 - (96 * w + k))) ≤ 4096 * (18 - y)
  have C : Cx γ Q cv _ _ i 0 V _ y := ⟨h, hc, by omega, g, a.md h.2.1.reg (.refl _) m, by simp⟩
  --> C : Cx γ Q cv (sel w % 3) (sel w / 3) i 0 V (↑i / 512) y
  have this {b v i V x y} {l t : ℕ} (C : Cx γ Q cv b v i 0 V x y) (s : l ≤ 4096 * y) (u : t ≤ 4096 * (18 - y)) : Ent (TT b V) i (rb i l t) := by
    obtain rfl : x = i / 512 := by simpa [sub_eq_zero] using C.hx
    refine (sub_of (C.arg.sup C.ok.2.1.reg)).rt ?_
    --> ⊢ ↑(rb i l t % 32768) / 4096 - 2 ≤ si (y - ↑i / 512)
    lin [(cle (a := rb i l t % 32768) (by rw [rb]; omega)).trans (slo_le' (n := 73728 - t - l) C.hi s (by grw [← csub_ge, ← csub_ge]; push_cast; /-> ⊢ 4096 * y ≤ ↑l + (73728 - ↑t - ↑l) -/ lin [u]))]
  refine ⟨_, ?_, _, ?_, S.e7 .., this C (S.hfin C s _) (S.hfin C.mi u _), this C.mi (S.hfin C.mi u _) ((S.hfin C s _).trans (by simp))⟩ <;> rw [rb] <;> omega
include S
theorem half : Tube (row cu w) (TT (sel w % 3) V) ∧ Far (row cu w) (sel w % 3) V := by
  have F k : gfg P S.top k = 0 ∨ gfg P S.top k = 32768 := by rw [gfg, flg, dfd]; generalize (_ + _ + _ : ℕ) = t; /-> t : ℕ  ⊢ 32768 * min t 1 = 0 ∨ 32768 * min t 1 = 32768 -/ omega
  have this {i} (g : i ≤ 3072) := S.st.ent (f := fun e => Ent (TT (sel w % 3) V) i e ∧ gfg P S.top (96 * w + i / 32 % 96) ≤ e) hw g (by
    --> i : ℕ;  g : i ≤ 3072
    --> ⊢ Ent (TT (sel w % 3) V) i (S.raw w i % 65536) ∧ gfg P S.top (96 * w + i / 32 % 96) ≤ S.raw w i % 65536
    obtain ⟨e, _, f, _, a, b, -⟩ := S.hrc hw h hc g
    --> e : ℕ;  left✝¹ : e < 16384;  f : ℕ;  left✝ : f < 16384
    --> a : S.rc (sel w % 3) (sel w / 3) i (96 * w + min (i / 32) 95) = e + 65536 * f
    --> b : Ent (TT (sel w % 3) V) i e
    have := F (96 * w + i / 32 % 96)
    --> this : gfg P S.top (96 * w + i / 32 % 96) = 0 ∨ gfg P S.top (96 * w + i / 32 % 96) = 32768
    rw [S.e8, a]; unfold Ent at *; exact ⟨by convert b using 4; omega, by omega⟩) (by
    --> i : ℕ;  g : i ≤ 3072
    --> ⊢ Ent (TT (sel w % 3) V) i (S.raw (P - 1 - w) (3072 - i) / 65536 % 65536) ∧ gfg P S.top (96 * w + i / 32 % 96) ≤ S.raw (P - 1 - w) (3072 - i) / 65536 % 65536
    obtain ⟨e, _, f, _, a, -, b⟩ := S.hrc (w := P - 1 - w) (by omega) ((S.sym hw).2 ▸ h.mi) hc.mi (Nat.sub_le _ i)
    --> e : ℕ;  left✝¹ : e < 16384;  f : ℕ;  left✝ : f < 16384
    --> a : S.rc (sel (P - 1 - w) % 3) (sel (P - 1 - w) / 3) (3072 - i) (96 * (P - 1 - w) + min ((3072 - i) / 32) 95) = e + 65536 * f
    --> b : Ent (TT (2 - sel (P - 1 - w) % 3) (mir (mir V))) (3072 - (3072 - i)) f
    have := F (96 * w + i / 32 % 96); have := F (96 * (P - 1 - w) + (3072 - i) / 32 % 96)
    --> this✝ : gfg P S.top (96 * w + i / 32 % 96) = 0 ∨ gfg P S.top (96 * w + i / 32 % 96) = 32768
    --> this : gfg P S.top (96 * (P - 1 - w) + (3072 - i) / 32 % 96) = 0 ∨ gfg P S.top (96 * (P - 1 - w) + (3072 - i) / 32 % 96) = 32768
    rw [mir_mir, (S.sym hw).1] at b; rw [S.e8, a]; rw [Nat.sub_sub_self g, Nat.sub_sub_self (by omega)] at b ⊢
    --> b : Ent (TT (sel w % 3) V) i f
    --> ⊢ Ent (TT (sel w % 3) V) i ((e + 65536 * f + gfg P S.top (96 * (P - 1 - w) + (3072 - i) / 32 % 96) + 65536 * gfg P S.top (96 * w + i / 32 % 96)) / 65536 % 65536) ∧ gfg P S.top (96 * w + i / 32 % 96) ≤ (e + 65536 * f + gfg P S.top (96 * (P - 1 - w) + (3072 - i) / 32 % 96) + 65536 * gfg P S.top (96 * w + i / 32 % 96)) / 65536 % 65536
    unfold Ent at *; /-> b : Rt (TT (sel w % 3) V) (↑i / 512) (↑(f % 32768) / 4096 - 2)  ⊢ Rt (TT (sel w % 3) V) (↑i / 512) (↑(… % 32768) / 4096 - 2) ∧ gfg P S.top (96 * w + i / 32 % 96) ≤ (e + 65536 * f + gfg P S.top (96 * (P - 1 - w) + (3072 - i) / 32 % 96) + 65536 * gfg P S.top (96 * w + i / 32 % 96)) / 65536 % 65536 -/ exact ⟨by convert b using 4; omega, by omega⟩)
  --> this : ∀ {i : ℕ}, i ≤ 3072 → Ent (TT (sel w % 3) V) i (row cu w i % 65536) ∧ gfg P S.top (96 * w + i / 32 % 96) ≤ row cu w i % 65536
  refine ⟨S.st.tube (h.2.1.reg.T _) fun i g => (this g).1, fun j g e x Y c d a => S.hfg hw h hc g c d a ?_⟩
  --> j : ℕ;  g : j < 96;  e : row cu w (32 * j) / 32768 % 2 = 0;  x Y : ℝ;  c : ↑j ≤ 16 * x
  --> d : 16 * x ≤ ↑j + 1;  a : Arg (sel w % 3) V x Y  ⊢ gfg P S.top (96 * w + j) = 0
  have := (@this (32 * j) (by omega)).2
  --> this : gfg P S.top (96 * w + 32 * j / 32 % 96) ≤ row cu w (32 * j) % 65536
  rw [show 32 * j / 32 % 96 = j by omega] at this; have := F (96 * w + j); /-> this✝ : gfg P S.top (96 * w + j) ≤ row cu w (32 * j) % 65536;  this : gfg P S.top (96 * w + j) = 0 ∨ gfg P S.top (96 * w + j) = 32768 -/ omega
theorem ok : Ok P cu w (TT (sel w % 3) V) := by
  refine ⟨hw, (S.half hw h hc).1, ?_⟩
  --> ⊢ Tube (row cu (P - 1 - w)) (mir (TT (sel w % 3) V))
  rw [← T_mir (by omega), ← (S.sym hw).1]; /-> ⊢ Tube (row cu (P - 1 - w)) (TT (sel (P - 1 - w) % 3) (mir V)) -/ exact (S.half (by omega) ((S.sym hw).2 ▸ h.mi) hc.mi).1
end Stage
def Env (P cu l u) (W : ℝ → ℝ) := Reg W ∧ ∀ x, ∃ w V, Ok P cu w V ∧ (w % 3 ^ (l : ℕ) = u ∧ Cw (if l = 0 then 5 else 3) V) ∧ (∀ y, V y ≤ W y) ∧ W x ≤ V x
theorem Env.base (h : ∀ p Y, ∃ w, Ok P cu w fun x => p + co (Y - x)) (r : Reg W) : Env P cu 0 0 W := ⟨r, fun x =>
  let ⟨Y, g⟩ := r.sup x; let ⟨w, h⟩ := h (W x - co (Y - x)) Y; ⟨w, _, h, ⟨by omega, .inl rfl⟩, fun y => by lin [g y], by simp⟩⟩
theorem Env.grow (h : Env Q cv l k W) (S : Stage (if l = 0 then 5 else 3) P Q cv cu fun w => w) (g : b < 3) (e : P = 3 * Q := by rfl) : Env P cu (l + 1) (b + 3 * k) (TT b W) := ⟨h.1.T b, fun x => by
  --> ⊢ ∃ w V, Ok P cu w V ∧ (w % 3 ^ (l + 1) = b + 3 * k ∧ Cw (if l + 1 = 0 then 5 else 3) V) ∧ (∀ (y : ℝ), V y ≤ TT b W y) ∧ TT b W x ≤ V x
  obtain ⟨Y, a⟩ := h.1.arg b x
  --> Y : ℝ;  a : Arg b W x Y
  obtain ⟨w, V, o, m, c, d⟩ := h.2 (Y + 2 - 2 * b)
  --> w : ℕ;  V : ℝ → ℝ;  o : Ok Q cv w V;  m : w % 3 ^ l = k ∧ Cw (if l = 0 then 5 else 3) V
  --> c : ∀ (y : ℝ), V y ≤ W y;  d : W (Y + 2 - 2 * ↑b) ≤ V (Y + 2 - 2 * ↑b)
  have f : (3 * w + b) / 3 = w ∧ (3 * w + b) % 3 = b := by omega
  have := S.ok (w := 3 * w + b) (V := V) (by have := o.1; omega) (by rwa [f.1]) m.2
  --> this : Ok P cu (3 * w + b) (TT ((3 * w + b) % 3) V)
  rw [f.2] at this
  --> this : Ok P cu (3 * w + b) (TT b V)
  refine ⟨_, _, this, ⟨by rw [pow_succ', Nat.mod_mul, f.1, f.2, m.1], .inr ⟨rfl, b, g, V, o.2.1.reg, rfl⟩⟩, fun y => ciSup_le fun Y => le_trans ?_ (h.1.le b y Y), a.eq ▸ le_trans ?_ (o.2.1.reg.le b x Y)⟩ <;> simp [Tf, c, d]⟩
def Trie (P cu l) (wd : ℕ → ℕ) := ∀ w < P, wd w < 3 ^ l ∧ ∀ W, Deep W → Ok P cu w (Tw (wd w) l W)
omit H in theorem Trie.base (h : ∀ W, Reg W → ∀ a < 3, ∀ b < 3, ∀ c < 3, ∀ d < 3, ∀ e < 3, ∀ f < 3, Env P cv 6 (a + 3 * (b + 3 * (c + 3 * (d + 3 * (e + 3 * (f + 3 * 0)))))) (TT a (TT b (TT c (TT d (TT e (TT f W)))))))
    (g : ∀ v W, Ok P cv v W → Ok 81 cu (v % 6561 % 2187 % 729 % 243 % 81) W) : Trie 81 cu 4 rev := fun w a => by
  --> ⊢ rev w < 3 ^ 4 ∧ ∀ (W : ℝ → ℝ), Deep W → Ok 81 cu w (Tw (rev w) 4 W)
  have e : rev w < 81 ∧ rev w / 27 % 3 + 3 * (rev w / 9 % 3 + 3 * (rev w / 3 % 3 + 3 * (rev w / 1 % 3))) = w := by revert w; /-> ⊢ ∀ w < 81, rev w < 81 ∧ rev w / 27 % 3 + 3 * (rev w / 9 % 3 + 3 * (rev w / 3 % 3 + 3 * (rev w / 1 % 3))) = w -/ decide +kernel
  refine ⟨e.1, ?_⟩
  --> ⊢ ∀ (W : ℝ → ℝ), Deep W → Ok 81 cu w (Tw (rev w) 4 W)
  rintro _ ⟨b, c, _, ⟨_, f, W, r, rfl⟩, rfl⟩
  --> b : ℕ;  c : b < 3;  f : w✝ < 3;  W : ℝ → ℝ;  r : Reg W  ⊢ Ok 81 cu w (Tw (rev w) 4 (TT b (TT w✝ W)))
  have m n : rev w / 3 ^ n % 3 < 3 := by omega
  obtain ⟨r, h⟩ : Env _ _ _ _ (Tw (rev w) 4 (TT b _)) := h W r _ (m 3) _ (m 2) _ (m 1) _ (m 0) b c _ f
  --> r : Reg (Tw (rev w) 4 (TT b (TT w✝ W)))
  --> h : ∀ (x : ℝ), ∃ w_1 V, Ok P cv w_1 V ∧ (w_1 % 3 ^ 6 = rev w / 3 ^ 3 % 3 + 3 * (rev w / 3 ^ 2 % 3 + 3 * (rev w / 3 ^ 1 % 3 + 3 * (rev w / 3 ^ 0 % 3 + 3 * (b + 3 * (w✝ + 3 * 0))))) ∧ Cw (if 6 = 0 then 5 else 3) V) ∧ (∀ (y : ℝ), V y ≤ Tw (rev w) 4 (TT b (TT w✝ W)) y) ∧ Tw (rev w) 4 (TT b (TT w✝ W)) x ≤ V x
  generalize Tw _ _ _ = W at r h
  --> r✝ : Reg W✝;  r : Reg W
  --> h : ∀ (x : ℝ), ∃ w_1 V, Ok P cv w_1 V ∧ … ∧ (∀ (y : ℝ), V y ≤ W y) ∧ W x ≤ V x  ⊢ Ok 81 cu w W
  choose v V o m c d using h
  --> h : ∀ (W : ℝ → ℝ), Reg W → ∀ a < 3, ∀ b < 3, ∀ c < 3, ∀ d < 3, ∀ e < 3, ∀ f < 3, Env P cv 6 (a + 3 * (b + 3 * (c + 3 * (d + 3 * (e + 3 * (f + 3 * 0)))))) (TT a (TT b (TT c (TT d (TT e (TT f W))))))
  --> v : ℝ → ℕ;  V : ℝ → ℝ → ℝ;  o : ∀ (x : ℝ), Ok P cv (v x) (V x)
  --> m : ∀ (x : ℝ), v x % 3 ^ 6 = rev w / 3 ^ 3 % 3 + 3 * (rev w / 3 ^ 2 % 3 + 3 * (rev w / 3 ^ 1 % 3 + 3 * (rev w / 3 ^ 0 % 3 + 3 * (b + 3 * (w✝ + 3 * 0))))) ∧ Cw (if 6 = 0 then 5 else 3) (V x)
  --> c : ∀ (x y : ℝ), V x y ≤ W y;  d : ∀ (x : ℝ), W x ≤ V x x
  have o x : Ok 81 cu w (V x) := by convert g _ _ (o x); have := (m x).1; simp only [Nat.reducePow] at this; /-> this : v x % 729 = rev w / 27 % 3 + 3 * (rev w / 9 % 3 + 3 * (rev w / 3 % 3 + 3 * (rev w / 1 % 3 + 3 * (b + 3 * (w✝ + 3 * 0)))))  ⊢ w = v x % 6561 % 2187 % 729 % 243 % 81 -/ omega
  refine ⟨a, ⟨r, (o 0).2.1.cum, fun i a t b => ?_⟩, r.mi, (o 0).2.2.cum, fun i a t b => ?_⟩
  --> c✝ : b✝ < 3
  --> m : ∀ (x : ℝ), v x % 3 ^ 6 = rev w / 3 ^ 3 % 3 + 3 * (rev w / 3 ^ 2 % 3 + 3 * (rev w / 3 ^ 1 % 3 + 3 * (rev w / 3 ^ 0 % 3 + 3 * (b✝ + 3 * (w✝ + 3 * 0))))) ∧ Cw (if 6 = 0 then 5 else 3) (V x)
  --> i : ℕ;  a : i < 3072;  t : ℝ;  b : 0 ≤ t
  --> ⊢ W (↑i / 512) + (↑(row cu w i % 32768) / 4096 - 2) * t - 0.55 * t ^ 2 ≤ W (↑i / 512 + t)
  · lin [(o (i / 512)).2.1.rt i a t b, d (i / 512), c (i / 512) (i / 512 + t)]
  --> c✝ : b✝ < 3
  --> m : ∀ (x : ℝ), v x % 3 ^ 6 = rev w / 3 ^ 3 % 3 + 3 * (rev w / 3 ^ 2 % 3 + 3 * (rev w / 3 ^ 1 % 3 + 3 * (rev w / 3 ^ 0 % 3 + 3 * (b✝ + 3 * (w✝ + 3 * 0))))) ∧ Cw (if 6 = 0 then 5 else 3) (V x)
  --> i : ℕ;  a : i < 3072;  t : ℝ;  b : 0 ≤ t
  --> ⊢ mir W (↑i / 512) + (↑(row cu (81 - 1 - w) i % 32768) / 4096 - 2) * t - 0.55 * t ^ 2 ≤ mir W (↑i / 512 + t)
  · have := (o (-(i / 512))).2.2.rt i a t b
    --> this : mir (V (-(↑i / 512))) (↑i / 512) + (↑(row cu (81 - 1 - w) i % 32768) / 4096 - 2) * t - 0.55 * t ^ 2 ≤ mir (V (-(↑i / 512))) (↑i / 512 + t)
    unfold mir at *; /-> this : V (-(↑i / 512)) (-(↑i / 512)) + … - 0.55 * t ^ 2 ≤ V (-(↑i / 512)) (-(↑i / 512 + t))  ⊢ W (-(↑i / 512)) + (↑(row cu (81 - 1 - w) i % 32768) / 4096 - 2) * t - 0.55 * t ^ 2 ≤ W (-(↑i / 512 + t)) -/ lin [this, d (-(i / 512)), c (-(i / 512)) (-(i / 512 + t))]
def Node (t m : ℕ → ℕ) (e : ℕ) := ∃ l, e % 32 = l + 1 ∧ ∀ w W, w % 3 ^ (l + 1) = e / 32 → Deep W →
  Tube t (Tw w (l + 1) W) ∧ Tube m (mir (Tw w (l + 1) W)) ∧ Far t (w / 3 ^ l % 3) (Tw w l W)
theorem Trie.grow {wd we} (h : Trie Q cv l we) (S : Stage 3 P Q cv cu sel) (e : ∀ w, wd w = we (sel w / 3) + sel w % 3 * pw (l + 1 - 1)) (hl : l < 31 := by decide) :
    Trie P cu (l + 1) wd ∧ ∀ w < P, Node (row cu w) (row cu (P - 1 - w)) (l + 1 + 32 * wd w) := by
  rw [Trie, ← forall₂_and]; intro w a
  --> w : ℕ;  a : w < P
  --> ⊢ (wd w < 3 ^ (l + 1) ∧ ∀ (W : ℝ → ℝ), Deep W → Ok P cu w (Tw (wd w) (l + 1) W)) ∧ …
  obtain ⟨b, c⟩ := h (sel w / 3) (by have := S.sy w a; /-> this : sel w + sel (P - 1 - w) + 1 = 3 * Q  ⊢ sel w / 3 < Q -/ omega)
  --> b : we (sel w / 3) < 3 ^ l;  c : ∀ (W : ℝ → ℝ), Deep W → Ok Q cv (sel w / 3) (Tw (we (sel w / 3)) l W)
  have e : wd w = we (sel w / 3) + 3 ^ l * (sel w % 3) := by rw [e, mul_comm]; /-> ⊢ we (sel w / 3) + pw (l + 1 - 1) * (sel w % 3) = we (sel w / 3) + 3 ^ l * (sel w % 3) -/ rfl
  have d : wd w < 3 ^ (l + 1) := by have := Nat.mod_lt (sel w) three_pos; rw [pow_succ]; /-> this : sel w % 3 < 3  ⊢ wd w < 3 ^ l * 3 -/ nlinarith
  have this u W (f : u % 3 ^ (l + 1) = wd w) (g : Deep W) : Ok P cu w (Tw u (l + 1) W) ∧ Far (row cu w) (u / 3 ^ l % 3) (Tw u l W) := by
    have := (Nat.div_mod_unique (by positivity)).2 ⟨(f.trans e).symm, b⟩
    --> this : u % 3 ^ (l + 1) / 3 ^ l = sel w % 3 ∧ u % 3 ^ (l + 1) % 3 ^ l = we (sel w / 3)
    rw [pow_succ, Nat.mod_mul_right_div_self, Nat.mod_mul_right_mod] at this
    --> this : u / 3 ^ l % 3 = sel w % 3 ∧ u % 3 ^ l = we (sel w / 3)
    rw [Tw, this.1, ← u.div_add_mod (3 ^ l), Tw_mod, this.2]; /-> ⊢ Ok P cu w (TT (sel w % 3) (Tw (we (sel w / 3)) l W)) ∧ Far (row cu w) (sel w % 3) (Tw (we (sel w / 3)) l W) -/ exact ⟨S.ok a (c W g) (g.tw ..).cw, (S.half a (c W g) (g.tw ..).cw).2⟩
  refine ⟨⟨d, fun W g => (this _ W (Nat.mod_eq_of_lt d) g).1⟩, l, by omega, fun u W f g => ?_⟩
  --> u : ℕ;  W : ℝ → ℝ;  f : u % 3 ^ (l + 1) = (l + 1 + 32 * wd w) / 32;  g : Deep W
  --> ⊢ Tube (row cu w) (Tw u (l + 1) W) ∧ Tube (row cu (P - 1 - w)) (mir (Tw u (l + 1) W)) ∧ Far (row cu w) (u / 3 ^ l % 3) (Tw u l W)
  have := this u W (by omega) g; /-> this : Ok P cu w (Tw u (l + 1) W) ∧ Far (row cu w) (u / 3 ^ l % 3) (Tw u l W) -/ exact ⟨this.1.2.1, this.1.2.2, this.2⟩

end
end R
end

section -- G.Spec


namespace R
noncomputable def P0 (w : ℕ) : ℝ := val 1125899906842624 18014398509481984 (w%36028797018963968)
theorem P0_eq (w) : P0 w = (((w%36028797018963968) : ℕ) - 18014398509481984) / 1125899906842624 := by simp [P0, val]
theorem P0_bd (w) : |P0 w| ≤ (16:ℝ) := val_bd (by norm_num)
noncomputable def P1 (w : ℕ) : ℝ := val 549755813888 2199023255552 (w%4398046511104)
theorem P1_eq (w) : P1 w = (((w%4398046511104) : ℕ) - 2199023255552) / 549755813888 := by simp [P1, val]
theorem P1_bd (w) : |P1 w| ≤ (4:ℝ) := val_bd (by norm_num)
noncomputable def KK (w : ℕ) : ℝ := val 256 0 (w/17592186044416%1048576)
theorem KK_eq (w) : KK w = (((w/17592186044416%1048576) : ℕ) - 0) / 256 := by simp [KK, val]
theorem KK_bd (w) : |KK w| ≤ (4096:ℝ) := val_bd (by norm_num)
theorem KK_nn (w) : 0 ≤ KK w := by rw [KK_eq, sub_zero]; /-> ⊢ 0 ≤ ↑(w / 17592186044416 % 1048576) / 256 -/ positivity
noncomputable def P2 (w : ℕ) : ℝ := val 536870912 8589934592 (w%17179869184)
theorem P2_eq (w) : P2 w = (((w%17179869184) : ℕ) - 8589934592) / 536870912 := by simp [P2, val]
theorem P2_bd (w) : |P2 w| ≤ (16:ℝ) := val_bd (by norm_num)
noncomputable def P3 (w : ℕ) : ℝ := val 524288 134217728 (w/68719476736%268435456)
theorem P3_eq (w) : P3 w = (((w/68719476736%268435456) : ℕ) - 134217728) / 524288 := by simp [P3, val]
theorem P3_bd (w) : |P3 w| ≤ (256:ℝ) := val_bd (by norm_num)
noncomputable def CC (w : ℕ) : ℝ := val 16777216 0 (w%134217728)
theorem CC_eq (w) : CC w = (((w%134217728) : ℕ) - 0) / 16777216 := by simp [CC, val]
theorem CC_bd (w) : |CC w| ≤ (8:ℝ) := val_bd (by norm_num)
theorem CC_nn (w) : 0 ≤ CC w := by rw [CC_eq, sub_zero]; /-> ⊢ 0 ≤ ↑(w % 134217728) / 16777216 -/ positivity
noncomputable def RR (w : ℕ) : ℝ := val 16777216 0 (w/134217728%2097152)
theorem RR_eq (w) : RR w = (((w/134217728%2097152) : ℕ) - 0) / 16777216 := by simp [RR, val]
theorem RR_bd (w) : |RR w| ≤ (1/8:ℝ) := val_bd (by norm_num)
theorem RR_nn (w) : 0 ≤ RR w := by rw [RR_eq, sub_zero]; /-> ⊢ 0 ≤ ↑(w / 134217728 % 2097152) / 16777216 -/ positivity
noncomputable def EP (w : ℕ) : ℝ := val 281474976710656 0 (w%4398046511104)
theorem EP_eq (w) : EP w = (((w%4398046511104) : ℕ) - 0) / 281474976710656 := by simp [EP, val]
theorem EP_bd (w) : |EP w| ≤ (1/64:ℝ) := val_bd (by norm_num)
theorem EP_nn (w) : 0 ≤ EP w := by rw [EP_eq, sub_zero]; /-> ⊢ 0 ≤ ↑(w % 4398046511104) / 281474976710656 -/ positivity
noncomputable def SG (w : ℕ) : ℝ := val 1048576 0 (w/17592186044416%1048576)
theorem SG_eq (w) : SG w = (((w/17592186044416%1048576) : ℕ) - 0) / 1048576 := by simp [SG, val]
theorem SG_bd (w) : |SG w| ≤ (1:ℝ) := val_bd (by norm_num)
theorem SG_nn (w) : 0 ≤ SG w := by rw [SG_eq, sub_zero]; /-> ⊢ 0 ≤ ↑(w / 17592186044416 % 1048576) / 1048576 -/ positivity
noncomputable def YY (w : ℕ) : ℝ := val 16777216 41943040 (w%134217728)
theorem YY_eq (w) : YY w = (((w%134217728) : ℕ) - 41943040) / 16777216 := by simp [YY, val]
theorem YY_bd (w) : |YY w| ≤ (11/2:ℝ) := val_bd (by norm_num)
noncomputable def AN (w : ℕ) : ℝ := val 16777216 201326592 (w%1073741824)
theorem AN_eq (w) : AN w = (((w%1073741824) : ℕ) - 201326592) / 16777216 := by simp [AN, val]
theorem AN_bd (w) : |AN w| ≤ (52:ℝ) := val_bd (by norm_num)
noncomputable def DL (w : ℕ) : ℝ := val 16777216 0 (w%8192)
theorem DL_eq (w) : DL w = (((w%8192) : ℕ) - 0) / 16777216 := by simp [DL, val]
theorem DL_bd (w) : |DL w| ≤ (1/2048:ℝ) := val_bd (by norm_num)
theorem DL_nn (w) : 0 ≤ DL w := by rw [DL_eq, sub_zero]; /-> ⊢ 0 ≤ ↑(w % 8192) / 16777216 -/ positivity
noncomputable def CH (w : ℕ) : ℝ := val 4503599627370496 9007199254740992 (w%18014398509481984)
theorem CH_eq (w) : CH w = (((w%18014398509481984) : ℕ) - 9007199254740992) / 4503599627370496 := by simp [CH, val]
theorem CH_bd (w) : |CH w| ≤ (2:ℝ) := val_bd (by norm_num)
noncomputable def SH (w : ℕ) : ℝ := val 17592186044416 35184372088832 (w%70368744177664)
theorem SH_eq (w) : SH w = (((w%70368744177664) : ℕ) - 35184372088832) / 17592186044416 := by simp [SH, val]
theorem SH_bd (w) : |SH w| ≤ (2:ℝ) := val_bd (by norm_num)
noncomputable def LO (w : ℕ) : ℝ := val 16777216 2097152 (w%4194304)
theorem LO_eq (w) : LO w = (((w%4194304) : ℕ) - 2097152) / 16777216 := by simp [LO, val]
theorem LO_bd (w) : |LO w| ≤ (1/8:ℝ) := val_bd (by norm_num)
noncomputable def HI (w : ℕ) : ℝ := val 16777216 2097152 (w/4194304%4194304)
theorem HI_eq (w) : HI w = (((w/4194304%4194304) : ℕ) - 2097152) / 16777216 := by simp [HI, val]
theorem HI_bd (w) : |HI w| ≤ (1/8:ℝ) := val_bd (by norm_num)
noncomputable def BR (w : ℕ) : ℝ := val 16777216 0 (w/4194304%4194304)
theorem BR_eq (w) : BR w = (((w/4194304%4194304) : ℕ) - 0) / 16777216 := by simp [BR, val]
theorem BR_bd (w) : |BR w| ≤ (1/4:ℝ) := val_bd (by norm_num)
theorem BR_nn (w) : 0 ≤ BR w := by rw [BR_eq, sub_zero]; /-> ⊢ 0 ≤ ↑(w / 4194304 % 4194304) / 16777216 -/ positivity
noncomputable def AA (w : ℕ) : ℝ := val 16384 65536 (w/4194304%131072)
theorem AA_eq (w) : AA w = (((w/4194304%131072) : ℕ) - 65536) / 16384 := by simp [AA, val]
theorem AA_bd (w) : |AA w| ≤ (4:ℝ) := val_bd (by norm_num)
noncomputable def RO (w : ℕ) : ℝ := val 16777216 0 (w%16777216)
theorem RO_eq (w) : RO w = (((w%16777216) : ℕ) - 0) / 16777216 := by simp [RO, val]
theorem RO_bd (w) : |RO w| ≤ (1:ℝ) := val_bd (by norm_num)
theorem RO_nn (w) : 0 ≤ RO w := by rw [RO_eq, sub_zero]; /-> ⊢ 0 ≤ ↑(w % 16777216) / 16777216 -/ positivity
noncomputable def MM (w : ℕ) : ℝ := val 256 0 (w%16777216)
theorem MM_eq (w) : MM w = (((w%16777216) : ℕ) - 0) / 256 := by simp [MM, val]
theorem MM_bd (w) : |MM w| ≤ (65536:ℝ) := val_bd (by norm_num)
theorem MM_nn (w) : 0 ≤ MM w := by rw [MM_eq, sub_zero]; positivity
noncomputable def TL (w : ℕ) : ℝ := val 4096 8192 (w%32768)
theorem TL_eq (w) : TL w = (((w%32768) : ℕ) - 8192) / 4096 := by simp [TL, val]
theorem TL_bd (w) : |TL w| ≤ (6:ℝ) := val_bd (by norm_num)
noncomputable def FR (w : ℕ) : ℝ := val 16777216 0 (w%32768)
theorem FR_eq (w) : FR w = (((w%32768) : ℕ) - 0) / 16777216 := by simp [FR, val]
theorem FR_bd (w) : |FR w| ≤ (1/512:ℝ) := val_bd (by norm_num)
theorem FR_nn (w) : 0 ≤ FR w := by rw [FR_eq, sub_zero]; positivity
noncomputable def CU (w : ℕ) : ℝ := val 2097152 33554432 (w%134217728)
theorem CU_eq (w) : CU w = (((w%134217728) : ℕ) - 33554432) / 2097152 := by simp [CU, val]
theorem CU_bd (w) : |CU w| ≤ (48:ℝ) := val_bd (by norm_num)
noncomputable def G1 (w : ℕ) : ℝ := val 16777216 0 (w%2147483648)
theorem G1_eq (w) : G1 w = (((w%2147483648) : ℕ) - 0) / 16777216 := by simp [G1, val]
theorem G1_bd (w) : |G1 w| ≤ (128:ℝ) := val_bd (by norm_num)
theorem G1_nn (w) : 0 ≤ G1 w := by rw [G1_eq, sub_zero]; positivity
noncomputable def G2 (w : ℕ) : ℝ := val 16777216 0 (w/4294967296%2147483648)
theorem G2_eq (w) : G2 w = (((w/4294967296%2147483648) : ℕ) - 0) / 16777216 := by simp [G2, val]
theorem G2_bd (w) : |G2 w| ≤ (128:ℝ) := val_bd (by norm_num)
theorem G2_nn (w) : 0 ≤ G2 w := by rw [G2_eq, sub_zero]; positivity
noncomputable def S1 (w : ℕ) : ℝ := val 16777216 1073741824 (w%2147483648)
theorem S1_eq (w) : S1 w = (((w%2147483648) : ℕ) - 1073741824) / 16777216 := by simp [S1, val]
theorem S1_bd (w) : |S1 w| ≤ (64:ℝ) := val_bd (by norm_num)
noncomputable def E1 (w : ℕ) : ℝ := val 4194304 0 (w/2147483648%8589934592)
theorem E1_eq (w) : E1 w = (((w/2147483648%8589934592) : ℕ) - 0) / 4194304 := by simp [E1, val]
theorem E1_bd (w) : |E1 w| ≤ (2048:ℝ) := val_bd (by norm_num)
theorem E1_nn (w) : 0 ≤ E1 w := by rw [E1_eq, sub_zero]; positivity
noncomputable def K1 (w : ℕ) : ℝ := val 4096 8388608 (w%16777216)
theorem K1_eq (w) : K1 w = (((w%16777216) : ℕ) - 8388608) / 4096 := by simp [K1, val]
theorem K1_bd (w) : |K1 w| ≤ (2048:ℝ) := val_bd (by norm_num)
noncomputable def K0 (w : ℕ) : ℝ := val 256 8388608 (w/4294967296%16777216)
theorem K0_eq (w) : K0 w = (((w/4294967296%16777216) : ℕ) - 8388608) / 256 := by simp [K0, val]
theorem K0_bd (w) : |K0 w| ≤ (32768:ℝ) := val_bd (by norm_num)
noncomputable def HB (w : ℕ) : ℝ := val 16777216 0 (w/4294967296%268435456)
theorem HB_eq (w) : HB w = (((w/4294967296%268435456) : ℕ) - 0) / 16777216 := by simp [HB, val]
theorem HB_bd (w) : |HB w| ≤ (16:ℝ) := val_bd (by norm_num)
theorem HB_nn (w) : 0 ≤ HB w := by rw [HB_eq, sub_zero]; positivity
noncomputable def MU (w : ℕ) : ℝ := val 4096 131072 (w%262144)
theorem MU_eq (w) : MU w = (((w%262144) : ℕ) - 131072) / 4096 := by simp [MU, val]
theorem MU_bd (w) : |MU w| ≤ (32:ℝ) := val_bd (by norm_num)
noncomputable def RL (w : ℕ) : ℝ := val 16777216 41943040 (w%4294967296)
theorem RL_eq (w) : RL w = (((w%4294967296) : ℕ) - 41943040) / 16777216 := by simp [RL, val]
theorem RL_bd (w) : |RL w| ≤ (507/2:ℝ) := val_bd (by norm_num)
noncomputable def RH (w : ℕ) : ℝ := val 16777216 41943040 (w/4294967296%4294967296)
theorem RH_eq (w) : RH w = (((w/4294967296%4294967296) : ℕ) - 41943040) / 16777216 := by simp [RH, val]
theorem RH_bd (w) : |RH w| ≤ (507/2:ℝ) := val_bd (by norm_num)
noncomputable def KA (w : ℕ) : ℝ := val 524288 33554432 (w%67108864)
theorem KA_eq (w) : KA w = (((w%67108864) : ℕ) - 33554432) / 524288 := by simp [KA, val]
theorem KA_bd (w) : |KA w| ≤ (64:ℝ) := val_bd (by norm_num)
noncomputable def KB (w : ℕ) : ℝ := val 524288 33554432 (w/67108864%67108864)
theorem KB_eq (w) : KB w = (((w/67108864%67108864) : ℕ) - 33554432) / 524288 := by simp [KB, val]
theorem KB_bd (w) : |KB w| ≤ (64:ℝ) := val_bd (by norm_num)
noncomputable def RS (w : ℕ) : ℝ := val 268435456 1099511627776 (w%2199023255552)
theorem RS_eq (w) : RS w = (((w%2199023255552) : ℕ) - 1099511627776) / 268435456 := by simp [RS, val]
theorem RS_bd (w) : |RS w| ≤ (4096:ℝ) := val_bd (by norm_num)
noncomputable def UU (w : ℕ) : ℝ := val 4194304 0 (w/2199023255552%8388608)
theorem UU_eq (w) : UU w = (((w/2199023255552%8388608) : ℕ) - 0) / 4194304 := by simp [UU, val]
theorem UU_bd (w) : |UU w| ≤ (2:ℝ) := val_bd (by norm_num)
theorem UU_nn (w) : 0 ≤ UU w := by rw [UU_eq, sub_zero]; positivity
noncomputable def DD (w : ℕ) : ℝ := val 256 8388608 (w%16777216)
theorem DD_eq (w) : DD w = (((w%16777216) : ℕ) - 8388608) / 256 := by simp [DD, val]
theorem DD_bd (w) : |DD w| ≤ (32768:ℝ) := val_bd (by norm_num)
noncomputable def VB (w : ℕ) : ℝ := val 281474976710656 36028797018963968 (w%72057594037927936)
theorem VB_eq (w) : VB w = (((w%72057594037927936) : ℕ) - 36028797018963968) / 281474976710656 := by simp [VB, val]
theorem VB_bd (w) : |VB w| ≤ (128:ℝ) := val_bd (by norm_num)
noncomputable def TA (w : ℕ) : ℝ := val 67108864 0 (w%134217728)
theorem TA_eq (w) : TA w = (((w%134217728) : ℕ) - 0) / 67108864 := by simp [TA, val]
theorem TA_bd (w) : |TA w| ≤ (2:ℝ) := val_bd (by norm_num)
theorem TA_nn (w) : 0 ≤ TA w := by rw [TA_eq, sub_zero]; positivity
noncomputable def HX (w : ℕ) : ℝ := val 4194304 2097152 (w%4194304)
theorem HX_eq (w) : HX w = (((w%4194304) : ℕ) - 2097152) / 4194304 := by simp [HX, val]
theorem HX_bd (w) : |HX w| ≤ (1/2:ℝ) := val_bd (by norm_num)
noncomputable def pv (u v w : ℕ) (x : ℝ) : ℝ := ((P0 u) + (x * ((P1 v) + (x * ((P2 w) + (x * ((P3 w) - ((KK v) * x))))))))
noncomputable def ps (v w : ℕ) (x : ℝ) : ℝ := ((P1 v) + (x * (((2:ℝ) * (P2 w)) + (x * (((3:ℝ) * (P3 w)) - ((4:ℝ) * ((KK v) * x)))))))
noncomputable def pk (v w : ℕ) (x : ℝ) : ℝ := ((P2 w) + (x * (((3:ℝ) * (P3 w)) - ((6:ℝ) * ((KK v) * x)))))
noncomputable def pt (v w : ℕ) (x : ℝ) : ℝ := ((P3 w) - ((4:ℝ) * ((KK v) * x)))
noncomputable def S0 (w : ℕ) : ℝ := val 1048576 0 (w%1048576)
theorem S0_eq (w) : S0 w = (((w%1048576) : ℕ) - 0) / 1048576 := by simp [S0, val]
theorem S0_bd (w) : |S0 w| ≤ (1:ℝ) := val_bd (by norm_num)
theorem S0_nn (w) : 0 ≤ S0 w := by rw [S0_eq, sub_zero]; positivity
noncomputable def VW (w : ℕ) : ℝ := val 281474976710656 36028797018963968 (w%288230376151711744)
theorem VW_eq (w) : VW w = (((w%288230376151711744) : ℕ) - 36028797018963968) / 281474976710656 := by simp [VW, val]
theorem VW_bd (w) : |VW w| ≤ (896:ℝ) := val_bd (by norm_num)
noncomputable def XX (w : ℕ) : ℝ := val 32 128 (w%256)
theorem XX_eq (w) : XX w = (((w%256) : ℕ) - 128) / 32 := by simp [XX, val]
theorem XX_bd (w) : |XX w| ≤ (4:ℝ) := val_bd (by norm_num)
noncomputable def XP (w : ℕ) : ℝ := val 32768 32768 (w/256%65536)
theorem XP_eq (w) : XP w = (((w/256%65536) : ℕ) - 32768) / 32768 := by simp [XP, val]
theorem XP_bd (w) : |XP w| ≤ (1:ℝ) := val_bd (by norm_num)
noncomputable def XC (w : ℕ) : ℝ := val 1024 1024 (w/16777216%2048)
theorem XC_eq (w) : XC w = (((w/16777216%2048) : ℕ) - 1024) / 1024 := by simp [XC, val]
theorem XC_bd (w) : |XC w| ≤ (1:ℝ) := val_bd (by norm_num)
noncomputable def XK (w : ℕ) : ℝ := val 1024 3072 (w/34359738368%4096)
theorem XK_eq (w) : XK w = (((w/34359738368%4096) : ℕ) - 3072) / 1024 := by simp [XK, val]
theorem XK_bd (w) : |XK w| ≤ (3:ℝ) := val_bd (by norm_num)
noncomputable def XQ (w : ℕ) : ℝ := val 256 0 (w/140737488355328%256)
theorem XQ_eq (w) : XQ w = (((w/140737488355328%256) : ℕ) - 0) / 256 := by simp [XQ, val]
theorem XQ_bd (w) : |XQ w| ≤ (1:ℝ) := val_bd (by norm_num)
theorem XQ_nn (w) : 0 ≤ XQ w := by rw [XQ_eq, sub_zero]; positivity
noncomputable def XR (w : ℕ) : ℝ := val 512 0 (w/36028797018963968%32)
theorem XR_eq (w) : XR w = (((w/36028797018963968%32) : ℕ) - 0) / 512 := by simp [XR, val]
theorem XR_bd (w) : |XR w| ≤ (1/16:ℝ) := val_bd (by norm_num)
theorem XR_nn (w) : 0 ≤ XR w := by rw [XR_eq, sub_zero]; positivity
noncomputable def XI (w : ℕ) : ℝ := val 1 0 (w%32)
theorem XI_eq (w) : XI w = (((w%32) : ℕ) - 0) / 1 := by simp [XI, val]
theorem XI_bd (w) : |XI w| ≤ (32:ℝ) := val_bd (by norm_num)
theorem XI_nn (w) : 0 ≤ XI w := by rw [XI_eq, sub_zero]; positivity
theorem ch2_key (C S t n_32 n_35 : ℕ) (en_32 : n_32 = ((70378992543762 + (8*(C%18014398509481984)) - ((576544706918506503 + (((8*(S%70368744177664)) + ((1234737598912575 + ((3214939282005 + ((1264319906218770432 + (((C%18014398509481984)/4096)/1048576*602874711141 + ((C%18014398509481984)/4096)%1048576*602874711141/1048576) - 2097152*602874711141)/128) - (1607469645098 + ((105359991988289536 + ((S%70368744177664)/65536)*196248278 - 536870912*196248278)/536870912)*(t%8192) - … (the rest is mostly numbers)
theorem ch2_sp {C S t n_35 : ℕ} (hh : Numerics.ch2 C S t = n_35) :
  ∃ c' : ℝ, abs (c' - ((CH C) - ((DL t) * ((SH S) + ((DL t) * (((17134729863/31250000000:ℝ) * (CH C)) - ((DL t) * ((5711576621/31250000000:ℝ) * (SH S))))))))) ≤ 1/2251799813685248 ∧ Sat (15/8:ℝ) (CH n_35) c' := by
  open_def Numerics.ch2 at hh
  extract_lets -merge n_32 at hh
  --> n_32 : ℕ;  hh : min (0 + 2 * n_32 - 4398687033984) 18014398509481983 = n_35
  exact ch2_key C S t n_32 n_35 rfl hh.symm
set_option hygiene false in
macro "use_ch2" h:term : tactic => `(tactic| obtain ⟨c', ch2_c, ch2_O⟩ := ch2_sp $h)

theorem sh2_key (C S t n_19 n_31 n_34 : ℕ) (en_19 : n_19 = ((4398294441532 + (C%18014398509481984) - ((288246624523319939 + (t%8192)*((S%70368744177664) + ((210694237702848512 + (t%8192)*(25722651410432 + ((C%18014398509481984)/1073741824)*3066379 - 8388608*3066379) - 25722651410432*(t%8192))/33554432)) - 35190651266429*(t%8192))/131072))/8192)) (en_31 : n_31 = (((8*(S%70368744177664)) + ((2469677357938501 + ((1264629180945585765 + ((509156 + n_19)/524288*602874711141 + (509156 + … (the rest is mostly numbers)
theorem sh2_sp {C S t n_34 : ℕ} (hh : Numerics.sh2 C S t = n_34) :
  ∃ s' : ℝ, abs (s' - ((SH S) + ((DL t) * ((17134729863/15625000000:ℝ) * ((CH C) - ((DL t) * (((1/2:ℝ) * (SH S)) + ((DL t) * ((5711576621/31250000000:ℝ) * (CH C)))))))))) ≤ 1/8796093022208 ∧ Sat (15/8:ℝ) (SH n_34) s' := by
  open_def Numerics.sh2 at hh
  extract_lets -merge n_19 n_31 at hh
  --> n_19 n_31 : ℕ;  hh : min (0 + 2 * n_31 - 18842142928) 70368744177663 = n_34
  exact sh2_key C S t n_19 n_31 n_34 rfl rfl hh.symm
set_option hygiene false in
macro "use_sh2" h:term : tactic => `(tactic| obtain ⟨s', sh2_s, sh2_O⟩ := sh2_sp $h)

theorem curv_key (v w p n_25 n_26 : ℕ) (en_25 : n_25 = (2 + ((33554432 + ((17179869183 + (((((4096*(3*((w/68719476736%268435456) - 134217728 + (134217728 - (w/68719476736%268435456))))) + (3*((v/17592186044416%1048576)*(p%16777216))))/65536)*(p%16777216))/1024) - (w%17179869184)) - 8321499135))/1048576))) (en_26 : n_26 = n_25) :
  ∃ M' : ℝ, ((max (((1:ℝ) - ((2:ℝ) * (P2 w))) + ((RO p) * (((6:ℝ) * (abs (P3 w))) + ((12:ℝ) * ((KK v) * (RO p)))))) 0) + (1/8:ℝ)) ≤ M' ∧ MM n_26 = M' := by
  have h_1 … (the rest is mostly numbers)
theorem curv_sp {v w p n_26 : ℕ} (hh : Numerics.curv v w p = n_26) :
  ∃ M' : ℝ, ((max (((1:ℝ) - ((2:ℝ) * (P2 w))) + ((RO p) * (((6:ℝ) * (abs (P3 w))) + ((12:ℝ) * ((KK v) * (RO p)))))) 0) + (1/8:ℝ)) ≤ M' ∧ MM n_26 = M' := by
  open_def Numerics.curv at hh
  --> hh : (have n_25 := 2 + (33554432 + (17179869183 + (4096 * (3 * (w / 68719476736 % 268435456 - 134217728 + (134217728 - w / 68719476736 % 268435456))) + 3 * (v / 17592186044416 % 1048576 * (p % 16777216))) / 65536 * (p % 16777216) / 1024 - w % 17179869184 - 8321499135)) / 1048576; n_25) = n_26
  extract_lets -merge n_25 at hh
  --> n_25 : ℕ;  hh : n_25 = n_26
  exact curv_key v w p n_25 n_26 rfl hh.symm
set_option hygiene false in
macro "use_curv" h:term : tactic => `(tactic| obtain ⟨M', curv_M, curv_O⟩ := curv_sp $h)

theorem sig_key (t M n_11 n_14 : ℕ) (en_11 : n_11 = ((8192 + ((t%16777216)*(512 + (M%16777216))))/8192)) (en_14 : n_14 = (min (0 + (n_11 - 0) - 0) (1048575))) :
  ∃ z' : ℝ, abs (z' - (((RO t) * ((1:ℝ) + ((1/2:ℝ) * (MM M)))) + (1/1048576:ℝ))) ≤ 1/1048576 ∧ Sat (15/16:ℝ) (S0 n_14) (max z' 0) := by
  have h_1 : Rp (t%16777216) 16777216 0 16777215 0 (RO t) := Rp.var (by decide)
  have h_2 : Rp (M%16777216) 256 0 16777215 0 (MM M) := Rp.var (by decide)
  have h_3 : Rp (M%16777216) 512 0 16777215 0 ((1/2:ℝ) * (MM M)) := h_2.smul 1 (one_mul _).symm (by norm_num) (by decide)
  have h_4 : Rp (512 + (M%16777216)) 512 512 16777727 0 ((1/2:ℝ) * (MM M)) := h_3.addc (by decide)
  have h_5 : Rp (512 + (M%16777216)) 512 0 16777727 0 (((1/2:ℝ) * (MM M)) + (1:ℝ)) := h_4.shift (by norm_num [abs_le])
  have h_6 : Rp (512 + (M%16777216)) 512 0 16777727 0 ((1:ℝ) + ((1/2:ℝ) * (MM M))) := h_5.cast (by ring)
  have h_7 : Rp ((t%16777216)*(512 + (M%16777216))) 8589934592 0 281483533090305 0 ((RO t) * ((1:ℝ) + ((1/2:ℝ) * (MM M)))) := h_1.mul h_6 1 0 0 0 (Rp.t0 Rp.p1) (by decide)
  have h_8 : Rp (8192 + ((t%16777216)*(512 + (M%16777216)))) 8589934592 8192 281483533098497 0 ((RO t) * ((1:ℝ) + ((1/2:ℝ) * (MM M)))) := h_7.addc (by decide)
  have h_9 : Rp (8192 + ((t%16777216)*(512 + (M%16777216)))) 8589934592 0 281483533098497 0 (((RO t) * ((1:ℝ) + ((1/2:ℝ) * (MM M)))) + (1/1048576:ℝ)) := h_8.shift (by norm_num [abs_le])
  have h_10 : Rp ((8192 + ((t%16777216)*(512 + (M%16777216))))/8192) 1048576 0 34360782848 64 (((RO t) * ((1:ℝ) + ((1/2:ℝ) * (MM M)))) + (1/1048576:ℝ)) := h_9.shr (by decide)
  have qn_11 : ∃ z' : ℝ, Rp n_11 1048576 0 34360782848 0 z' ∧ abs (z' - (((RO t) * ((1:ℝ) + ((1/2:ℝ) * (MM M)))) + (1/1048576:ℝ))) ≤ 1/1048576 := (h_10.eq en_11).near (by norm_num) (by decide)
  obtain ⟨z', rn_11, sn_11⟩ := qn_11
  --> z' : ℝ;  rn_11 : Rp n_11 1048576 0 34360782848 0 z'
  --> sn_11 : |z' - (RO t * (1 + 1 / 2 * MM M) + 1 / 1048576)| ≤ 1 / 1048576
  have h_12 : Rp (n_11 - 0) 1048576 0 34360782848 0 (max z' 0) := rn_11.pos (by decide)
  have qz_13 : ∃ z : ℝ, Rp (min (0 + (n_11 - 0) - 0) (1048575)) 1048576 0 1048575 0 z ∧ Sat (15/16:ℝ) z (max z' 0) := by exact h_12.sat (by norm_num) (by decide)
  obtain ⟨z_13, rz_13, sz_13⟩ := qz_13
  --> z_13 : ℝ;  rz_13 : Rp (min (0 + (n_11 - 0) - 0) 1048575) 1048576 0 1048575 0 z_13
  --> sz_13 : Sat (15 / 16) z_13 (max z' 0)
  have on_14_0 : S0 n_14 = z_13 := rz_13.out1 en_14 (by decide)
  exact ⟨z', sn_11, (sz_13).of on_14_0⟩
theorem sig_sp {t M n_14 : ℕ} (hh : Numerics.sig t M = n_14) :
  ∃ z' : ℝ, abs (z' - (((RO t) * ((1:ℝ) + ((1/2:ℝ) * (MM M)))) + (1/1048576:ℝ))) ≤ 1/1048576 ∧ Sat (15/16:ℝ) (S0 n_14) (max z' 0) := by
  open_def Numerics.sig at hh
  --> hh : (have n_11 := (8192 + t % 16777216 * (512 + M % 16777216)) / 8192; min (0 + (n_11 - 0) - 0) 1048575) = n_14
  extract_lets -merge n_11 at hh
  --> n_11 : ℕ;  hh : min (0 + (n_11 - 0) - 0) 1048575 = n_14
  exact sig_key t M n_11 n_14 rfl hh.symm
set_option hygiene false in
macro "use_sig" h:term : tactic => `(tactic| obtain ⟨z', sig_z, sig_O⟩ := sig_sp $h)

theorem angL_key (c B  n_5 : ℕ) (en_5 : n_5 = (199229440 + ((c%134217728) + (B%4194304)))) :
  AN n_5 = ((CC c) + (LO B)) := by
  have h_1 : Rp (c%134217728) 16777216 0 134217727 0 (CC c) := Rp.var (by decide)
  have h_2 : Rp (B%4194304) 16777216 2097152 4194303 0 (LO B) := Rp.var (by decide)
  have h_3 : Rp ((c%134217728) + (B%4194304)) 16777216 2097152 138412030 0 ((CC c) + (LO B)) := h_1.add h_2 (by decide)
  have h_4 : Rp (199229440 + ((c%134217728) + (B%4194304))) 16777216 201326592 337641470 0 ((CC c) + (LO B)) := h_3.addc (by decide)
  have on_5_0 : AN n_5 = ((CC c) + (LO B)) := h_4.out1 en_5 (by decide)
  exact on_5_0
theorem angL_sp {c B n_5 : ℕ} (hh : Numerics.angL c B = n_5) :
  AN n_5 = ((CC c) + (LO B)) := by
  open_def Numerics.angL at hh
  --> hh : 199229440 + (c % 134217728 + B % 4194304) = n_5
  exact angL_key c B  n_5 hh.symm
set_option hygiene false in
macro "use_angL" h:term : tactic => `(tactic| obtain angL_O := angL_sp $h)

theorem angH_key (c B  n_6 : ℕ) (en_6 : n_6 = (65011714 + (138412030 - ((c%134217728) + (B/4194304%4194304))))) :
  AN n_6 = (-((CC c) + (HI B))) := by
  have h_1 : Rp (c%134217728) 16777216 0 134217727 0 (CC c) := Rp.var (by decide)
  have h_2 : Rp (B/4194304%4194304) 16777216 2097152 4194303 0 (HI B) := Rp.var (by decide)
  have h_3 : Rp ((c%134217728) + (B/4194304%4194304)) 16777216 2097152 138412030 0 ((CC c) + (HI B)) := h_1.add h_2 (by decide)
  have h_4 : Rp (138412030 - ((c%134217728) + (B/4194304%4194304))) 16777216 136314878 138412030 0 (-((CC c) + (HI B))) := h_3.neg (by decide)
  have h_5 : Rp (65011714 + (138412030 - ((c%134217728) + (B/4194304%4194304)))) 16777216 201326592 203423744 0 (-((CC c) + (HI B))) := h_4.addc (by decide)
  have on_6_0 : AN n_6 = (-((CC c) + (HI B))) := h_5.out1 en_6 (by decide)
  exact on_6_0
theorem angH_sp {c B n_6 : ℕ} (hh : Numerics.angH c B = n_6) :
  AN n_6 = (-((CC c) + (HI B))) := by
  open_def Numerics.angH at hh
  --> hh : 65011714 + (138412030 - (c % 134217728 + B / 4194304 % 4194304)) = n_6
  exact angH_key c B  n_6 hh.symm
set_option hygiene false in
macro "use_angH" h:term : tactic => `(tactic| obtain angH_O := angH_sp $h)

theorem gaps_key (v w e B p q f g n_17 n_23 n_37 n_54 n_60 n_74 n_79 : ℕ) (en_17 : n_17 = ((4398041268225 + (2048*(3*(w/68719476736%268435456))) - (2199021158400 + (v/17592186044416%1048576)*(B%4194304) - 2097152*(v/17592186044416%1048576)))/2048)) (en_23 : n_23 = ((w%17179869184) + ((6192444112633856 + n_17*(B%4194304) - (2097152*n_17 + 1476393472*(B%4194304)))/32768))) (en_37 : n_37 = ((2100221 + (((512*(f%32768)) + ((v%4398046511104)/262144)) + ((432345220225433600 + (B%4194304)*n_23 - … (the rest is mostly numbers)
theorem gaps_sp {v w e B p q f g n_79 : ℕ} (hh : Numerics.gaps v w e B p q f g = n_79) :
  ∃ l' : ℝ, l' ≤ ((((TL f) - ((3/4:ℝ) * (FR p))) + (ps v w (LO B))) - (SG e)) ∧ ∃ h' : ℝ, h' ≤ ((((TL g) - ((3/4:ℝ) * (FR q))) - (ps v w (HI B))) - (SG e)) ∧ G1 n_79 = (max l' 0) ∧ G2 n_79 = (max h' 0) := by
  open_def Numerics.gaps at hh
  delta ps
  --> ⊢ ∃ l' ≤ TL f - 3 / 4 * FR p + (P1 v + LO B * (2 * P2 w + LO B * (3 * P3 w - 4 * (KK v * LO B)))) - SG e, ∃ h' ≤ TL g - 3 / 4 * FR q - (P1 v + HI B * (2 * P2 w + HI B * (3 * P3 w - 4 * (KK v * HI B)))) - SG e, …
  extract_lets -merge n_17 n_23 n_37 n_54 n_60 n_74 at hh
  --> n_17 n_23 n_37 n_54 n_60 n_74 : ℕ
  --> hh : 256 * (n_37 - 3604573) + 4294967296 * (256 * (n_74 - 3604574)) = n_79
  exact gaps_key v w e B p q f g n_17 n_23 n_37 n_54 n_60 n_74 n_79 rfl rfl rfl rfl rfl rfl hh.symm
set_option hygiene false in
macro "use_gaps" h:term : tactic => `(tactic| obtain ⟨l', gaps_l, h', gaps_h, gaps_O1, gaps_O2⟩ := gaps_sp $h)

theorem box0_key (c  n_6 : ℕ) (en_6 : n_6 = (1 + (2097151 - (c/134217728%2097152))) + 4194304*(2097152 + (c/134217728%2097152))) :
  LO n_6 = (-(RR c)) ∧ HI n_6 = (RR c) := by
  have h_1 : Rp (c/134217728%2097152) 16777216 0 2097151 0 (RR c) := Rp.var (by decide)
  have h_2 : Rp (c/134217728%2097152) 16777216 0 2097151 0 (RR c) := Rp.var (by decide)
  have h_3 : Rp (2097151 - (c/134217728%2097152)) 16777216 2097151 2097151 0 (-(RR c)) := h_1.neg (by decide)
  have h_4 : Rp (1 + (2097151 - (c/134217728%2097152))) 16777216 2097152 2097152 0 (-(RR c)) := h_3.addc (by decide)
  have h_5 : Rp (2097152 + (c/134217728%2097152)) 16777216 2097152 4194303 0 (RR c) := h_2.addc (by decide)
  have on_6_0 : LO n_6 = (-(RR c)) := h_4.out2 en_6 (by decide)
  have on_6_1 : HI n_6 = (RR c) := h_5.out3 h_4 en_6 (by decide)
  exact ⟨on_6_0, on_6_1⟩
theorem box0_sp {c n_6 : ℕ} (hh : Numerics.box0 c = n_6) :
  LO n_6 = (-(RR c)) ∧ HI n_6 = (RR c) := by
  open_def Numerics.box0 at hh
  --> hh : 1 + (2097151 - c / 134217728 % 2097152) + 4194304 * (2097152 + c / 134217728 % 2097152) = n_6
  exact box0_key c  n_6 hh.symm
set_option hygiene false in
macro "use_box0" h:term : tactic => `(tactic| obtain ⟨box0_O1, box0_O2⟩ := box0_sp $h)

theorem angK_key (c B  n_6 : ℕ) (en_6 : n_6 = (199245824 + ((c%134217728) + (B%4194304)))) :
  AN n_6 = (((CC c) + (LO B)) + (1/1024:ℝ)) := by
  have h_1 : Rp (c%134217728) 16777216 0 134217727 0 (CC c) := Rp.var (by decide)
  have h_2 : Rp (B%4194304) 16777216 2097152 4194303 0 (LO B) := Rp.var (by decide)
  have h_3 : Rp ((c%134217728) + (B%4194304)) 16777216 2097152 138412030 0 ((CC c) + (LO B)) := h_1.add h_2 (by decide)
  have h_4 : Rp ((c%134217728) + (B%4194304)) 16777216 2080768 138412030 0 (((CC c) + (LO B)) + (1/1024:ℝ)) := h_3.shift (by norm_num [abs_le])
  have h_5 : Rp (199245824 + ((c%134217728) + (B%4194304))) 16777216 201326592 337657854 0 (((CC c) + (LO B)) + (1/1024:ℝ)) := h_4.addc (by decide)
  have on_6_0 : AN n_6 = (((CC c) + (LO B)) + (1/1024:ℝ)) := h_5.out1 en_6 (by decide)
  exact on_6_0
theorem angK_sp {c B n_6 : ℕ} (hh : Numerics.angK c B = n_6) :
  AN n_6 = (((CC c) + (LO B)) + (1/1024:ℝ)) := by
  open_def Numerics.angK at hh
  --> hh : 199245824 + (c % 134217728 + B % 4194304) = n_6
  exact angK_key c B  n_6 hh.symm
set_option hygiene false in
macro "use_angK" h:term : tactic => `(tactic| obtain angK_O := angK_sp $h)

theorem rho_key (B  n_7 : ℕ) (en_7 : n_7 = (16384 + (((B%4194304) - 2097152 + (2097152 - (B%4194304))) + (B/4194304%4194304)))) :
  RO n_7 = (((abs (LO B)) + (BR B)) + (1/1024:ℝ)) := by
  have h_1 : Rp (B%4194304) 16777216 2097152 4194303 0 (LO B) := Rp.var (by decide)
  have h_2 : Rp (B/4194304%4194304) 16777216 0 4194303 0 (BR B) := Rp.var (by decide)
  have h_3 : Rp ((B%4194304) - 2097152 + (2097152 - (B%4194304))) 16777216 0 2097152 0 (abs (LO B)) := h_1.abs (by decide)
  have h_4 : Rp (((B%4194304) - 2097152 + (2097152 - (B%4194304))) + (B/4194304%4194304)) 16777216 0 6291455 0 ((abs (LO B)) + (BR B)) := h_3.add h_2 (by decide)
  have h_5 : Rp (16384 + (((B%4194304) - 2097152 + (2097152 - (B%4194304))) + (B/4194304%4194304))) 16777216 16384 6307839 0 ((abs (LO B)) + (BR B)) := h_4.addc (by decide)
  have h_6 : Rp (16384 + (((B%4194304) - 2097152 + (2097152 - (B%4194304))) + (B/4194304%4194304))) 16777216 0 6307839 0 (((abs (LO B)) + (BR B)) + (1/1024:ℝ)) := h_5.shift (by norm_num [abs_le])
  have on_7_0 : RO n_7 = (((abs (LO B)) + (BR B)) + (1/1024:ℝ)) := h_6.out1 en_7 (by decide)
  exact on_7_0
theorem rho_sp {B n_7 : ℕ} (hh : Numerics.rho B = n_7) :
  RO n_7 = (((abs (LO B)) + (BR B)) + (1/1024:ℝ)) := by
  open_def Numerics.rho at hh
  --> hh : 16384 + (B % 4194304 - 2097152 + (2097152 - B % 4194304) + B / 4194304 % 4194304) = n_7
  exact rho_key B  n_7 hh.symm
set_option hygiene false in
macro "use_rho" h:term : tactic => `(tactic| obtain rho_O := rho_sp $h)

theorem keyL_key (u v w B p f g n_6 n_16 n_22 n_28 n_35 n_41 n_47 n_50 : ℕ) (en_6 : n_6 = (32767 + (B%4194304) - (p%32768))) (en_16 : n_16 = ((4432399925250 + (8192*(w/68719476736%268435456)) - (2216199962625 + (v/17592186044416%1048576)*n_6 - 2113535*(v/17592186044416%1048576)))/64)) (en_22 : n_22 = ((w%17179869184) + ((218996015506752000 + n_16*n_6 - (2113535*n_16 + 51807993600*n_6))/2097152))) (en_28 : n_28 = (((v%4398046511104) + ((257017072268166660 + n_6*n_22 - (60802653438*n_6 + … (the rest is mostly numbers)
theorem keyL_sp {u v w B p f g n_50 : ℕ} (hh : Numerics.keyL u v w B p f g = n_50) :
  ∃ x' : ℝ, x' = (((LO B) + (1/1024:ℝ)) - (FR p)) ∧ ∃ z' : ℝ, z' ≤ (pv u v w x') ∧ ∃ a' : ℝ, a' ≤ ((z' + (CU f)) - (16:ℝ)) ∧ ∃ b' : ℝ, b' ≤ ((z' + (CU g)) - (16:ℝ)) ∧ KA n_50 = a' ∧ KB n_50 = b' := by
  open_def Numerics.keyL at hh
  delta pv
  --> ⊢ ∃ x', x' = LO B + 1 / 1024 - FR p ∧ ∃ z' ≤ P0 u + x' * (P1 v + x' * (P2 w + x' * (P3 w - KK v * x'))), …
  extract_lets -merge n_6 n_16 n_22 n_28 n_35 n_41 n_47 at hh
  --> n_6 n_16 n_22 n_28 n_35 n_41 n_47 : ℕ;  hh : 7182088 + n_41 + 67108864 * (7182088 + n_47) = n_50
  exact keyL_key u v w B p f g n_6 n_16 n_22 n_28 n_35 n_41 n_47 n_50 rfl rfl rfl rfl rfl rfl rfl hh.symm
set_option hygiene false in
macro "use_keyL" h:term : tactic => `(tactic| obtain ⟨x', keyL_x, z', keyL_z, a', keyL_a, b', keyL_b, keyL_O1, keyL_O2⟩ := keyL_sp $h)

theorem keyU_key (u v w B p f g e M n_6 n_14 n_27 n_33 n_39 n_59 n_65 n_71 n_74 : ℕ) (en_6 : n_6 = (32767 + (B%4194304) - (p%32768))) (en_14 : n_14 = ((B/4194304%4194304) + ((32767 - (p%32768)) - 16383 + (16383 - (32767 - (p%32768)))))) (en_27 : n_27 = ((4432399925250 + (8192*(w/68719476736%268435456)) - (2216199962625 + (v/17592186044416%1048576)*n_6 - 2113535*(v/17592186044416%1048576)))/32)) (en_33 : n_33 = ((w%17179869184) + ((437992031013504000 + n_27*n_6 - (2113535*n_27 + … (the rest is mostly numbers)
theorem keyU_sp {u v w B p f g e M n_74 : ℕ} (hh : Numerics.keyU u v w B p f g e M = n_74) :
  ∃ x' : ℝ, x' = (((LO B) + (1/1024:ℝ)) - (FR p)) ∧ ∃ d' : ℝ, d' = ((BR B) + (abs ((1/1024:ℝ) - (FR p)))) ∧ ∃ z' : ℝ, (((pv u v w x') + (EP e)) + (min (d' * ((SG B) + ((1/2:ℝ) * (d' * (MM M))))) (8:ℝ))) ≤ z' ∧ ∃ a' : ℝ, ((z' + (CU f)) - (16:ℝ)) ≤ a' ∧ ∃ b' : ℝ, ((z' + (CU g)) - (16:ℝ)) ≤ b' ∧ KA n_74 = a' ∧ KB n_74 = b' := by
  open_def Numerics.keyU at hh
  delta pv
  --> ⊢ ∃ x', x' = LO B + 1 / 1024 - FR p ∧ ∃ d', d' = BR B + |1 / 1024 - FR p| ∧ ∃ z', P0 u + x' * (P1 v + x' * (P2 w + x' * (P3 w - KK v * x'))) + EP e + … ≤ z' ∧ …
  extract_lets -merge n_6 n_14 n_27 n_33 n_39 n_59 n_65 n_71 at hh
  --> n_6 n_14 n_27 n_33 n_39 n_59 n_65 n_71 : ℕ;  hh : 7182091 + n_65 + 67108864 * (7182091 + n_71) = n_74
  exact keyU_key u v w B p f g e M n_6 n_14 n_27 n_33 n_39 n_59 n_65 n_71 n_74 rfl rfl rfl rfl rfl rfl rfl rfl hh.symm
set_option hygiene false in
macro "use_keyU" h:term : tactic => `(tactic| obtain ⟨x', keyU_x, d', keyU_d, z', keyU_z, a', keyU_a, b', keyU_b, keyU_O1, keyU_O2⟩ := keyU_sp $h)

theorem ex1_key (v w B n_13 n_19 n_25 n_56 n_59 : ℕ) (en_13 : n_13 = ((4398041268225 + (2048*(3*(w/68719476736%268435456))) - (2199021158400 + (v/17592186044416%1048576)*(B%4194304) - 2097152*(v/17592186044416%1048576)))/16)) (en_19 : n_19 = ((w%17179869184) + ((792632846417133568 + n_13*(B%4194304) - (2097152*n_13 + 188978364416*(B%4194304)))/4194304))) (en_25 : n_25 = (((v%4398046511104) + ((432345220225433600 + (B%4194304)*n_19 - (103079149376*(B%4194304) + 2097152*n_19))/8192))/32768)) … (the rest is mostly numbers)
theorem ex1_sp {v w B n_59 : ℕ} (hh : Numerics.ex1 v w B = n_59) :
  ∃ s' : ℝ, abs (s' - (ps v w (LO B))) ≤ 2/16777216 ∧ ∃ e' : ℝ, (((SG B) + ((BR B) * ((BR B) * (((3:ℝ) * (abs (pt v w (LO B)))) + ((4:ℝ) * ((KK v) * (BR B))))))) + (1/4194304:ℝ)) ≤ e' ∧ S1 n_59 = s' ∧ E1 n_59 = (max e' 0) := by
  open_def Numerics.ex1 at hh
  delta ps pt
  --> ⊢ ∃ s', |s' - (P1 v + LO B * (2 * P2 w + LO B * (3 * P3 w - 4 * (KK v * LO B))))| ≤ 2 / 16777216 ∧ ∃ e', SG B + BR B * (BR B * (3 * |P3 w - 4 * (KK v * LO B)| + 4 * (KK v * BR B))) + 1 / 4194304 ≤ e' ∧ S1 n_59 = s' ∧ E1 n_59 = max e' 0
  extract_lets -merge n_13 n_19 n_25 n_56 at hh
  --> n_13 n_19 n_25 n_56 : ℕ;  hh : 201327361 + n_25 + 2147483648 * (n_56 - 0) = n_59
  exact ex1_key v w B n_13 n_19 n_25 n_56 n_59 rfl rfl rfl rfl hh.symm
set_option hygiene false in
macro "use_ex1" h:term : tactic => `(tactic| obtain ⟨s', ex1_s, e', ex1_e, ex1_O1, ex1_O2⟩ := ex1_sp $h)

theorem ex2_key (v w B n_12 n_21 n_55 n_58 : ℕ) (en_12 : n_12 = ((13194123804675 + (4096*(3*(w/68719476736%268435456))) - (3*(2199021158400 + (v/17592186044416%1048576)*(B%4194304) - 2097152*(v/17592186044416%1048576))))/65536)) (en_21 : n_21 = (((w%17179869184) + ((527765075918848 + n_12*(B%4194304) - (2097152*n_12 + 125828976*(B%4194304)))/1024))/65536)) (en_55 : n_55 = ((31002581 + n_21 - ((((((2*(3*((4398041268225 + (2048*(w/68719476736%268435456)) - (2199021158400 + … (the rest is mostly numbers)
theorem ex2_sp {v w B n_58 : ℕ} (hh : Numerics.ex2 v w B = n_58) :
  ∃ k' : ℝ, abs (k' - ((2:ℝ) * (pk v w (LO B)))) ≤ 2/4096 ∧ ∃ z' : ℝ, z' ≤ (((k' - ((BR B) * (((6:ℝ) * (abs (pt v w (LO B)))) + ((12:ℝ) * ((KK v) * (BR B)))))) - ((SG B) * ((17:ℝ) + ((1/4:ℝ) * (KK v))))) - (1/128:ℝ)) ∧ K1 n_58 = k' ∧ K0 n_58 = z' := by
  open_def Numerics.ex2 at hh
  delta pk pt
  --> ⊢ ∃ k', |k' - 2 * (P2 w + LO B * (3 * P3 w - 6 * (KK v * LO B)))| ≤ 2 / 4096 ∧ ∃ z' ≤ k' - BR B * (6 * |P3 w - 4 * (KK v * LO B)| + 12 * (KK v * BR B)) - SG B * (17 + 1 / 4 * KK v) - 1 / 128, K1 n_58 = k' ∧ K0 n_58 = z'
  extract_lets -merge n_12 n_21 n_55 at hh
  --> n_12 n_21 n_55 : ℕ;  hh : 4325380 + n_21 + 4294967296 * (6196991 + n_55) = n_58
  exact ex2_key v w B n_12 n_21 n_55 n_58 rfl rfl rfl hh.symm
set_option hygiene false in
macro "use_ex2" h:term : tactic => `(tactic| obtain ⟨k', ex2_k, z', ex2_z, ex2_O1, ex2_O2⟩ := ex2_sp $h)

theorem slr2_key (B G H n_12 n_17 n_22 n_33 : ℕ) (en_12 : n_12 = (1 + (((16384*(G/2147483648%8589934592)) + ((4 + ((H%16777216) - 8388608 + (8388608 - (H%16777216))))*(B/4194304%4194304)))/4194304))) (en_17 : n_17 = (((1024*n_12) + (G%2147483648))/4096)) (en_22 : n_22 = ((2147483647 + (1024*n_12) - (G%2147483648))/4096)) (en_33 : n_33 = (4096*(min ((n_17 - 253951)) (16384))) + 4294967296*(4096*(min ((n_22 - 253950)) (16384)))) :
  ∃ d' : ℝ, ((E1 G) + (((abs (K1 H)) + (1/1024:ℝ)) * (BR B))) ≤ d' ∧ ∃ l' : ℝ, (d' + (S1 G)) ≤ l' ∧ ∃ h' : ℝ, (d' - (S1 G)) ≤ h' ∧ G1 n_33 = (min (max (l' + (2:ℝ)) 0) (4:ℝ)) ∧ G2 n_33 = (min (max (h' + (2:ℝ)) 0) (4:ℝ)) := by
  have h_1 : Rp (G/2147483648%8589934592) 4194304 0 8589934591 0 (E1 G) := Rp.var (by decide)
  have h_2 : Rp (H%16777216) 4096 8388608 16777215 0 (K1 H) := Rp.var (by decide)
  have h_3 : Rp (B/4194304%4194304) 16777216 0 4194303 0 (BR B) := Rp.var (by decide)
  have h_4 : Rp ((H%16777216) - 8388608 + (8388608 - (H%16777216))) 4096 0 8388608 0 (abs (K1 H)) := h_2.abs (by decide)
  have h_5 : Rp (4 + ((H%16777216) - 8388608 + (8388608 - (H%16777216)))) 4096 4 8388612 0 (abs (K1 H)) := h_4.addc (by decide)
  have h_6 : Rp (4 + ((H%16777216) - 8388608 + (8388608 - (H%16777216)))) 4096 0 8388612 0 ((abs (K1 H)) + (1/1024:ℝ)) := h_5.shift (by norm_num [abs_le])
  have h_7 : Rp ((4 + ((H%16777216) - 8388608 + (8388608 - (H%16777216))))*(B/4194304%4194304)) 68719476736 0 35184380477436 0 (((abs (K1 H)) + (1/1024:ℝ)) * (BR B)) := h_6.mul h_3 1 0 0 0 (Rp.t0 Rp.p1) (by decide)
  have h_8 : Rp (16384*(G/2147483648%8589934592)) 68719476736 0 140737488338944 0 (E1 G) := h_1.shl (by decide)
  have h_9 : Rp ((16384*(G/2147483648%8589934592)) + ((4 + ((H%16777216) - 8388608 + (8388608 - (H%16777216))))*(B/4194304%4194304))) 68719476736 0 175921868816380 0 ((E1 G) + (((abs (K1 H)) + (1/1024:ℝ)) * (BR B))) := h_8.add h_7 (by decide)
  have h_10 : Rp (((16384*(G/2147483648%8589934592)) + ((4 + ((H%16777216) - 8388608 + (8388608 - (H%16777216))))*(B/4194304%4194304)))/4194304) 16384 0 41943041 64 ((E1 G) + (((abs (K1 H)) + (1/1024:ℝ)) * (BR B))) := h_9.shr (by decide)
  have h_11 : Rp (1 + (((16384*(G/2147483648%8589934592)) + ((4 + ((H%16777216) - 8388608 + (8388608 - (H%16777216))))*(B/4194304%4194304)))/4194304)) 16384 1 41943042 64 ((E1 G) + (((abs (K1 H)) + (1/1024:ℝ)) * (BR B))) := h_10.addc (by decide)
  have qn_12 : ∃ d' : ℝ, Rp n_12 16384 0 41943042 0 d' ∧ ((E1 G) + (((abs (K1 H)) + (1/1024:ℝ)) * (BR B))) ≤ d' := (h_11.eq en_12).up (by decide)
  obtain ⟨d', rn_12, sn_12⟩ := qn_12
  --> d' : ℝ;  rn_12 : Rp n_12 16384 0 41943042 0 d';  sn_12 : E1 G + (|K1 H| + 1 / 1024) * BR B ≤ d'
  have h_13 : Rp (G%2147483648) 16777216 1073741824 2147483647 0 (S1 G) := Rp.var (by decide)
  have h_14 : Rp (1024*n_12) 16777216 0 42949675008 0 d' := rn_12.shl (by decide)
  have h_15 : Rp ((1024*n_12) + (G%2147483648)) 16777216 1073741824 45097158655 0 (d' + (S1 G)) := h_14.add h_13 (by decide)
  have h_16 : Rp (((1024*n_12) + (G%2147483648))/4096) 4096 262144 11010048 64 (d' + (S1 G)) := h_15.shr (by decide)
  have qn_17 : ∃ l' : ℝ, Rp n_17 4096 262143 11010048 0 l' ∧ (d' + (S1 G)) ≤ l' := (h_16.eq en_17).up (by decide)
  obtain ⟨l', rn_17, sn_17⟩ := qn_17
  --> l' : ℝ;  rn_17 : Rp n_17 4096 262143 11010048 0 l';  sn_17 : d' + S1 G ≤ l'
  have h_18 : Rp (G%2147483648) 16777216 1073741824 2147483647 0 (S1 G) := Rp.var (by decide)
  have h_19 : Rp (1024*n_12) 16777216 0 42949675008 0 d' := rn_12.shl (by decide)
  have h_20 : Rp (2147483647 + (1024*n_12) - (G%2147483648)) 16777216 1073741823 45097158655 0 (d' - (S1 G)) := h_19.sub h_18 (by decide)
  have h_21 : Rp ((2147483647 + (1024*n_12) - (G%2147483648))/4096) 4096 262143 11010048 64 (d' - (S1 G)) := h_20.shr (by decide)
  have qn_22 : ∃ h' : ℝ, Rp n_22 4096 262142 11010048 0 h' ∧ (d' - (S1 G)) ≤ h' := (h_21.eq en_22).up (by decide)
  obtain ⟨h', rn_22, sn_22⟩ := qn_22
  --> h' : ℝ;  rn_22 : Rp n_22 4096 262142 11010048 0 h';  sn_22 : d' - S1 G ≤ h'
  have h_23 : Rp n_17 4096 253951 11010048 0 (l' + (2:ℝ)) := rn_17.shift (by norm_num [abs_le])
  have h_24 : Rp (n_17 - 253951) 4096 0 10756097 0 (max (l' + (2:ℝ)) 0) := h_23.pos (by decide)
  have h_25 : Rp 16384 4096 0 16384 0 (4:ℝ) := Rp.const (by norm_num [abs_le])
  have h_26 : Rp (min ((n_17 - 253951)) (16384)) 4096 0 16384 0 (min (max (l' + (2:ℝ)) 0) (4:ℝ)) := h_24.min h_25 (by decide)
  have h_27 : Rp (4096*(min ((n_17 - 253951)) (16384))) 16777216 0 67108864 0 (min (max (l' + (2:ℝ)) 0) (4:ℝ)) := h_26.shl (by decide)
  have h_28 : Rp n_22 4096 253950 11010048 0 (h' + (2:ℝ)) := rn_22.shift (by norm_num [abs_le])
  have h_29 : Rp (n_22 - 253950) 4096 0 10756098 0 (max (h' + (2:ℝ)) 0) := h_28.pos (by decide)
  have h_30 : Rp 16384 4096 0 16384 0 (4:ℝ) := Rp.const (by norm_num [abs_le])
  have h_31 : Rp (min ((n_22 - 253950)) (16384)) 4096 0 16384 0 (min (max (h' + (2:ℝ)) 0) (4:ℝ)) := h_29.min h_30 (by decide)
  have h_32 : Rp (4096*(min ((n_22 - 253950)) (16384))) 16777216 0 67108864 0 (min (max (h' + (2:ℝ)) 0) (4:ℝ)) := h_31.shl (by decide)
  have on_33_0 : G1 n_33 = (min (max (l' + (2:ℝ)) 0) (4:ℝ)) := h_27.out2 en_33 (by decide)
  have on_33_1 : G2 n_33 = (min (max (h' + (2:ℝ)) 0) (4:ℝ)) := h_32.out3 h_27 en_33 (by decide)
  exact ⟨d', sn_12, l', sn_17, h', sn_22, on_33_0, on_33_1⟩
theorem slr2_sp {B G H n_33 : ℕ} (hh : Numerics.slr2 B G H = n_33) :
  ∃ d' : ℝ, ((E1 G) + (((abs (K1 H)) + (1/1024:ℝ)) * (BR B))) ≤ d' ∧ ∃ l' : ℝ, (d' + (S1 G)) ≤ l' ∧ ∃ h' : ℝ, (d' - (S1 G)) ≤ h' ∧ G1 n_33 = (min (max (l' + (2:ℝ)) 0) (4:ℝ)) ∧ G2 n_33 = (min (max (h' + (2:ℝ)) 0) (4:ℝ)) := by
  open_def Numerics.slr2 at hh
  --> hh : (have n_12 := 1 + (16384 * (G / 2147483648 % 8589934592) + (4 + (H % 16777216 - 8388608 + (8388608 - H % 16777216))) * (B / 4194304 % 4194304)) / 4194304; have n_17 := (1024 * n_12 + G % 2147483648) / 4096; have n_22 := (2147483647 + 1024 * n_12 - G % 2147483648) / 4096; 4096 * min (n_17 - 253951) 16384 + 4294967296 * (4096 * min (n_22 - 253950) 16384)) = n_33
  extract_lets -merge n_12 n_17 n_22 at hh
  --> n_12 n_17 n_22 : ℕ
  --> hh : 4096 * min (n_17 - 253951) 16384 + 4294967296 * (4096 * min (n_22 - 253950) 16384) = n_33
  exact slr2_key B G H n_12 n_17 n_22 n_33 rfl rfl rfl hh.symm
set_option hygiene false in
macro "use_slr2" h:term : tactic => `(tactic| obtain ⟨d', slr2_d, l', slr2_l, h', slr2_h, slr2_O1, slr2_O2⟩ := slr2_sp $h)

theorem bet0_key (f g n_8 n_15 n_25 : ℕ) (en_8 : n_8 = ((134217727 + (f%134217728) - (g%134217728))/2)) (en_15 : n_15 = (min ((n_8 - 33554432)) (67108864))) (en_25 : n_25 = (8388608 + n_15) + 4294967296*((max ((134217727 + n_15 - (f%134217728))) ((201326591 - ((g%134217728) + n_15)))) - 125829119)) :
  ∃ b' : ℝ, b' ≤ ((1/2:ℝ) * ((YY f) - (YY g))) ∧ ∃ y' : ℝ, y' = ((min (max (b' + (2:ℝ)) 0) (4:ℝ)) - (2:ℝ)) ∧ YY n_25 = y' ∧ HB n_25 = (max (max (y' - (YY f)) ((-(YY g)) - y')) 0) := by
  have h_1 : Rp (f%134217728) 16777216 41943040 134217727 0 (YY f) := Rp.var (by decide)
  have h_2 : Rp (g%134217728) 16777216 41943040 134217727 0 (YY g) := Rp.var (by decide)
  have h_3 : Rp (f%134217728) 33554432 41943040 134217727 0 ((1/2:ℝ) * (YY f)) := h_1.smul 1 (one_mul _).symm (by norm_num) (by decide)
  have h_4 : Rp (g%134217728) 33554432 41943040 134217727 0 ((1/2:ℝ) * (YY g)) := h_2.smul 1 (one_mul _).symm (by norm_num) (by decide)
  have h_5 : Rp (134217727 + (f%134217728) - (g%134217728)) 33554432 134217727 268435454 0 (((1/2:ℝ) * (YY f)) - ((1/2:ℝ) * (YY g))) := h_3.sub h_4 (by decide)
  have h_6 : Rp (134217727 + (f%134217728) - (g%134217728)) 33554432 134217727 268435454 0 ((1/2:ℝ) * ((YY f) - (YY g))) := h_5.cast (by ring)
  have h_7 : Rp ((134217727 + (f%134217728) - (g%134217728))/2) 16777216 67108863 134217727 32 ((1/2:ℝ) * ((YY f) - (YY g))) := h_6.shr (by decide)
  have qn_8 : ∃ b' : ℝ, Rp n_8 16777216 67108864 134217727 0 b' ∧ b' ≤ ((1/2:ℝ) * ((YY f) - (YY g))) := (h_7.eq en_8).dn (by decide)
  obtain ⟨b', rn_8, sn_8⟩ := qn_8
  --> b' : ℝ;  rn_8 : Rp n_8 16777216 67108864 134217727 0 b';  sn_8 : b' ≤ 1 / 2 * (YY f - YY g)
  have h_9 : Rp n_8 16777216 33554432 134217727 0 (b' + (2:ℝ)) := rn_8.shift (by norm_num [abs_le])
  have h_10 : Rp (n_8 - 33554432) 16777216 0 100663295 0 (max (b' + (2:ℝ)) 0) := h_9.pos (by decide)
  have h_11 : Rp 67108864 16777216 0 67108864 0 (4:ℝ) := Rp.const (by norm_num [abs_le])
  have h_12 : Rp (min ((n_8 - 33554432)) (67108864)) 16777216 0 67108864 0 (min (max (b' + (2:ℝ)) 0) (4:ℝ)) := h_10.min h_11 (by decide)
  have h_13 : Rp (min ((n_8 - 33554432)) (67108864)) 16777216 33554432 67108864 0 ((min (max (b' + (2:ℝ)) 0) (4:ℝ)) + (-2:ℝ)) := h_12.shift (by norm_num [abs_le])
  have h_14 : Rp (min ((n_8 - 33554432)) (67108864)) 16777216 33554432 67108864 0 ((min (max (b' + (2:ℝ)) 0) (4:ℝ)) - (2:ℝ)) := h_13.cast (by ring)
  have qn_15 : ∃ y' : ℝ, Rp n_15 16777216 33554432 67108864 0 y' ∧ y' = ((min (max (b' + (2:ℝ)) 0) (4:ℝ)) - (2:ℝ)) := (h_14.eq en_15).ex (by decide)
  obtain ⟨y', rn_15, sn_15⟩ := qn_15
  --> y' : ℝ;  rn_15 : Rp n_15 16777216 33554432 67108864 0 y';  sn_15 : y' = min (max (b' + 2) 0) 4 - 2
  have h_16 : Rp (f%134217728) 16777216 41943040 134217727 0 (YY f) := Rp.var (by decide)
  have h_17 : Rp (g%134217728) 16777216 41943040 134217727 0 (YY g) := Rp.var (by decide)
  have h_18 : Rp (8388608 + n_15) 16777216 41943040 75497472 0 y' := rn_15.addc (by decide)
  have h_19 : Rp (134217727 + n_15 - (f%134217728)) 16777216 125829119 201326591 0 (y' - (YY f)) := rn_15.sub h_16 (by decide)
  have h_20 : Rp ((g%134217728) + n_15) 16777216 75497472 201326591 0 ((YY g) + y') := h_17.add rn_15 (by decide)
  have h_21 : Rp (201326591 - ((g%134217728) + n_15)) 16777216 125829119 201326591 0 (-((YY g) + y')) := h_20.neg (by decide)
  have h_22 : Rp (201326591 - ((g%134217728) + n_15)) 16777216 125829119 201326591 0 ((-(YY g)) - y') := h_21.cast (by ring)
  have h_23 : Rp (max ((134217727 + n_15 - (f%134217728))) ((201326591 - ((g%134217728) + n_15)))) 16777216 125829119 201326591 0 (max (y' - (YY f)) ((-(YY g)) - y')) := h_19.max h_22 (by decide)
  have h_24 : Rp ((max ((134217727 + n_15 - (f%134217728))) ((201326591 - ((g%134217728) + n_15)))) - 125829119) 16777216 0 75497472 0 (max (max (y' - (YY f)) ((-(YY g)) - y')) 0) := h_23.pos (by decide)
  have on_25_0 : YY n_25 = y' := h_18.out2 en_25 (by decide)
  have on_25_1 : HB n_25 = (max (max (y' - (YY f)) ((-(YY g)) - y')) 0) := h_24.out3 h_18 en_25 (by decide)
  exact ⟨b', sn_8, y', sn_15, on_25_0, on_25_1⟩
theorem bet0_sp {f g n_25 : ℕ} (hh : Numerics.bet0 f g = n_25) :
  ∃ b' : ℝ, b' ≤ ((1/2:ℝ) * ((YY f) - (YY g))) ∧ ∃ y' : ℝ, y' = ((min (max (b' + (2:ℝ)) 0) (4:ℝ)) - (2:ℝ)) ∧ YY n_25 = y' ∧ HB n_25 = (max (max (y' - (YY f)) ((-(YY g)) - y')) 0) := by
  open_def Numerics.bet0 at hh
  --> hh : (have n_8 := (134217727 + f % 134217728 - g % 134217728) / 2; have n_15 := min (n_8 - 33554432) 67108864; 8388608 + n_15 + 4294967296 * (max (134217727 + n_15 - f % 134217728) (201326591 - (g % 134217728 + n_15)) - 125829119)) = n_25
  extract_lets -merge n_8 n_15 at hh
  --> n_8 n_15 : ℕ
  --> hh : 8388608 + n_15 + 4294967296 * (max (134217727 + n_15 - f % 134217728) (201326591 - (g % 134217728 + n_15)) - 125829119) = n_25
  exact bet0_key f g n_8 n_15 n_25 rfl rfl hh.symm
set_option hygiene false in
macro "use_bet0" h:term : tactic => `(tactic| obtain ⟨b', bet0_b, y', bet0_y, bet0_O1, bet0_O2⟩ := bet0_sp $h)

theorem bet1_key (f g n_8 n_15 n_28 : ℕ) (en_8 : n_8 = ((134217727 + (f%134217728) - (g%134217728))/2)) (en_15 : n_15 = (min ((n_8 - 33554432)) (67108864))) (en_28 : n_28 = (41943040 + (83886080 - n_15)) + 4294967296*((max ((134217727 + n_15 - (f%134217728))) ((201326591 - ((g%134217728) + n_15)))) - 125829119)) :
  ∃ b' : ℝ, b' ≤ ((1/2:ℝ) * ((YY f) - (YY g))) ∧ ∃ y' : ℝ, y' = ((min (max (b' + (2:ℝ)) 0) (4:ℝ)) - (2:ℝ)) ∧ YY n_28 = ((3:ℝ) - y') ∧ HB n_28 = (max (max (y' - (YY f)) ((-(YY g)) - y')) 0) := …  -- left out, as it's much like another proof
theorem bet1_sp {f g n_28 : ℕ} (hh : Numerics.bet1 f g = n_28) :
  ∃ b' : ℝ, b' ≤ ((1/2:ℝ) * ((YY f) - (YY g))) ∧ ∃ y' : ℝ, y' = ((min (max (b' + (2:ℝ)) 0) (4:ℝ)) - (2:ℝ)) ∧ YY n_28 = ((3:ℝ) - y') ∧ HB n_28 = (max (max (y' - (YY f)) ((-(YY g)) - y')) 0) := …  -- left out, as it's much like another proof
set_option hygiene false in
macro "use_bet1" h:term : tactic => `(tactic| obtain ⟨b', bet1_b, y', bet1_y, bet1_O1, bet1_O2⟩ := bet1_sp $h)

theorem angY_key (g  n_3 : ℕ) (en_3 : n_3 = (159383552 + (g%134217728))) :
  AN n_3 = (YY g) := by
  have h_1 : Rp (g%134217728) 16777216 41943040 134217727 0 (YY g) := Rp.var (by decide)
  have h_2 : Rp (159383552 + (g%134217728)) 16777216 201326592 293601279 0 (YY g) := h_1.addc (by decide)
  have on_3_0 : AN n_3 = (YY g) := h_2.out1 en_3 (by decide)
  exact on_3_0
theorem angY_sp {g n_3 : ℕ} (hh : Numerics.angY g = n_3) :
  AN n_3 = (YY g) := by
  open_def Numerics.angY at hh
  --> hh : 159383552 + g % 134217728 = n_3
  exact angY_key g  n_3 hh.symm
set_option hygiene false in
macro "use_angY" h:term : tactic => `(tactic| obtain angY_O := angY_sp $h)

theorem fold_key (H g C n_12 n_15 : ℕ) (en_12 : n_12 = (((294387712 + ((C%18014398509481984)/274877906944)*8984 - 32768*8984) + ((75366*(g/4294967296%268435456))/8192))/524288)) (en_15 : n_15 = (16777215 + n_12 - (H/4294967296%16777216)) - 8389167) :
  ∃ z' : ℝ, (((17134729863/15625000000:ℝ) * (CH C)) + ((23/20:ℝ) * (HB g))) ≤ z' ∧ (n_15 = 0 ↔ (z' - (K0 H)) ≤ 0) := by
  have h_1 : Rp (C%18014398509481984) 4503599627370496 9007199254740992 18014398509481983 0 (CH C) := Rp.var (by decide)
  have … (the rest is mostly numbers)
theorem fold_sp {H g C n_15 : ℕ} (hh : Numerics.fold H g C = n_15) :
  ∃ z' : ℝ, (((17134729863/15625000000:ℝ) * (CH C)) + ((23/20:ℝ) * (HB g))) ≤ z' ∧ (n_15 = 0 ↔ (z' - (K0 H)) ≤ 0) := by
  open_def Numerics.fold at hh
  --> hh : (have n_12 := (294387712 + C % 18014398509481984 / 274877906944 * 8984 - 32768 * 8984 + 75366 * (g / 4294967296 % 268435456) / 8192) / 524288; 16777215 + n_12 - H / 4294967296 % 16777216 - 8389167) = n_15
  extract_lets -merge n_12 at hh
  --> n_12 : ℕ;  hh : 16777215 + n_12 - H / 4294967296 % 16777216 - 8389167 = n_15
  exact fold_key H g C n_12 n_15 rfl hh.symm
set_option hygiene false in
macro "use_fold" h:term : tactic => `(tactic| obtain ⟨z', fold_z, fold_O⟩ := fold_sp $h)

theorem rng_key (B G H g S C m n_9 n_19 n_26 n_42 n_50 n_64 n_66 n_78 n_112 : ℕ) (en_9 : n_9 = (((1048576*(G%2147483648)) + (S%70368744177664))/1024)) (en_19 : n_19 = ((1133871365631 + ((16*(B%4194304)) + (16*(g%134217728))) - ((297237575272103936 + n_9*(m%262144) - (131072*n_9 + 1133871366144*(m%262144)))/262144))/16)) (en_26 : n_26 = ((1205749153792 + ((C%18014398509481984)/4294967296)*574946 - 2097152*574946)/8388608)) (en_42 : n_42 = ((2199023124480 - (2199023124480 + … (the rest is mostly numbers)
theorem rng_sp {B G H g S C m n_112 : ℕ} (hh : Numerics.rng B G H g S C m = n_112) :
  ∃ y' : ℝ, abs (y' - (((LO B) + (YY g)) - ((MU m) * ((S1 G) + (SH S))))) ≤ 1/16777216 ∧ ∃ J' : ℝ, abs (J' - ((17134729863/15625000000:ℝ) * (CH C))) ≤ 1/65536 ∧ ∃ d' : ℝ, (((((abs ((1:ℝ) - ((MU m) * (K1 H)))) * (BR B)) + ((abs ((1:ℝ) - ((MU m) * J'))) * (HB g))) + ((abs (MU m)) * (((E1 G) + ((1/1024:ℝ) * (BR B))) + ((HB g) * (((5/8:ℝ) * (HB g)) + (1/1024:ℝ)))))) + (1/4194304:ℝ)) ≤ d' ∧ RL n_112 = ((min (max ((max (y' - d') ((((LO B) + (YY g)) - (BR B)) - (HB g))) + (5/2:ℝ)) 0) (15/2:ℝ)) - (5/2:ℝ)) ∧ RH n_112 = ((min (max ((min (y' + d') ((((LO B) + (YY g)) + (BR B)) + (HB g))) + (5/2:ℝ)) 0) (29/4:ℝ)) - (5/2:ℝ)) := …  -- left out, as it's much like another proof
set_option hygiene false in
macro "use_rng" h:term : tactic => `(tactic| obtain ⟨y', rng_y, J', rng_J, d', rng_d, rng_O1, rng_O2⟩ := rng_sp $h)

theorem angB_key (g h  n_6 : ℕ) (en_6 : n_6 = (150994948 + (16777212 + (g%134217728) - (4*(h%4194304))))) :
  AN n_6 = ((YY g) - (HX h)) := by
  have h_1 : Rp (g%134217728) 16777216 41943040 134217727 0 (YY g) := Rp.var (by decide)
  have h_2 : Rp (h%4194304) 4194304 2097152 4194303 0 (HX h) := Rp.var (by decide)
  have h_3 : Rp (4*(h%4194304)) 16777216 8388608 16777212 0 (HX h) := h_2.shl (by decide)
  have h_4 : Rp (16777212 + (g%134217728) - (4*(h%4194304))) 16777216 50331644 150994939 0 ((YY g) - (HX h)) := h_1.sub h_3 (by decide)
  have h_5 : Rp (150994948 + (16777212 + (g%134217728) - (4*(h%4194304)))) 16777216 201326592 301989887 0 ((YY g) - (HX h)) := h_4.addc (by decide)
  have on_6_0 : AN n_6 = ((YY g) - (HX h)) := h_5.out1 en_6 (by decide)
  exact on_6_0
theorem angB_sp {g h n_6 : ℕ} (hh : Numerics.angB g h = n_6) :
  AN n_6 = ((YY g) - (HX h)) := by
  open_def Numerics.angB at hh
  --> hh : 150994948 + (16777212 + g % 134217728 - 4 * (h % 4194304)) = n_6
  exact angB_key g h  n_6 hh.symm
set_option hygiene false in
macro "use_angB" h:term : tactic => `(tactic| obtain angB_O := angB_sp $h)

theorem angF_key (g c  n_5 : ℕ) (en_5 : n_5 = (159383552 + ((c%134217728) + (g%134217728)))) :
  AN n_5 = ((CC c) + (YY g)) := by
  have h_1 : Rp (c%134217728) 16777216 0 134217727 0 (CC c) := Rp.var (by decide)
  have h_2 : Rp (g%134217728) 16777216 41943040 134217727 0 (YY g) := Rp.var (by decide)
  have h_3 : Rp ((c%134217728) + (g%134217728)) 16777216 41943040 268435454 0 ((CC c) + (YY g)) := h_1.add h_2 (by decide)
  have h_4 : Rp (159383552 + ((c%134217728) + (g%134217728))) 16777216 201326592 427819006 0 ((CC c) + (YY g)) := h_3.addc (by decide)
  have on_5_0 : AN n_5 = ((CC c) + (YY g)) := h_4.out1 en_5 (by decide)
  exact on_5_0
theorem angF_sp {g c n_5 : ℕ} (hh : Numerics.angF g c = n_5) :
  AN n_5 = ((CC c) + (YY g)) := by
  open_def Numerics.angF at hh
  --> hh : 159383552 + (c % 134217728 + g % 134217728) = n_5
  exact angF_key g c  n_5 hh.symm
set_option hygiene false in
macro "use_angF" h:term : tactic => `(tactic| obtain angF_O := angF_sp $h)

theorem new0_key (u v w h C D n_12 n_19 n_25 n_40 n_42 : ℕ) (en_12 : n_12 = (4398041268225 + (2048*(w/68719476736%268435456)) - (2199021158400 + (v/17592186044416%1048576)*(h%4194304) - 2097152*(v/17592186044416%1048576)))) (en_19 : n_19 = ((1048576*(w%17179869184)) + (1297035317758394368 + ((7 + n_12)/8*(h%4194304) + (7 + n_12)%8*(h%4194304)/8) - (262144*(7 + n_12) + 309237252097*(h%4194304))))) (en_25 : n_25 = ((2048*(v%4398046511104)) + (1315049716266827776 + (n_19/2097152*(h%4194304) + … (the rest is mostly numbers)
theorem new0_sp {u v w h C D n_42 : ℕ} (hh : Numerics.new0 u v w h C D = n_42) :
  ∃ z' : ℝ, abs (z' - ((((pv u v w (HX h)) + (CH C)) + (CH D)) - (60000000000001/40000000000000:ℝ))) ≤ 3/1125899906842624 ∧ Sat (15:ℝ) (P0 n_42) z' := by
  open_def Numerics.new0 at hh
  delta pv
  --> ⊢ ∃ z', |z' - (P0 u + HX h * (P1 v + HX h * (P2 w + HX h * (P3 w - KK v * HX h))) + CH C + CH D - 60000000000001 / 40000000000000)| ≤ 3 / 1125899906842624 ∧ Sat 15 (P0 n_42) z'
  extract_lets -merge n_12 n_19 n_25 n_40 at hh
  --> n_12 n_19 n_25 n_40 : ℕ;  hh : min (0 + n_40 - 337206746953022492) 36028797018963967 = n_42
  exact new0_key u v w h C D n_12 n_19 n_25 n_40 n_42 rfl rfl rfl rfl hh.symm
set_option hygiene false in
macro "use_new0" h:term : tactic => `(tactic| obtain ⟨z', new0_z, new0_O⟩ := new0_sp $h)

theorem new1_key (v w h S T n_16 n_23 n_32 n_41 n_45 n_55 n_69 n_73 : ℕ) (en_16 : n_16 = (4398041268225 + (512*(3*(w/68719476736%268435456))) - (2199021158400 + (v/17592186044416%1048576)*(h%4194304) - 2097152*(v/17592186044416%1048576)))) (en_23 : n_23 = ((524288*(w%17179869184)) + (1261006520873648128 + ((7 + n_16)/8*(h%4194304) + (7 + n_16)%8*(h%4194304)/8) - (262144*(7 + n_16) + 300647317505*(h%4194304))))) (en_32 : n_32 = ((((512*(v%4398046511104)) + (1270013720127864832 + … (the rest is mostly numbers)
theorem new1_sp {v w h S T n_73 : ℕ} (hh : Numerics.new1 v w h S T = n_73) :
  ∃ z' : ℝ, abs (z' - ((((AA h) * ((ps v w (HX h)) + (SH S))) - (SH S)) - (SH T))) ≤ 1/549755813888 ∧ ∃ p' : ℝ, p' = ((abs (AA h)) * (abs (AA h))) ∧ ∃ q' : ℝ, q' = ((abs ((1:ℝ) - (AA h))) * (abs ((1:ℝ) - (AA h)))) ∧ ∃ k' : ℝ, abs (k' - ((((KK v) * (p' * p')) + ((13/256:ℝ) * (q' * q'))) + (9/128:ℝ))) ≤ 2/256 ∧ Sat (15/4:ℝ) (P1 n_73) z' ∧ Sat (3840:ℝ) (KK n_73) (max k' 0) := by
  open_def Numerics.new1 at hh
  delta ps
  --> ⊢ ∃ z', |z' - (AA h * (P1 v + HX h * (2 * P2 w + HX h * (3 * P3 w - 4 * (KK v * HX h))) + SH S) - SH S - SH T)| ≤ 1 / 549755813888 ∧ …
  extract_lets -merge n_16 n_23 n_32 n_41 n_45 n_55 n_69 at hh
  --> n_16 n_23 n_32 n_41 n_45 n_55 n_69 : ℕ
  --> hh : min (0 + n_41 - 4974186305945595) 4398046511103 + 17592186044416 * min (0 + (n_69 - 0) - 0) 1048575 = n_73
  exact new1_key v w h S T n_16 n_23 n_32 n_41 n_45 n_55 n_69 n_73 rfl rfl rfl rfl rfl rfl rfl hh.symm
set_option hygiene false in
macro "use_new1" h:term : tactic => `(tactic| obtain ⟨z', new1_z, p', new1_p, q', new1_q, k', new1_k, new1_O1, new1_O2⟩ := new1_sp $h)

theorem new2_key (v w h S T C D n_5 n_15 n_29 n_38 n_40 n_45 n_47 n_61 n_66 n_73 n_80 n_90 n_96 n_108 n_120 n_123 : ℕ) (en_5 : n_5 = (((h/4194304%131072) - 65536 + (65536 - (h/4194304%131072)))*((h/4194304%131072) - 65536 + (65536 - (h/4194304%131072))))) (en_15 : n_15 = (((131071 - (h/4194304%131072)) - 49151 + (49151 - (131071 - (h/4194304%131072))))*((131071 - (h/4194304%131072)) - 49151 + (49151 - (131071 - (h/4194304%131072)))))) (en_29 : n_29 = (13194123804675 + … (the rest is mostly numbers)
theorem new2_sp {v w h S T C D n_123 : ℕ} (hh : Numerics.new2 v w h S T C D = n_123) :
  ∃ p' : ℝ, p' = ((abs (AA h)) * (abs (AA h))) ∧ ∃ q' : ℝ, q' = ((abs ((1:ℝ) - (AA h))) * (abs ((1:ℝ) - (AA h)))) ∧ ∃ y' : ℝ, abs (y' - (((abs (AA h)) * ((abs (AA h)) * (pk v w (HX h)))) - ((17134729863/31250000000:ℝ) * (((abs ((1:ℝ) - (AA h))) * ((abs ((1:ℝ) - (AA h))) * (CH C))) + (CH D))))) ≤ 1/536870912 ∧ ∃ z' : ℝ, abs (z' - (((AA h) * (p' * (pt v w (HX h)))) + ((5711576621/31250000000:ℝ) * ((((1:ℝ) - (AA h)) * (q' * (SH S))) + (SH T))))) ≤ 1/524288 ∧ Sat (15:ℝ) (P2 n_123) y' ∧ Sat (240:ℝ) (P3 n_123) z' := by
  open_def Numerics.new2 at hh
  delta pk pt
  --> ⊢ ∃ p', p' = |AA h| * |AA h| ∧ ∃ q', q' = |1 - AA h| * |1 - AA h| ∧ ∃ y', |y' - (|AA h| * (|AA h| * (P2 w + HX h * (3 * P3 w - 6 * (KK v * HX h)))) - …)| ≤ 1 / 536870912 ∧ ∃ z', |z' - (AA h * (p' * (P3 w - 4 * (KK v * HX h))) + …)| ≤ 1 / 524288 ∧ …
  extract_lets -merge n_5 n_15 n_29 n_38 n_40 n_45 n_47 n_61 n_66 n_73 n_80 n_90 n_96 n_108 n_120 at hh
  --> n_5 n_15 n_29 n_38 n_40 n_45 n_47 n_61 n_66 n_73 n_80 n_90 n_96 n_108 n_120 : ℕ
  --> hh : min (0 + n_80 - 56219199044944) 17179869183 + 68719476736 * min (0 + n_120 - 283357509337) 268435455 = n_123
  exact new2_key v w h S T C D n_5 n_15 n_29 n_38 n_40 n_45 n_47 n_61 n_66 n_73 n_80 n_90 n_96 n_108 n_120 n_123 rfl rfl rfl rfl rfl rfl rfl rfl rfl rfl rfl rfl rfl rfl rfl hh.symm
set_option hygiene false in
macro "use_new2" h:term : tactic => `(tactic| obtain ⟨p', new2_p, q', new2_q, y', new2_y, z', new2_z, new2_O1, new2_O2⟩ := new2_sp $h)

theorem res_key (v w B g h S C n_7 n_16 n_27 n_40 n_49 n_58 n_105 n_114 n_123 n_132 n_145 n_150 n_165 n_168 : ℕ) (en_7 : n_7 = (1 + ((((h/4194304%131072) - 65536 + (65536 - (h/4194304%131072)))*(g/134217728%2097152))/16384))) (en_16 : n_16 = (1 + ((((131071 - (h/4194304%131072)) - 49151 + (49151 - (131071 - (h/4194304%131072))))*(g/134217728%2097152))/16384))) (en_27 : n_27 = (1 + ((((B/4194304%4194304) + ((16777212 + (B%4194304) - (4*(h%4194304))) - 10485756 + (10485756 - (16777212 + … (the rest is mostly numbers)
theorem res_sp {v w B g h S C n_168 : ℕ} (hh : Numerics.res v w B g h S C = n_168) :
  ∃ A' : ℝ, ((abs (AA h)) * (RR g)) ≤ A' ∧ ∃ b' : ℝ, ((abs ((1:ℝ) - (AA h))) * (RR g)) ≤ b' ∧ ∃ u' : ℝ, (((BR B) + (abs ((LO B) - (HX h)))) + A') ≤ u' ∧ ∃ s' : ℝ, abs (s' - ((ps v w (HX h)) + (SH S))) ≤ 2/1073741824 ∧ ∃ z' : ℝ, (((((max (s' - ((65536:ℝ) * (max ((((HX h) - A') - (LO B)) - (BR B)) 0))) ((-s') - ((65536:ℝ) * (max ((((LO B) - (BR B)) - (HX h)) - A') 0)))) + ((abs ((((1:ℝ) - (AA h)) * ((17134729863/15625000000:ℝ) * (CH C))) + ((2:ℝ) * ((AA h) * (pk v w (HX h)))))) * (RR g))) + (A' * (A' * (((3:ℝ) * (abs (pt v w (HX h)))) + ((4:ℝ) * ((KK v) * A')))))) + ((5/8:ℝ) * (b' * b'))) + (1/250000000:ℝ)) ≤ z' ∧ Sat (3840:ℝ) (RS n_168) z' ∧ UU n_168 = (max u' 0) := …  -- left out, as it's much like another proof
set_option hygiene false in
macro "use_res" h:term : tactic => `(tactic| obtain ⟨A', res_A, b', res_b, u', res_u, s', res_s, z', res_z, res_O1, res_O2⟩ := res_sp $h)

theorem den_key (v w g h C R n_26 n_65 n_67 : ℕ) (en_26 : n_26 = ((13194123804675 + (1024*(3*(w/68719476736%268435456))) - (3*(2199021158400 + (v/17592186044416%1048576)*(h%4194304) - 2097152*(v/17592186044416%1048576))))/32768)) (en_65 : n_65 = ((11450583270338 + ((1177485312 + ((C%18014398509481984)/137438953472)*17967 - 65536*17967)/4) - ((((((w%17179869184)/2) + ((897200479535104 + n_26*(h%4194304) - (2097152*n_26 + 213909216*(h%4194304)))/256)) + (((((4398041268225 + … (the rest is mostly numbers)
theorem den_sp {v w g h C R n_67 : ℕ} (hh : Numerics.den v w g h C R = n_67) :
  ∃ d' : ℝ, d' ≤ (((((((17134729863/15625000000:ℝ) * (CH C)) - ((2:ℝ) * (pk v w (HX h)))) - ((2:ℝ) * ((abs (pt v w (HX h))) * (((3:ℝ) * ((abs (AA h)) * (RR g))) + (UU R))))) - ((5/4:ℝ) * ((abs ((1:ℝ) - (AA h))) * (RR g)))) - ((13/32:ℝ) * (UU R))) - (1/1000:ℝ)) ∧ Sat (30720:ℝ) (DD n_67) d' := by
  open_def Numerics.den at hh
  delta pk pt
  --> ⊢ ∃ d' ≤ 17134729863 / 15625000000 * CH C - 2 * (P2 w + HX h * (3 * P3 w - 6 * (KK v * HX h))) - 2 * (|P3 w - 4 * (KK v * HX h)| * (3 * (|AA h| * RR g) + UU R)) - 5 / 4 * (|1 - AA h| * RR g) - 13 / 32 * UU R - 1 / 1000, Sat 30720 (DD n_67) d'
  extract_lets -merge n_26 n_65 at hh
  --> n_26 n_65 : ℕ;  hh : min (0 + n_65 - 10101684) 16777215 = n_67
  exact den_key v w g h C R n_26 n_65 n_67 rfl rfl hh.symm
set_option hygiene false in
macro "use_den" h:term : tactic => `(tactic| obtain ⟨d', den_d, den_O⟩ := den_sp $h)

theorem eps_key (e g h R D t n_3 n_15 n_23 n_29 n_45 n_73 n_76 : ℕ) (en_3 : n_3 = ((D%16777216) - 8388608)) (en_15 : n_15 = (((131071 - (h/4194304%131072)) - 49151 + (49151 - (131071 - (h/4194304%131072))))*((131071 - (h/4194304%131072)) - 49151 + (49151 - (131071 - (h/4194304%131072)))))) (en_23 : n_23 = (2 + ((81627743246090 + (13*((n_15/16384)*n_15)))/2199023255552))) (en_29 : n_29 = (1 + (((g/134217728%2097152)*(g/134217728%2097152))/262144))) (en_45 : n_45 = ((1125899764236289 + … (the rest is mostly numbers)
theorem eps_sp {e g h R D t n_76 : ℕ} (hh : Numerics.eps e g h R D t = n_76) :
  ∃ d' : ℝ, d' = (max (DD D) 0) ∧ ∃ q' : ℝ, q' = ((abs ((1:ℝ) - (AA h))) * (abs ((1:ℝ) - (AA h)))) ∧ ∃ k' : ℝ, (((13/128:ℝ) * (q' * q')) + (29/200:ℝ)) ≤ k' ∧ ∃ r' : ℝ, ((RR g) * (RR g)) ≤ r' ∧ ∃ y' : ℝ, (max (((RS R) - ((TA t) * d')) + ((1/2:ℝ) * ((UU R) * (max (-(DD D)) 0)))) 0) ≤ y' ∧ ∃ z' : ℝ, (((((EP e) + (k' * (r' * r'))) + (min ((1/2:ℝ) * ((TA t) * ((TA t) * d'))) (1:ℝ))) + (min ((UU R) * y') (1:ℝ))) + (1/20000000000000:ℝ)) ≤ z' ∧ Sat (15/1024:ℝ) (EP n_76) (max z' 0) := by
  open_def Numerics.eps at hh
  extract_lets -merge n_3 n_15 n_23 n_29 n_45 n_73 at hh
  --> n_3 n_15 n_23 n_29 n_45 n_73 : ℕ;  hh : min (0 + (n_73 - 0) - 0) 4398046511103 = n_76
  exact eps_key e g h R D t n_3 n_15 n_23 n_29 n_45 n_73 n_76 rfl rfl rfl rfl rfl rfl hh.symm
set_option hygiene false in
macro "use_eps" h:term : tactic => `(tactic| obtain ⟨d', eps_d, q', eps_q, k', eps_k, r', eps_r, y', eps_y, z', eps_z, eps_O⟩ := eps_sp $h)

theorem fits_key (R D  n_10 : ℕ) (en_10 : n_10 = (max (((R%2199023255552) - 1099511627776 + (1099511627776 - (R%2199023255552)))) ((131072*((D%16777216) - 8388608 + (8388608 - (D%16777216)))))) - 549755813888) :
  (n_10 = 0 ↔ ((max ((8:ℝ) * (abs (RS R))) (abs (DD D))) - (16384:ℝ)) ≤ 0) := by
  have h_1 : Rp (R%2199023255552) 268435456 1099511627776 2199023255551 0 (RS R) := Rp.var (by decide)
  have h_2 : Rp (D%16777216) 256 8388608 16777215 0 (DD D) := Rp.var (by decide)
  have h_3 : Rp ((R%2199023255552) - 1099511627776 + (1099511627776 - (R%2199023255552))) 268435456 0 1099511627776 0 (abs (RS R)) := h_1.abs (by decide)
  have h_4 : Rp ((R%2199023255552) - 1099511627776 + (1099511627776 - (R%2199023255552))) 33554432 0 1099511627776 0 ((8:ℝ) * (abs (RS R))) := h_3.smul 1 (one_mul _).symm (by norm_num) (by decide)
  have h_5 : Rp ((D%16777216) - 8388608 + (8388608 - (D%16777216))) 256 0 8388608 0 (abs (DD D)) := h_2.abs (by decide)
  have h_6 : Rp (131072*((D%16777216) - 8388608 + (8388608 - (D%16777216)))) 33554432 0 1099511627776 0 (abs (DD D)) := h_5.shl (by decide)
  have h_7 : Rp (max (((R%2199023255552) - 1099511627776 + (1099511627776 - (R%2199023255552)))) ((131072*((D%16777216) - 8388608 + (8388608 - (D%16777216)))))) 33554432 0 1099511627776 0 (max ((8:ℝ) * (abs (RS R))) (abs (DD D))) := h_4.max h_6 (by decide)
  have h_8 : Rp (max (((R%2199023255552) - 1099511627776 + (1099511627776 - (R%2199023255552)))) ((131072*((D%16777216) - 8388608 + (8388608 - (D%16777216)))))) 33554432 549755813888 1099511627776 0 ((max ((8:ℝ) * (abs (RS R))) (abs (DD D))) + (-16384:ℝ)) := h_7.shift (by norm_num [abs_le])
  have h_9 : Rp (max (((R%2199023255552) - 1099511627776 + (1099511627776 - (R%2199023255552)))) ((131072*((D%16777216) - 8388608 + (8388608 - (D%16777216)))))) 33554432 549755813888 1099511627776 0 ((max ((8:ℝ) * (abs (RS R))) (abs (DD D))) - (16384:ℝ)) := h_8.cast (by ring)
  exact h_9.test en_10 (by decide)
theorem fits_sp {R D n_10 : ℕ} (hh : Numerics.fits R D = n_10) :
  (n_10 = 0 ↔ ((max ((8:ℝ) * (abs (RS R))) (abs (DD D))) - (16384:ℝ)) ≤ 0) := by
  open_def Numerics.fits at hh
  --> hh : max (R % 2199023255552 - 1099511627776 + (1099511627776 - R % 2199023255552)) (131072 * (D % 16777216 - 8388608 + (8388608 - D % 16777216))) - 549755813888 = n_10
  exact fits_key R D  n_10 hh.symm
set_option hygiene false in
macro "use_fits" h:term : tactic => `(tactic| obtain fits_O := fits_sp $h)

theorem sat_key (u v w  n_25 : ℕ) (en_25 : n_25 = (max ((max (((u%36028797018963968) - 18014398509481984 + (18014398509481984 - (u%36028797018963968)))) ((8192*((v%4398046511104) - 2199023255552 + (2199023255552 - (v%4398046511104))))))) ((2097152*(max ((8192*(v/17592186044416%1048576))) ((max (((w%17179869184) - 8589934592 + (8589934592 - (w%17179869184)))) ((64*((w/68719476736%268435456) - 134217728 + (134217728 - (w/68719476736%268435456))))))))))) - 15762598695796736) :
  (n_25 = 0 ↔ ((max … (the rest is mostly numbers)
theorem sat_sp {u v w n_25 : ℕ} (hh : Numerics.sat u v w = n_25) :
  (n_25 = 0 ↔ ((max (max ((1/16:ℝ) * (abs (P0 u))) ((1/4:ℝ) * (abs (P1 v)))) (max ((1/4096:ℝ) * (KK v)) (max ((1/16:ℝ) * (abs (P2 w))) ((1/256:ℝ) * (abs (P3 w)))))) - (7/8:ℝ)) ≤ 0) := by
  open_def Numerics.sat at hh
  exact sat_key u v w  n_25 hh.symm
set_option hygiene false in
macro "use_sat" h:term : tactic => `(tactic| obtain sat_O := sat_sp $h)

theorem pairA_key (u v w e B U V W y n_23 n_33 n_54 n_71 n_87 n_95 n_103 n_111 n_119 n_127 n_148 n_150 : ℕ) (en_23 : n_23 = ((13194123804675 + (4096*(3*(w/68719476736%268435456))) - (3*(2199021158400 + (v/17592186044416%1048576)*(B%4194304) - 2097152*(v/17592186044416%1048576))))/4)) (en_33 : n_33 = ((13194123804675 + (4096*(3*(W/68719476736%268435456))) - (3*(2199021158400 + (V/17592186044416%1048576)*(y%4194304) - 2097152*(V/17592186044416%1048576))))/4)) (en_54 : n_54 = (((4*((4947797080065 … (the rest is mostly numbers)
theorem pairA_sp {u v w e B U V W y n_150 : ℕ} (hh : Numerics.pairA u v w e B U V W y = n_150) :
  ∃ k' : ℝ, (max (((pk v w (LO B)) - (pk V W (LO y))) + ((BR B) * ((abs ((pt v w (LO B)) - (pt V W (LO y)))) + ((BR B) * (max ((KK V) - (KK v)) 0))))) 0) ≤ k' ∧ ∃ z' : ℝ, ((((pv u v w (LO B)) - (pv U V W (LO y))) + (EP e)) + ((BR B) * ((BR B) * k'))) ≤ z' ∧ VW n_150 = z' := by
  open_def Numerics.pairA at hh
  delta pv pk pt
  --> ⊢ ∃ k', max (P2 w + LO B * (3 * P3 w - 6 * (KK v * LO B)) - (P2 W + LO y * (3 * P3 W - 6 * (KK V * LO y))) + BR B * (|P3 w - 4 * (KK v * LO B) - (P3 W - 4 * (KK V * LO y))| + BR B * max (KK V - KK v) 0)) 0 ≤ k' ∧ ∃ z', P0 u + LO B * (P1 v + LO B * (P2 w + LO B * (P3 w - KK v * LO B))) - (P0 U + LO y * (P1 V + LO y * (P2 W + LO y * (P3 W - KK V * LO y)))) + EP e + BR B * (BR B * k') ≤ z' ∧ VW n_150 = z'
  extract_lets -merge n_23 n_33 n_54 n_71 n_87 n_95 n_103 n_111 n_119 n_127 n_148 at hh
  --> n_23 n_33 n_54 n_71 n_87 n_95 n_103 n_111 n_119 n_127 n_148 : ℕ
  --> hh : 25754961041168450 + n_148 = n_150
  exact pairA_key u v w e B U V W y n_23 n_33 n_54 n_71 n_87 n_95 n_103 n_111 n_119 n_127 n_148 n_150 rfl rfl rfl rfl rfl rfl rfl rfl rfl rfl rfl hh.symm
set_option hygiene false in
macro "use_pairA" h:term : tactic => `(tactic| obtain ⟨k', pairA_k, z', pairA_z, pairA_O⟩ := pairA_sp $h)

theorem pairB_key (v w B V W y n_18 n_26 n_36 n_44 n_56 n_62 n_64 : ℕ) (en_18 : n_18 = (4398041268225 + (2048*(3*(w/68719476736%268435456))) - (2199021158400 + (v/17592186044416%1048576)*(B%4194304) - 2097152*(v/17592186044416%1048576)))) (en_26 : n_26 = (((8388608*(w%17179869184)) + (1585265692836364288 + ((7 + n_18)/8*(B%4194304) + (7 + n_18)%8*(B%4194304)/8) - (262144*(7 + n_18) + 377956728833*(B%4194304))))/2)) (en_36 : n_36 = (4398041268225 + (2048*(3*(W/68719476736%268435456))) - … (the rest is mostly numbers)
theorem pairB_sp {v w B V W y n_64 : ℕ} (hh : Numerics.pairB v w B V W y = n_64) :
  ∃ z' : ℝ, abs (z' - ((BR B) * ((ps v w (LO B)) - (ps V W (LO y))))) ≤ 1/281474976710656 ∧ VB n_64 = z' := by
  open_def Numerics.pairB at hh
  delta ps
  --> ⊢ ∃ z', |z' - BR B * (P1 v + LO B * (2 * P2 w + LO B * (3 * P3 w - 4 * (KK v * LO B))) - (P1 V + LO y * (2 * P2 W + LO y * (3 * P3 W - 4 * (KK V * LO y)))))| ≤ 1 / 281474976710656 ∧ VB n_64 = z'
  extract_lets -merge n_18 n_26 n_36 n_44 n_56 n_62 at hh
  --> n_18 n_26 n_36 n_44 n_56 n_62 : ℕ;  hh : 28710454744333055 + n_62 = n_64
  exact pairB_key v w B V W y n_18 n_26 n_36 n_44 n_56 n_62 n_64 rfl rfl rfl rfl rfl rfl hh.symm
set_option hygiene false in
macro "use_pairB" h:term : tactic => `(tactic| obtain ⟨z', pairB_z, pairB_O⟩ := pairB_sp $h)

theorem ini0_key (a i n_7 n_15 n_20 n_25 n_30 : ℕ) (en_7 : n_7 = (961 + (a/36028797018963968%32)*(2*(i%32)) - 31*(a/36028797018963968%32))) (en_15 : n_15 = (490110 + (128*(a/16777216%2048)) - (245055 + (a/140737488355328%256)*n_7 - 961*(a/140737488355328%256)))) (en_20 : n_20 = ((65536*(a/34359738368%4096)) + (722916094 + n_7*n_15 - (376127*n_7 + 961*n_15)))) (en_25 : n_25 = ((1048576*(a/256%65536)) + (1081672076158 + n_7*n_20 - (562784639*n_7 + 961*n_20)))) (en_30 : n_30 = (min (0 + (64*(1105526282331134 + n_7*n_25 - (575195776447*n_7 + 961*n_25))) - 17362442525114304) (36028797018963967))) :
  ∃ t' : ℝ, t' = ((XR a) * (((2:ℝ) * (XI i)) - (31:ℝ))) ∧ Sat (15:ℝ) (P0 n_30) (t' * ((XP a) + (t' * ((XK a) + (t' * ((XC a) - ((XQ a) * t'))))))) := by
  have h_1 : Rp (a/36028797018963968%32) 512 0 31 0 (XR a) := Rp.var (by decide)
  have h_2 : Rp (i%32) 1 0 31 0 (XI i) := Rp.var (by decide)
  have h_3 : Rp (2*(i%32)) 1 0 62 0 ((2:ℝ) * (XI i)) := h_2.smul 2 rfl (by norm_num) (by decide)
  have h_4 : Rp (2*(i%32)) 1 31 62 0 (((2:ℝ) * (XI i)) + (-31:ℝ)) := h_3.shift (by norm_num [abs_le])
  have h_5 : Rp (2*(i%32)) 1 31 62 0 (((2:ℝ) * (XI i)) - (31:ℝ)) := h_4.cast (by ring)
  have h_6 : Rp (961 + (a/36028797018963968%32)*(2*(i%32)) - 31*(a/36028797018963968%32)) 512 961 1922 0 ((XR a) * (((2:ℝ) * (XI i)) - (31:ℝ))) := h_1.mul h_5 1 961 31 0 (Rp.ta Rp.p1) (by decide)
  have qn_7 : ∃ t' : ℝ, Rp n_7 512 961 1922 0 t' ∧ t' = ((XR a) * (((2:ℝ) * (XI i)) - (31:ℝ))) := (h_6.eq en_7).ex (by decide)
  obtain ⟨t', rn_7, sn_7⟩ := qn_7
  --> t' : ℝ;  rn_7 : Rp n_7 512 961 1922 0 t';  sn_7 : t' = XR a * (2 * XI i - 31)
  have h_8 : Rp (a/256%65536) 32768 32768 65535 0 (XP a) := Rp.var (by decide)
  have h_9 : Rp (a/34359738368%4096) 1024 3072 4095 0 (XK a) := Rp.var (by decide)
  have h_10 : Rp (a/16777216%2048) 1024 1024 2047 0 (XC a) := Rp.var (by decide)
  have h_11 : Rp (a/140737488355328%256) 256 0 255 0 (XQ a) := Rp.var (by decide)
  have h_12 : Rp (245055 + (a/140737488355328%256)*n_7 - 961*(a/140737488355328%256)) 131072 245055 490110 0 ((XQ a) * t') := h_11.mul rn_7 1 245055 961 0 (Rp.ta Rp.p1) (by decide)
  have h_13 : Rp (128*(a/16777216%2048)) 131072 131072 262016 0 (XC a) := h_10.shl (by decide)
  have h_14 : Rp (490110 + (128*(a/16777216%2048)) - (245055 + (a/140737488355328%256)*n_7 - 961*(a/140737488355328%256))) 131072 376127 752126 0 ((XC a) - ((XQ a) * t')) := h_13.sub h_12 (by decide)
  have h_16 : Rp n_15 131072 376127 752126 0 ((XC a) - ((XQ a) * t')) := h_14.eq en_15
  have h_17 : Rp (722916094 + n_7*n_15 - (376127*n_7 + 961*n_15)) 67108864 361458047 722916094 0 (t' * ((XC a) - ((XQ a) * t'))) := rn_7.mul h_16 1 722916094 376127 961 (Rp.tf Rp.p1) (by decide)
  have h_18 : Rp (65536*(a/34359738368%4096)) 67108864 201326592 268369920 0 (XK a) := h_9.shl (by decide)
  have h_19 : Rp ((65536*(a/34359738368%4096)) + (722916094 + n_7*n_15 - (376127*n_7 + 961*n_15))) 67108864 562784639 991286014 0 ((XK a) + (t' * ((XC a) - ((XQ a) * t')))) := h_18.add h_17 (by decide)
  have h_21 : Rp n_20 67108864 562784639 991286014 0 ((XK a) + (t' * ((XC a) - ((XQ a) * t')))) := h_19.eq en_20
  have h_22 : Rp (1081672076158 + n_7*n_20 - (562784639*n_7 + 961*n_20)) 34359738368 540836038079 1081672076158 0 (t' * ((XK a) + (t' * ((XC a) - ((XQ a) * t'))))) := rn_7.mul h_21 1 1081672076158 562784639 961 (Rp.tf Rp.p1) (by decide)
  have h_23 : Rp (1048576*(a/256%65536)) 34359738368 34359738368 68718428160 0 (XP a) := h_8.shl (by decide)
  have h_24 : Rp ((1048576*(a/256%65536)) + (1081672076158 + n_7*n_20 - (562784639*n_7 + 961*n_20))) 34359738368 575195776447 1150390504318 0 ((XP a) + (t' * ((XK a) + (t' * ((XC a) - ((XQ a) * t')))))) := h_23.add h_22 (by decide)
  have h_26 : Rp n_25 34359738368 575195776447 1150390504318 0 ((XP a) + (t' * ((XK a) + (t' * ((XC a) - ((XQ a) * t')))))) := h_24.eq en_25
  have h_27 : Rp (1105526282331134 + n_7*n_25 - (575195776447*n_7 + 961*n_25)) 17592186044416 552763141165567 1105526282331134 0 (t' * ((XP a) + (t' * ((XK a) + (t' * ((XC a) - ((XQ a) * t'))))))) := rn_7.mul h_26 1 1105526282331134 575195776447 961 (Rp.tf Rp.p1) (by decide)
  have h_28 : Rp (64*(1105526282331134 + n_7*n_25 - (575195776447*n_7 + 961*n_25))) 1125899906842624 35376841034596288 70753682069192576 0 (t' * ((XP a) + (t' * ((XK a) + (t' * ((XC a) - ((XQ a) * t'))))))) := h_27.shl (by decide)
  have qz_29 : ∃ z : ℝ, Rp (min (0 + (64*(1105526282331134 + n_7*n_25 - (575195776447*n_7 + 961*n_25))) - 17362442525114304) (36028797018963967)) 1125899906842624 18014398509481984 36028797018963967 0 z ∧ Sat (15:ℝ) z (t' * ((XP a) + (t' * ((XK a) + (t' * ((XC a) - ((XQ a) * t'))))))) := by exact h_28.sat (by norm_num) (by decide)
  obtain ⟨z_29, rz_29, sz_29⟩ := qz_29
  --> z_29 : ℝ
  --> rz_29 : Rp (min (0 + 64 * (1105526282331134 + n_7 * n_25 - (575195776447 * n_7 + 961 * n_25)) - 17362442525114304) 36028797018963967) 1125899906842624 18014398509481984 36028797018963967 0 z_29
  --> sz_29 : Sat 15 z_29 (t' * (XP a + t' * (XK a + t' * (XC a - XQ a * t'))))
  have on_30_0 : P0 n_30 = z_29 := rz_29.out1 en_30 (by decide)
  exact ⟨t', sn_7, (sz_29).of on_30_0⟩
theorem ini0_sp {a i n_30 : ℕ} (hh : Numerics.ini0 a i = n_30) :
  ∃ t' : ℝ, t' = ((XR a) * (((2:ℝ) * (XI i)) - (31:ℝ))) ∧ Sat (15:ℝ) (P0 n_30) (t' * ((XP a) + (t' * ((XK a) + (t' * ((XC a) - ((XQ a) * t'))))))) := by
  open_def Numerics.ini0 at hh
  extract_lets -merge n_7 n_15 n_20 n_25 at hh
  --> n_7 n_15 n_20 n_25 : ℕ
  --> hh : min (0 + 64 * (1105526282331134 + n_7 * n_25 - (575195776447 * n_7 + 961 * n_25)) - 17362442525114304) 36028797018963967 = n_30
  exact ini0_key a i n_7 n_15 n_20 n_25 n_30 rfl rfl rfl rfl hh.symm
set_option hygiene false in
macro "use_ini0" h:term : tactic => `(tactic| obtain ⟨t', ini0_t, ini0_O⟩ := ini0_sp $h)

theorem ini1_key (a i n_7 n_19 n_24 n_31 : ℕ) (en_7 : n_7 = (961 + (a/36028797018963968%32)*(2*(i%32)) - 31*(a/36028797018963968%32))) (en_19 : n_19 = (490110 + (32*(3*(a/16777216%2048))) - (245055 + (a/140737488355328%256)*n_7 - 961*(a/140737488355328%256)))) (en_24 : n_24 = ((32768*(a/34359738368%4096)) + (659935998 + n_7*n_19 - (343359*n_7 + 961*n_19)))) (en_31 : n_31 = (min (0 + (64*((262144*(a/256%65536)) + (827673348990 + n_7*n_24 - (430631295*n_7 + 961*n_24)))) - 24836279726016) (4398046511103)) + 17592186044416*(a/140737488355328%256)) :
  ∃ t' : ℝ, t' = ((XR a) * (((2:ℝ) * (XI i)) - (31:ℝ))) ∧ Sat (15/4:ℝ) (P1 n_31) ((XP a) + (t' * (((2:ℝ) * (XK a)) + (t' * (((3:ℝ) * (XC a)) - ((4:ℝ) * ((XQ a) * t'))))))) ∧ KK n_31 = (XQ a) := by
  have h_1 : Rp (a/36028797018963968%32) 512 0 31 0 (XR a) := Rp.var (by decide)
  have h_2 : Rp (i%32) 1 0 31 0 (XI i) := Rp.var (by decide)
  have h_3 : Rp (2*(i%32)) 1 0 62 0 ((2:ℝ) * (XI i)) := h_2.smul 2 rfl (by norm_num) (by decide)
  have h_4 : Rp (2*(i%32)) 1 31 62 0 (((2:ℝ) * (XI i)) + (-31:ℝ)) := h_3.shift (by norm_num [abs_le])
  have h_5 : Rp (2*(i%32)) 1 31 62 0 (((2:ℝ) * (XI i)) - (31:ℝ)) := h_4.cast (by ring)
  have h_6 : Rp (961 + (a/36028797018963968%32)*(2*(i%32)) - 31*(a/36028797018963968%32)) 512 961 1922 0 ((XR a) * (((2:ℝ) * (XI i)) - (31:ℝ))) := h_1.mul h_5 1 961 31 0 (Rp.ta Rp.p1) (by decide)
  have qn_7 : ∃ t' : ℝ, Rp n_7 512 961 1922 0 t' ∧ t' = ((XR a) * (((2:ℝ) * (XI i)) - (31:ℝ))) := (h_6.eq en_7).ex (by decide)
  obtain ⟨t', rn_7, sn_7⟩ := qn_7
  --> t' : ℝ;  rn_7 : Rp n_7 512 961 1922 0 t';  sn_7 : t' = XR a * (2 * XI i - 31)
  have h_8 : Rp (a/256%65536) 32768 32768 65535 0 (XP a) := Rp.var (by decide)
  have h_9 : Rp (a/34359738368%4096) 1024 3072 4095 0 (XK a) := Rp.var (by decide)
  have h_10 : Rp (a/16777216%2048) 1024 1024 2047 0 (XC a) := Rp.var (by decide)
  have h_11 : Rp (a/140737488355328%256) 256 0 255 0 (XQ a) := Rp.var (by decide)
  have h_12 : Rp (a/140737488355328%256) 256 0 255 0 (XQ a) := Rp.var (by decide)
  have h_13 : Rp (a/34359738368%4096) 512 3072 4095 0 ((2:ℝ) * (XK a)) := h_9.smul 1 (one_mul _).symm (by norm_num) (by decide)
  have h_14 : Rp (3*(a/16777216%2048)) 1024 3072 6141 0 ((3:ℝ) * (XC a)) := h_10.smul 3 rfl (by norm_num) (by decide)
  have h_15 : Rp (245055 + (a/140737488355328%256)*n_7 - 961*(a/140737488355328%256)) 131072 245055 490110 0 ((XQ a) * t') := h_11.mul rn_7 1 245055 961 0 (Rp.ta Rp.p1) (by decide)
  have h_16 : Rp (245055 + (a/140737488355328%256)*n_7 - 961*(a/140737488355328%256)) 32768 245055 490110 0 ((4:ℝ) * ((XQ a) * t')) := h_15.smul 1 (one_mul _).symm (by norm_num) (by decide)
  have h_17 : Rp (32*(3*(a/16777216%2048))) 32768 98304 196512 0 ((3:ℝ) * (XC a)) := h_14.shl (by decide)
  have h_18 : Rp (490110 + (32*(3*(a/16777216%2048))) - (245055 + (a/140737488355328%256)*n_7 - 961*(a/140737488355328%256))) 32768 343359 686622 0 (((3:ℝ) * (XC a)) - ((4:ℝ) * ((XQ a) * t'))) := h_17.sub h_16 (by decide)
  have h_20 : Rp n_19 32768 343359 686622 0 (((3:ℝ) * (XC a)) - ((4:ℝ) * ((XQ a) * t'))) := h_18.eq en_19
  have h_21 : Rp (659935998 + n_7*n_19 - (343359*n_7 + 961*n_19)) 16777216 329967999 659935998 0 (t' * (((3:ℝ) * (XC a)) - ((4:ℝ) * ((XQ a) * t')))) := rn_7.mul h_20 1 659935998 343359 961 (Rp.tf Rp.p1) (by decide)
  have h_22 : Rp (32768*(a/34359738368%4096)) 16777216 100663296 134184960 0 ((2:ℝ) * (XK a)) := h_13.shl (by decide)
  have h_23 : Rp ((32768*(a/34359738368%4096)) + (659935998 + n_7*n_19 - (343359*n_7 + 961*n_19))) 16777216 430631295 794120958 0 (((2:ℝ) * (XK a)) + (t' * (((3:ℝ) * (XC a)) - ((4:ℝ) * ((XQ a) * t'))))) := h_22.add h_21 (by decide)
  have h_25 : Rp n_24 16777216 430631295 794120958 0 (((2:ℝ) * (XK a)) + (t' * (((3:ℝ) * (XC a)) - ((4:ℝ) * ((XQ a) * t'))))) := h_23.eq en_24
  have h_26 : Rp (827673348990 + n_7*n_24 - (430631295*n_7 + 961*n_24)) 8589934592 413836674495 827673348990 0 (t' * (((2:ℝ) * (XK a)) + (t' * (((3:ℝ) * (XC a)) - ((4:ℝ) * ((XQ a) * t')))))) := rn_7.mul h_25 1 827673348990 430631295 961 (Rp.tf Rp.p1) (by decide)
  have h_27 : Rp (262144*(a/256%65536)) 8589934592 8589934592 17179607040 0 (XP a) := h_8.shl (by decide)
  have h_28 : Rp ((262144*(a/256%65536)) + (827673348990 + n_7*n_24 - (430631295*n_7 + 961*n_24))) 8589934592 422426609087 844852956030 0 ((XP a) + (t' * (((2:ℝ) * (XK a)) + (t' * (((3:ℝ) * (XC a)) - ((4:ℝ) * ((XQ a) * t'))))))) := h_27.add h_26 (by decide)
  have h_29 : Rp (64*((262144*(a/256%65536)) + (827673348990 + n_7*n_24 - (430631295*n_7 + 961*n_24)))) 549755813888 27035302981568 54070589185920 0 ((XP a) + (t' * (((2:ℝ) * (XK a)) + (t' * (((3:ℝ) * (XC a)) - ((4:ℝ) * ((XQ a) * t'))))))) := h_28.shl (by decide)
  have qz_30 : ∃ z : ℝ, Rp (min (0 + (64*((262144*(a/256%65536)) + (827673348990 + n_7*n_24 - (430631295*n_7 + 961*n_24)))) - 24836279726016) (4398046511103)) 549755813888 2199023255552 4398046511103 0 z ∧ Sat (15/4:ℝ) z ((XP a) + (t' * (((2:ℝ) * (XK a)) + (t' * (((3:ℝ) * (XC a)) - ((4:ℝ) * ((XQ a) * t'))))))) := by exact h_29.sat (by norm_num) (by decide)
  obtain ⟨z_30, rz_30, sz_30⟩ := qz_30
  --> z_30 : ℝ
  --> rz_30 : Rp (min (0 + 64 * (262144 * (a / 256 % 65536) + (827673348990 + n_7 * n_24 - (430631295 * n_7 + 961 * n_24))) - 24836279726016) 4398046511103) 549755813888 2199023255552 4398046511103 0 z_30
  --> sz_30 : Sat (15 / 4) z_30 (XP a + t' * (2 * XK a + t' * (3 * XC a - 4 * (XQ a * t'))))
  have on_31_0 : P1 n_31 = z_30 := rz_30.out2 en_31 (by decide)
  have on_31_1 : KK n_31 = (XQ a) := h_12.out3 rz_30 en_31 (by decide)
  exact ⟨t', sn_7, (sz_30).of on_31_0, on_31_1⟩
theorem ini1_sp {a i n_31 : ℕ} (hh : Numerics.ini1 a i = n_31) :
  ∃ t' : ℝ, t' = ((XR a) * (((2:ℝ) * (XI i)) - (31:ℝ))) ∧ Sat (15/4:ℝ) (P1 n_31) ((XP a) + (t' * (((2:ℝ) * (XK a)) + (t' * (((3:ℝ) * (XC a)) - ((4:ℝ) * ((XQ a) * t'))))))) ∧ KK n_31 = (XQ a) := by
  open_def Numerics.ini1 at hh
  extract_lets -merge n_7 n_19 n_24 at hh
  --> n_7 n_19 n_24 : ℕ
  --> hh : min (0 + 64 * (262144 * (a / 256 % 65536) + (827673348990 + n_7 * n_24 - (430631295 * n_7 + 961 * n_24))) - 24836279726016) 4398046511103 + 17592186044416 * (a / 140737488355328 % 256) = n_31
  exact ini1_key a i n_7 n_19 n_24 n_31 rfl rfl rfl hh.symm
set_option hygiene false in
macro "use_ini1" h:term : tactic => `(tactic| obtain ⟨t', ini1_t, ini1_O1, ini1_O2⟩ := ini1_sp $h)

theorem ini2_key (a i n_7 n_18 n_31 : ℕ) (en_7 : n_7 = (961 + (a/36028797018963968%32)*(2*(i%32)) - 31*(a/36028797018963968%32))) (en_18 : n_18 = (1470330 + (64*(3*(a/16777216%2048))) - (3*(245055 + (a/140737488355328%256)*n_7 - 961*(a/140737488355328%256))))) (en_31 : n_31 = (min (0 + (16*((32768*(a/34359738368%4096)) + (1790867706 + n_7*n_18 - (931773*n_7 + 961*n_18)))) - 7347619792) (17179869183)) + 68719476736*(129772560 + (16*(490110 + (32*(a/16777216%2048)) - (245055 + (a/140737488355328%256)*n_7 - 961*(a/140737488355328%256)))))) :
  ∃ t' : ℝ, t' = ((XR a) * (((2:ℝ) * (XI i)) - (31:ℝ))) ∧ Sat (15:ℝ) (P2 n_31) ((XK a) + (t' * (((3:ℝ) * (XC a)) - ((6:ℝ) * ((XQ a) * t'))))) ∧ P3 n_31 = ((XC a) - ((4:ℝ) * ((XQ a) * t'))) := …  -- left out, as it's much like another proof
theorem ini2_sp {a i n_31 : ℕ} (hh : Numerics.ini2 a i = n_31) :
  ∃ t' : ℝ, t' = ((XR a) * (((2:ℝ) * (XI i)) - (31:ℝ))) ∧ Sat (15:ℝ) (P2 n_31) ((XK a) + (t' * (((3:ℝ) * (XC a)) - ((6:ℝ) * ((XQ a) * t'))))) ∧ P3 n_31 = ((XC a) - ((4:ℝ) * ((XQ a) * t'))) := by
  open_def Numerics.ini2 at hh
  extract_lets -merge n_7 n_18 at hh
  --> n_7 n_18 : ℕ
  --> hh : min (0 + 16 * (32768 * (a / 34359738368 % 4096) + (1790867706 + n_7 * n_18 - (931773 * n_7 + 961 * n_18))) - 7347619792) 17179869183 + 68719476736 * (129772560 + 16 * (490110 + 32 * (a / 16777216 % 2048) - (245055 + a / 140737488355328 % 256 * n_7 - 961 * (a / 140737488355328 % 256)))) = n_31
  exact ini2_key a i n_7 n_18 n_31 rfl rfl hh.symm
set_option hygiene false in
macro "use_ini2" h:term : tactic => `(tactic| obtain ⟨t', ini2_t, ini2_O1, ini2_O2⟩ := ini2_sp $h)

theorem ini3_key (a i n_7 n_13 : ℕ) (en_7 : n_7 = (961 + (a/36028797018963968%32)*(2*(i%32)) - 31*(a/36028797018963968%32))) (en_13 : n_13 = (102727680 + (32768*((16*(a%256)) + n_7)))) :
  ∃ t' : ℝ, t' = ((XR a) * (((2:ℝ) * (XI i)) - (31:ℝ))) ∧ AN n_13 = ((XX a) + t') := by
  have h_1 : Rp (a/36028797018963968%32) 512 0 31 0 (XR a) := Rp.var (by decide)
  have h_2 : Rp (i%32) 1 0 31 0 (XI i) := Rp.var (by decide)
  have h_3 : Rp (2*(i%32)) 1 0 62 0 ((2:ℝ) * (XI i)) := h_2.smul 2 rfl (by norm_num) (by decide)
  have h_4 : Rp (2*(i%32)) 1 31 62 0 (((2:ℝ) * (XI i)) + (-31:ℝ)) := h_3.shift (by norm_num [abs_le])
  have h_5 : Rp (2*(i%32)) 1 31 62 0 (((2:ℝ) * (XI i)) - (31:ℝ)) := h_4.cast (by ring)
  have h_6 : Rp (961 + (a/36028797018963968%32)*(2*(i%32)) - 31*(a/36028797018963968%32)) 512 961 1922 0 ((XR a) * (((2:ℝ) * (XI i)) - (31:ℝ))) := h_1.mul h_5 1 961 31 0 (Rp.ta Rp.p1) (by decide)
  have qn_7 : ∃ t' : ℝ, Rp n_7 512 961 1922 0 t' ∧ t' = ((XR a) * (((2:ℝ) * (XI i)) - (31:ℝ))) := (h_6.eq en_7).ex (by decide)
  obtain ⟨t', rn_7, sn_7⟩ := qn_7
  --> t' : ℝ;  rn_7 : Rp n_7 512 961 1922 0 t';  sn_7 : t' = XR a * (2 * XI i - 31)
  have h_8 : Rp (a%256) 32 128 255 0 (XX a) := Rp.var (by decide)
  have h_9 : Rp (16*(a%256)) 512 2048 4080 0 (XX a) := h_8.shl (by decide)
  have h_10 : Rp ((16*(a%256)) + n_7) 512 3009 6002 0 ((XX a) + t') := h_9.add rn_7 (by decide)
  have h_11 : Rp (32768*((16*(a%256)) + n_7)) 16777216 98598912 196673536 0 ((XX a) + t') := h_10.shl (by decide)
  have h_12 : Rp (102727680 + (32768*((16*(a%256)) + n_7))) 16777216 201326592 299401216 0 ((XX a) + t') := h_11.addc (by decide)
  have on_13_0 : AN n_13 = ((XX a) + t') := h_12.out1 en_13 (by decide)
  exact ⟨t', sn_7, on_13_0⟩
theorem ini3_sp {a i n_13 : ℕ} (hh : Numerics.ini3 a i = n_13) :
  ∃ t' : ℝ, t' = ((XR a) * (((2:ℝ) * (XI i)) - (31:ℝ))) ∧ AN n_13 = ((XX a) + t') := by
  open_def Numerics.ini3 at hh
  --> hh : (have n_7 := 961 + a / 36028797018963968 % 32 * (2 * (i % 32)) - 31 * (a / 36028797018963968 % 32); 102727680 + 32768 * (16 * (a % 256) + n_7)) = n_13
  extract_lets -merge n_7 at hh
  --> n_7 : ℕ;  hh : 102727680 + 32768 * (16 * (a % 256) + n_7) = n_13
  exact ini3_key a i n_7 n_13 rfl hh.symm
set_option hygiene false in
macro "use_ini3" h:term : tactic => `(tactic| obtain ⟨t', ini3_t, ini3_O⟩ := ini3_sp $h)

theorem twin_key (a b  n_35 : ℕ) (en_35 : n_35 = ((((((1024*(((a%256) + (b%256)) - 256 + (256 - ((a%256) + (b%256))))) + (((a/256%65536) + (b/256%65536)) - 65536 + (65536 - ((a/256%65536) + (b/256%65536))))) + (32*(((a/16777216%2048) + (b/16777216%2048)) - 2048 + (2048 - ((a/16777216%2048) + (b/16777216%2048)))))) + (32*((4095 + (a/34359738368%4096) - (b/34359738368%4096)) - 4095 + (4095 - (4095 + (a/34359738368%4096) - (b/34359738368%4096)))))) + (128*((255 + (a/140737488355328%256) - … (the rest is mostly numbers)
theorem twin_sp {a b n_35 : ℕ} (hh : Numerics.twin a b = n_35) :
  (n_35 = 0 ↔ ((((((abs ((XX a) + (XX b))) + (abs ((XP a) + (XP b)))) + (abs ((XC a) + (XC b)))) + (abs ((XK a) - (XK b)))) + (abs ((XQ a) - (XQ b)))) + (abs ((XR a) - (XR b)))) ≤ 0) := by
  open_def Numerics.twin at hh
  exact twin_key a b  n_35 hh.symm
set_option hygiene false in
macro "use_twin" h:term : tactic => `(tactic| obtain twin_O := twin_sp $h)

theorem conf_key (a n_9 n_29 : ℕ) (en_9 : n_9 = (3072 + ((a/140737488355328%256)*(a/36028797018963968%32)) - (3*((a/16777216%2048) - 1024 + (1024 - (a/16777216%2048)))))) (en_29 : n_29 = (max ((8341921 + (256*(10977 - n_9)))) (((8*((a/256%65536) - 32768 + (32768 - (a/256%65536)))) + (10644129 + (a/36028797018963968%32)*(340287 + (32*(a/34359738368%4096)) - (95232 + (a/36028797018963968%32)*n_9 - 3072*(a/36028797018963968%32))) - 343359*(a/36028797018963968%32))))) - 10365601) :
  ∃ y' : ℝ, y' … (the rest is mostly numbers)
theorem conf_sp {a n_29 : ℕ} (hh : Numerics.conf a = n_29) :
  ∃ y' : ℝ, y' = (((128:ℝ) * ((XQ a) * (XR a))) - ((3:ℝ) * (abs (XC a)))) ∧ (n_29 = 0 ↔ (max (-y') (((17/16:ℝ) + (abs (XP a))) + ((64:ℝ) * ((XR a) * ((XK a) - ((16:ℝ) * ((XR a) * y'))))))) ≤ 0) := by
  open_def Numerics.conf at hh
  extract_lets -merge n_9 at hh
  --> n_9 : ℕ
  --> hh : max (8341921 + 256 * (10977 - n_9)) (8 * (a / 256 % 65536 - 32768 + (32768 - a / 256 % 65536)) + (10644129 + a / 36028797018963968 % 32 * (340287 + 32 * (a / 34359738368 % 4096) - (95232 + a / 36028797018963968 % 32 * n_9 - 3072 * (a / 36028797018963968 % 32))) - 343359 * (a / 36028797018963968 % 32))) - 10365601 = n_29
  exact conf_key a n_9 n_29 rfl hh.symm
set_option hygiene false in
macro "use_conf" h:term : tactic => `(tactic| obtain ⟨y', conf_y, conf_O⟩ := conf_sp $h)


end R
end

section -- R.Look


namespace R
open Numerics (tub tmi tlo box shrink scan wid scans mid restr restr1 restr2 cmax sgw sig curv gaps angL angH box0 cum cz loss tz tt key key1 key2 keyL keyU rho angK kill rel mulw pair pair0 pair1 pairA pairB ini ini0 ini1 ini2 ini3 conf twin sat)
noncomputable section
variable {W V : ℝ → ℝ} {x y Z Z' p s : ℝ} {u v w c e B n k g : ℕ} {t : ℕ → ℕ}
/-- A linear fact about naturals, cast to the reals. -/
macro "nat" h:ident ":" t:term : tactic => `(tactic| (have $h : $t := (by omega); (first | replace $h := cle $h | replace $h := ceq $h); try simp only [Nat.cast_add, Nat.cast_mul, Nat.cast_ofNat, Nat.cast_one] at $h:ident))
theorem apow (h : |x| ≤ y) (n : ℕ) : |x ^ n| ≤ y ^ n := by rw [abs_pow]; /-> ⊢ |x| ^ n ≤ y ^ n -/ gcongr
theorem ann (h : 0 ≤ x) : |x| ≤ x := (abs_of_nonneg h).le
theorem mnn (h : 0 ≤ p) (g : x ≤ y) : p * x ≤ p * y := mul_le_mul_of_nonneg_left g h
theorem curv_ok (v w p) : 0 < MM (curv v w p) ∧ ∀ x, |x| ≤ RO p → 1.125 - 2 * pk v w x ≤ MM (curv v w p) := by
  use_curv Eq.refl (curv v w p)
  --> M' : ℝ;  curv_M : max (1 - 2 * P2 w + RO p * (6 * |P3 w| + 12 * (KK v * RO p))) 0 + 1 / 8 ≤ M'
  --> curv_O : MM (curv v w p) = M'
  rw [curv_O]; rw [← le_sub_iff_add_le, max_le_iff] at curv_M
  --> curv_M : 1 - 2 * P2 w + RO p * (6 * |P3 w| + 12 * (KK v * RO p)) ≤ M' - 1 / 8 ∧ 0 ≤ M' - 1 / 8
  --> ⊢ 0 < M' ∧ ∀ (x : ℝ), |x| ≤ RO p → 1.125 - 2 * pk v w x ≤ M'
  exact ⟨by lin [curv_M.2], fun x h => by rw [pk]; /-> x : ℝ;  h : |x| ≤ RO p  ⊢ 1.125 - 2 * (P2 w + x * (3 * P3 w - 6 * (KK v * x))) ≤ M' -/ lin [curv_M.1; amul h (aself (P3 w)), amul (apow h 2) (ann (KK_nn v))]⟩
theorem pv_ge (h : ∀ x, |x| ≤ s → 1.125 - 2 * pk v w x ≤ p) (a : |x| ≤ s) (b : |y| ≤ s) (u) :
    pv u v w x + ps v w x * (y - x) + (0.55 - p / 2) * (y - x) ^ 2 ≤ pv u v w y := by
  have q := sq_nonneg (y - x)
  --> q : 0 ≤ (y - x) ^ 2
  have c := mnn q (h x a); have d := mnn q (h (2⁻¹ * (x + y)) (by lin [; a, b]))
  --> c : (y - x) ^ 2 * (1.125 - 2 * pk v w x) ≤ (y - x) ^ 2 * p
  --> d : (y - x) ^ 2 * (1.125 - 2 * pk v w (2⁻¹ * (x + y))) ≤ (y - x) ^ 2 * p
  unfold pv ps pk at *; linear_combination c / 6 + d / 3 + q / 80
def Low (Z : ℝ) (W : ℝ → ℝ) (u v w c) := ∀ x, pv u v w x + W (CC c + x) ≤ Z
def sw (v w c e) := sgw e (cmax v w c e)
def Sg (v w c e) := e / 4398046511104 < 4194304 ∧ e % 4398046511104 < e / 4398046511104 * (e / 4398046511104) ∧ sig (e / 4398046511104) (cmax v w c e) % 1048576 < 900000
theorem ro_eq (h : k < 16777216) : RO k = k / 16777216 := by simp [RO_eq, Nat.mod_eq_of_lt h]
theorem Sg.ok (h : Sg v w c e) : ∃ t M : ℝ, 0 < t ∧ EP e ≤ t * t ∧ t * (1 + M / 2) ≤ SG (sw v w c e) ∧ 0 < M ∧ ∀ x, |x| ≤ RR c + t → 1.125 - 2 * pk v w x ≤ M ∧ M = MM (cmax v w c e) := by
  obtain ⟨a, b, d⟩ := h
  --> a : e / 4398046511104 < 4194304;  b : e % 4398046511104 < e / 4398046511104 * (e / 4398046511104)
  --> d : sig (e / 4398046511104) (cmax v w c e) % 1048576 < 900000
  rw [sw, sgw]; rw [cmax] at *; generalize e / _ = t at *
  --> t : ℕ;  a : t < 4194304;  b : e % 4398046511104 < t * t
  --> d : sig t (curv v w (c / 134217728 % 2097152 + t)) % 1048576 < 900000
  --> ⊢ ∃ t_1 M, 0 < t_1 ∧ EP e ≤ t_1 * t_1 ∧ t_1 * (1 + M / 2) ≤ SG (17592186044416 * (sig t (curv v w (c / 134217728 % 2097152 + t)) % 1048576)) ∧ 0 < M ∧ ∀ (x : ℝ), |x| ≤ RR c + t_1 → 1.125 - 2 * pk v w x ≤ M ∧ M = MM (curv v w (c / 134217728 % 2097152 + t))
  obtain ⟨m, M⟩ := curv_ok v w (c / 134217728 % 2097152 + t)
  --> m : 0 < MM (curv v w (c / 134217728 % 2097152 + t))
  --> M : ∀ (x : ℝ), |x| ≤ RO (c / 134217728 % 2097152 + t) → 1.125 - 2 * pk v w x ≤ MM (curv v w (c / 134217728 % 2097152 + t))
  generalize curv _ _ _ = k at *; generalize q : sig t k = s at *
  --> k : ℕ;  m : 0 < MM k
  --> M : ∀ (x : ℝ), |x| ≤ RO (c / 134217728 % 2097152 + t) → 1.125 - 2 * pk v w x ≤ MM k;  s : ℕ
  --> q : sig t k = s;  d : s % 1048576 < 900000
  --> ⊢ ∃ t M, 0 < t ∧ EP e ≤ t * t ∧ t * (1 + M / 2) ≤ SG (17592186044416 * (s % 1048576)) ∧ 0 < M ∧ ∀ (x : ℝ), |x| ≤ RR c + t → 1.125 - 2 * pk v w x ≤ M ∧ M = MM k
  use_sig q
  --> z' : ℝ;  sig_z : |z' - (RO t * (1 + 1 / 2 * MM k) + 1 / 1048576)| ≤ 1 / 1048576
  --> sig_O : Sat (15 / 16) (S0 s) (max z' 0)
  have j := cpos (Nat.pos_of_mul_pos_left b.pos)
  --> j : 0 < ↑t
  nat f : 17592186044416 * (s % 1048576) / 17592186044416 % 1048576 = s % 1048576
  --> f : ↑(17592186044416 * (s % 1048576) / 17592186044416 % 1048576) = ↑(s % 1048576)
  replace b := cle b.le; replace d := cle d.le; push_cast at b d
  --> d : ↑(s % 1048576) ≤ 900000;  b : ↑(e % 4398046511104) ≤ ↑t * ↑t
  have := (le_max_left ..).trans (sig_O (.inl (by rw [abs_of_nonneg (S0_nn _), S0_eq]; lin [d]))).ge
  --> this : z' ≤ S0 s
  rw [ro_eq (by omega)] at M sig_z; rw [S0_eq] at this
  --> M : ∀ (x : ℝ), |x| ≤ ↑(c / 134217728 % 2097152 + t) / 16777216 → 1.125 - 2 * pk v w x ≤ MM k
  --> sig_z : |z' - (↑t / 16777216 * (1 + 1 / 2 * MM k) + 1 / 1048576)| ≤ 1 / 1048576
  --> this : z' ≤ (↑(s % 1048576) - 0) / 1048576
  exact ⟨t / 16777216, MM k, by lin [j], by rw [EP_eq]; lin [b], by rw [SG_eq]; lin [f, this; sig_z], m, fun x h => ⟨M x (by rw [RR_eq] at h; push_cast; linarith only [h]), rfl⟩⟩
theorem Sg.sq (h : Sg v w c e) : 0 < SG (sw v w c e) ∧ EP e ≤ SG (sw v w c e) ^ 2 := by
  obtain ⟨t, M, a, b, c, d, -⟩ := h.ok
  --> h : Sg v w c✝ e;  t M : ℝ;  a : 0 < t;  b : EP e ≤ t * t;  c : t * (1 + M / 2) ≤ SG (sw v w c✝ e)
  --> d : 0 < M  ⊢ 0 < SG (sw v w c✝ e) ∧ EP e ≤ SG (sw v w c✝ e) ^ 2
  have := le_trans (by nlinarith : t ≤ _) c
  --> this : t ≤ SG (sw v w c✝ e)
  constructor <;> nlinarith
structure Hit (Z W u v w c e x) : Prop where
  reg : Reg W
  low : Low Z W u v w c
  sg : Sg v w c e
  rad : |x| ≤ RR c
  up : Z ≤ pv u v w x + EP e + W (CC c + x)
theorem Hit.slope (h : Hit Z W u v w c e x) (hs : s = 1 ∨ s = -1) (g : ∀ t, 0 ≤ t → W (CC c + x) + p * t - 0.55 * t ^ 2 ≤ W (CC c + x + s * t)) : s * ps v w x + p ≤ SG (sw v w c e) := by
  obtain ⟨t, M, a, b, d, -, f⟩ := h.sg.ok
  --> t M : ℝ;  a : 0 < t;  b : EP e ≤ t * t;  d : t * (1 + M / 2) ≤ SG (sw v w c e)
  --> f : ∀ (x : ℝ), |x| ≤ RR c + t → 1.125 - 2 * pk v w x ≤ M ∧ M = MM (cmax v w c e)
  have i := pv_ge (x := x) (y := x + s * t) (fun x h => (f x h).1) (by lin [a; h.rad]) (by rcases hs with rfl | rfl <;> lin [a; h.rad]) u
  --> i : pv u v w x + ps v w x * (x + s * t - x) + (0.55 - M / 2) * (x + s * t - x) ^ 2 ≤ pv u v w (x + s * t)
  have j := h.low (x + s * t); rw [← add_assoc] at j
  --> j : pv u v w (x + s * t) + W (CC c + x + s * t) ≤ Z
  apply le_of_mul_le_mul_left _ a; /-> ⊢ t * (s * ps v w x + p) ≤ t * SG (sw v w c e) -/ rcases hs with rfl | rfl <;> lin [i, j, h.up, g t a.le, b, mnn a.le d]
theorem Hit.sub (h : Hit Z W u v w c e x) (g : Sub W (CC c + x) p) : |ps v w x + p| ≤ SG (sw v w c e) := by
  lin [h.slope (p := p) (.inl rfl) fun t _ => by lin [g (1 * t)], h.slope (p := -p) (.inr rfl) fun t _ => by lin [g (-1 * t)]]
theorem an_fr (p : ℕ) : Md (AN p - FR p) ((p % 1073741824 / 32768 : ℕ) / 512) := ⟨-2, by
  --> ⊢ AN p - FR p = ↑(p % 1073741824 / 32768) / 512 + ↑(-2) * 6
  nat h : p % 1073741824 = 32768 * (p % 1073741824 / 32768) + p % 32768
  --> h : ↑(p % 1073741824) = 32768 * ↑(p % 1073741824 / 32768) + ↑(p % 32768)
  rw [AN_eq, FR_eq, h]; push_cast; /-> ⊢ (32768 * ↑(p % 1073741824 / 32768) + ↑(p % 32768) - 201326592) / 16777216 - (↑(p % 32768) - 0) / 16777216 = ↑(p % 1073741824 / 32768) / 512 + -2 * 6 -/ ring⟩
theorem Hit.side (h : Hit Z W u v w c e x) (hs : s = 1 ∨ s = -1) (T : Tube t fun y => W (s * y)) (C : Cw 3 fun y => W (s * y)) (M : ∀ x, |x| ≤ RR c → 0.75 - 2 * pk v w x ≤ p)
    (a : |y| ≤ RR c) (b : 0 ≤ s * (x - y)) (d : AN k = s * (CC c + y)) : max (TL (t (k % 1073741824 / 32768 % 3072)) - 3 / 4 * FR k + s * ps v w y - SG (sw v w c e)) (0 * p) ≤ max p 0 * (s * (x - y)) := by
  refine max_le (le_trans ?_ (mul_le_mul_of_nonneg_right (le_max_left ..) b)) (by rw [zero_mul]; /-> ⊢ 0 ≤ max p 0 * (s * (x - y)) -/ positivity)
  --> ⊢ TL (t (k % 1073741824 / 32768 % 3072)) - 3 / 4 * FR k + s * ps v w y - SG (sw v w c e) ≤ p * (s * (x - y))
  have f := (C.ok T.reg (t := s * (CC c + x) - (AN k - FR k)) (T.all (an_fr k)) (by lin [b, d, FR_nn k])).1
  --> f : Rt (fun y => W (s * y)) (AN k - FR k + (s * (CC c + x) - (AN k - FR k))) (↑(t (k % 1073741824 / 32768 % 3072) % 32768) / 4096 - 2 - ↑3 / 4 * (s * (CC c + x) - (AN k - FR k)))
  rw [add_sub_cancel, Nat.cast_ofNat] at f; generalize q : (_ - 3 / 4 * _ : ℝ) = z at f
  --> z : ℝ
  --> q : ↑(t (k % 1073741824 / 32768 % 3072) % 32768) / 4096 - 2 - 3 / 4 * (s * (CC c + x) - (AN k - FR k)) = z
  --> f : Rt (fun y => W (s * y)) (s * (CC c + x)) z
  have i := h.slope (p := z) hs fun t a => by convert f t a using 2 <;> rcases hs with rfl | rfl <;> simp <;> ring
  --> i : s * ps v w x + z ≤ SG (sw v w c e)
  have j := mnn b (add_le_add (add_le_add (M x h.rad) (M y a)) (mnn four_pos.le (M (2⁻¹ * (x + y)) (by lin [; a, h.rad]))))
  --> j : s * (x - y) * (0.75 - 2 * pk v w x + (0.75 - 2 * pk v w y) + 4 * (0.75 - 2 * pk v w (2⁻¹ * (x + y)))) ≤ s * (x - y) * (p + p + 4 * p)
  rw [TL_eq]; unfold ps pk at *; linear_combination i + j / 6 + q - 3 / 4 * d
structure Win (n W) : Prop where
  lo : Tube (tub n) W
  hi : Tube (tub (tmi n)) (mir W)
  cw : Cw 3 W
def In (c B) (x : ℝ) := B ≠ 0 ∧ -RR c ≤ LO B ∧ LO B ≤ x ∧ x ≤ HI B ∧ HI B ≤ RR c
theorem Hit.scan1 (h : Hit Z W u v w c e x) (T : Win n W) (I : -RR c ≤ LO B ∧ LO B ≤ x ∧ x ≤ HI B ∧ HI B ≤ RR c) :
    In c (scan n (tmi n) v w c (sw v w c e) (cmax v w c e) B) x := by
  obtain ⟨a, b, d, f⟩ := I
  --> a : -RR c ≤ LO B;  b : LO B ≤ x;  d : x ≤ HI B;  f : HI B ≤ RR c
  obtain ⟨t, _, i, -, -, m, M⟩ := h.sg.ok
  --> t : ℝ;  i : 0 < t;  m : 0 < w✝
  --> M : ∀ (x : ℝ), |x| ≤ RR c + t → 1.125 - 2 * pk v w x ≤ w✝ ∧ w✝ = MM (cmax v w c e)
  obtain ⟨-, rfl⟩ := M x (by lin [i; h.rad])
  --> m : 0 < MM (cmax v w c e)
  --> M : ∀ (x : ℝ), |x| ≤ RR c + t → 1.125 - 2 * pk v w x ≤ MM (cmax v w c e) ∧ MM (cmax v w c e) = MM (cmax v w c e)
  replace M x (h : |x| ≤ RR c) := (M x (by lin [i; h])).1
  --> M : ∀ (x : ℝ), |x| ≤ RR c → 1.125 - 2 * pk v w x ≤ MM (cmax v w c e)
  rw [scan]; generalize cmax _ _ _ _ = k at *; generalize G : gaps _ _ _ _ _ _ _ _ = g
  --> k : ℕ;  m : 0 < MM k;  M : ∀ (x : ℝ), |x| ≤ RR c → 1.125 - 2 * pk v w x ≤ MM k;  g : ℕ
  --> G : gaps v w (sw v w c e) B (angL c B) (angH c B) (tlo n (angL c B)) (tlo (tmi n) (angH c B)) = g
  --> ⊢ In c (shrink B g k) x
  use_gaps G; rw [shrink]; generalize q : 32 + (k % _ - _) = K
  --> l' : ℝ;  gaps_l : l' ≤ TL (tlo n (angL c B)) - 3 / 4 * FR (angL c B) + ps v w (LO B) - SG (sw v w c e)
  --> h' : ℝ
  --> gaps_h : h' ≤ TL (tlo (tmi n) (angH c B)) - 3 / 4 * FR (angH c B) - ps v w (HI B) - SG (sw v w c e)
  --> gaps_O1 : G1 g = max l' 0;  gaps_O2 : G2 g = max h' 0;  K : ℕ;  q : 32 + (k % 16777216 - 128) = K
  --> ⊢ In c (box (B % 4194304 + 256 * (g % 2147483648) / K) (B / 4194304 % 4194304 - 256 * (g / 4294967296 % 2147483648) / K)) x
  nat o : k % 16777216 ≤ K + 96
  --> o : ↑(k % 16777216) ≤ ↑K + 96
  replace m : (0:ℝ) < K / 256 := by lin [cpos (by omega : 0 < K)]
  replace M x (h : |x| ≤ RR c) : 0.75 - 2 * pk v w x ≤ K / 256 := by lin [M x h, MM_eq k, o]
  have l := h.side (y := LO B) (k := angL c B) (t := tub n) (.inl rfl) (by simpa using T.1) (by simpa using T.3) M (by lin [a, b, d, f]) (by lin [b]) (by simp [angL_sp rfl])
  --> l : max (TL (tub n (angL c B % 1073741824 / 32768 % 3072)) - 3 / 4 * FR (angL c B) + 1 * ps v w (LO B) - SG (sw v w c e)) (0 * (↑K / 256)) ≤ max (↑K / 256) 0 * (1 * (x - LO B))
  have r := h.side (y := HI B) (k := angH c B) (t := tub (tmi n)) (.inr rfl) (by simpa using! T.2) (by simpa using! T.3.mi) M (by lin [a, b, d, f]) (by lin [d]) (by simp [angH_sp rfl])
  --> r : max (TL (tub (tmi n) (angH c B % 1073741824 / 32768 % 3072)) - 3 / 4 * FR (angH c B) + -1 * ps v w (HI B) - SG (sw v w c e)) (0 * (↑K / 256)) ≤ max (↑K / 256) 0 * (-1 * (x - HI B))
  have this {g : ℕ} {y : ℝ} (h : (g - 0) / 16777216 ≤ K / 256 * y) : (256 * g / K : ℕ) ≤ 16777216 * y := by
    grw [cdiv, div_le_iff₀] <;> push_cast <;> lin [h, m]
  rw [max_eq_left m.le, zero_mul] at l r; rw [tlo] at gaps_l gaps_h
  --> gaps_l : l' ≤ TL (tub n (angL c B % 1073741824 / 32768 % 3072)) - 3 / 4 * FR (angL c B) + ps v w (LO B) - SG (sw v w c e)
  --> gaps_h : h' ≤ TL (tub (tmi n) (angH c B % 1073741824 / 32768 % 3072)) - 3 / 4 * FR (angH c B) - ps v w (HI B) - SG (sw v w c e)
  --> l : max … 0 ≤ ↑K / 256 * (1 * (x - LO B));  r : max … 0 ≤ ↑K / 256 * (-1 * (x - HI B))
  replace l := this ((G1_eq g).ge.trans (le_trans (by rw [gaps_O1]; gcongr; lin [gaps_l]) l))
  --> l : ↑(256 * (g % 2147483648) / K) ≤ 16777216 * (1 * (x - LO B))
  replace r := this ((G2_eq g).ge.trans (le_trans (by rw [gaps_O2]; gcongr; lin [gaps_h]) r))
  --> r : ↑(256 * (g / 4294967296 % 2147483648) / K) ≤ 16777216 * (-1 * (x - HI B))
  generalize 256 * (g % _) / _ = i at *; generalize 256 * _ / _ = j at *
  --> i : ℕ;  l : ↑i ≤ 16777216 * (1 * (x - LO B));  j : ℕ;  r : ↑j ≤ 16777216 * (-1 * (x - HI B))
  --> ⊢ In c (box (B % 4194304 + i) (B / 4194304 % 4194304 - j)) x
  clear * - a b d f l r
  rw [LO_eq] at a b l; rw [HI_eq] at d f r
  --> a : -RR c ≤ (↑(B % 4194304) - 2097152) / 16777216;  b : (↑(B % 4194304) - 2097152) / 16777216 ≤ x
  --> d : x ≤ (↑(B / 4194304 % 4194304) - 2097152) / 16777216
  --> f : (↑(B / 4194304 % 4194304) - 2097152) / 16777216 ≤ RR c
  --> l : ↑i ≤ 16777216 * (1 * (x - (↑(B % 4194304) - 2097152) / 16777216))
  --> r : ↑j ≤ 16777216 * (-1 * (x - (↑(B / 4194304 % 4194304) - 2097152) / 16777216))
  have : B % 4194304 + i + j ≤ B / 4194304 % 4194304 := (Nat.cast_le (α := ℝ)).1 (by push_cast; /-> ⊢ ↑(B % 4194304) + ↑i + ↑j ≤ ↑(B / 4194304 % 4194304) -/ lin [l, r])
  rw [box, if_neg (by omega)]; generalize q : _ + 4194304 * _ = N
  --> N : ℕ;  q : 17592186044416 + (B % 4194304 + i) + 4194304 * (B / 4194304 % 4194304 - j) = N
  --> ⊢ In c N x
  nat p : N % 4194304 = B % 4194304 + i
  --> p : ↑(N % 4194304) = ↑(B % 4194304) + ↑i
  nat s : N / 4194304 % 4194304 + j = B / 4194304 % 4194304
  --> s : ↑(N / 4194304 % 4194304) + ↑j = ↑(B / 4194304 % 4194304)
  rw [In, LO_eq, HI_eq]; /-> ⊢ N ≠ 0 ∧ -RR c ≤ (↑(N % 4194304) - 2097152) / 16777216 ∧ (↑(N % 4194304) - 2097152) / 16777216 ≤ x ∧ x ≤ (↑(N / 4194304 % 4194304) - 2097152) / 16777216 ∧ (↑(N / 4194304 % 4194304) - 2097152) / 16777216 ≤ RR c -/ refine ⟨by omega, ?_, ?_, ?_, ?_⟩ <;> lin [a, f, l, r, p, s, c0 i, c0 j]
def Rs (e B) (x : ℝ) := B ≠ 0 ∧ |x - LO B| ≤ BR B ∧ SG B = SG e
theorem Hit.rs (h : Hit Z W u v w c e x) (T : Win n W) : Rs (sw v w c e) (restr n (tmi n) v w c e) x := by
  have S {B} := h.scan1 (B := B) T
  --> S : ∀ {B : ℕ}, -RR c ≤ LO B ∧ LO B ≤ x ∧ x ≤ HI B ∧ HI B ≤ RR c → In c (scan n (tmi n) v w c (sw v w c e) (cmax v w c e) B) x
  rw [restr, restr2, restr1, ← sw]; generalize cmax _ _ _ _ = M at *
  --> M : ℕ
  --> S : ∀ {B : ℕ}, -RR c ≤ LO B ∧ LO B ≤ x ∧ x ≤ HI B ∧ HI B ≤ RR c → In c (scan n (tmi n) v w c (sw v w c e) M B) x
  --> ⊢ Rs (sw v w c e) (mid (scans 20 n (tmi n) v w c (sw v w c e) M (box0 c) (scan n (tmi n) v w c (sw v w c e) M (box0 c))) (sw v w c e)) x
  have this k : ∀ B N, In c N x → In c (scans k n (tmi n) v w c (sw v w c e) M B N) x := by
    induction' k with k f <;> intro B N g <;> rw [scans, if_neg g.1] <;> split_ifs <;> first | contradiction | with_reducible assumption | exact f _ _ (S g.2)
  use_box0 Eq.refl (box0 c)
  --> box0_O1 : LO (box0 c) = -RR c;  box0_O2 : HI (box0 c) = RR c
  obtain ⟨a, -, b, d, -⟩ := this 20 (box0 c) _ (@S (box0 c) (by simpa [box0_O1, box0_O2, abs_le] using h.rad))
  --> a : scans 20 n (tmi n) v w c (sw v w c e) M (box0 c) (scan n (tmi n) v w c (sw v w c e) M (box0 c)) ≠ 0
  --> b : LO (scans 20 n (tmi n) v w c (sw v w c e) M (box0 c) (scan n (tmi n) v w c (sw v w c e) M (box0 c))) ≤ x
  --> d : x ≤ HI (scans 20 n (tmi n) v w c (sw v w c e) M (box0 c) (scan n (tmi n) v w c (sw v w c e) M (box0 c)))
  generalize scans 20 _ _ _ _ _ _ _ _ _ = B at *
  --> B : ℕ;  a : B ≠ 0;  b : LO B ≤ x;  d : x ≤ HI B  ⊢ Rs (sw v w c e) (mid B (sw v w c e)) x
  rw [mid, if_neg a, wid]; generalize q : _ + 17592186044416 * _ = N
  --> N : ℕ
  --> q : B % 4194304 + (B / 4194304 % 4194304 - B % 4194304) / 2 + 4194304 * (B / 4194304 % 4194304 - B % 4194304 - (B / 4194304 % 4194304 - B % 4194304) / 2) + 17592186044416 * (sw v w c e / 17592186044416) = N
  --> ⊢ Rs (sw v w c e) N x
  rw [LO_eq] at b; rw [HI_eq] at d
  --> b : (↑(B % 4194304) - 2097152) / 16777216 ≤ x
  --> d : x ≤ (↑(B / 4194304 % 4194304) - 2097152) / 16777216
  have : B % 4194304 ≤ B / 4194304 % 4194304 := (Nat.cast_le (α := ℝ)).1 (by lin [b, d])
  have : B / 4194304 % 4194304 < 4194304 := by omega
  generalize B % 4194304 = l at *; generalize B / 4194304 % 4194304 = r at *
  --> l : ℕ;  b : (↑l - 2097152) / 16777216 ≤ x;  r : ℕ;  d : x ≤ (↑r - 2097152) / 16777216
  --> this✝ : r < 4194304
  --> q : l + (r - l) / 2 + 4194304 * (r - l - (r - l) / 2) + 17592186044416 * (sw v w c e / 17592186044416) = N
  --> this : l ≤ r
  have f : SG N = SG (sw v w c e) := by unfold SG; congr 2; /-> ⊢ N / 17592186044416 = sw v w c e / 17592186044416 -/ omega
  have : N % 4194304 = l + (r - l) / 2 := by omega
  nat p : N % 4194304 + N / 4194304 % 4194304 = r
  --> p : ↑(N % 4194304) + ↑(N / 4194304 % 4194304) = ↑r
  nat s : 2 * (N % 4194304) ≤ l + r
  --> s : 2 * ↑(N % 4194304) ≤ ↑l + ↑r
  refine ⟨fun z => h.sg.sq.1.ne' (by rw [← f, z]; simp [SG_eq]), by rw [LO_eq, BR_eq]; lin [b, d, p, s], f⟩
def Da (t : ℕ → ℕ) (W : ℝ → ℝ) (g : ℕ) : ℝ := ((t g / 65536 : ℕ) - (t 0 / 65536 : ℕ) - 8195 * g) / 2097152 - W (g / 512)
theorem Tube.cu (h : Tube (tub n) W) (a : g ≤ 3072) : Numerics.cum n (cz n) g < 134217728 ∧ CU (Numerics.cum n (cz n) g) = Da (tub n) W g + W (g / 512) := by
  have : tub n 0 / 65536 ≤ tub n g / 65536 ∧ tub n g / 65536 ≤ tub n 0 / 65536 + 32768 * g := by
    induction g <;> (try rw [h.cum]) <;> omega
  rw [CU_eq, Da, Numerics.cum, cz]; generalize q : _ - 8195 * g = k
  --> k : ℕ;  q : 33554432 + (tub n g / 65536 - tub n 0 / 65536) - 8195 * g = k
  --> ⊢ k < 134217728 ∧ (↑(k % 134217728) - 33554432) / 2097152 = (↑(tub n g / 65536) - ↑(tub n 0 / 65536) - 8195 * ↑g) / 2097152 - W (↑g / 512) + W (↑g / 512)
  nat b : k % 134217728 + tub n 0 / 65536 + 8195 * g = 33554432 + tub n g / 65536
  --> b : ↑(k % 134217728) + ↑(tub n 0 / 65536) + 8195 * ↑g = 33554432 + ↑(tub n g / 65536)
  exact ⟨by omega, by lin [b]⟩
theorem Tube.da (h : Tube (tub n) W) (C : Cw 3 W) (a : g ≤ 3072) (b : k ≤ 3072) : Da (tub n) W k - Da (tub n) W g ≤ (if k < g then loss n else 0 : ℕ) / 524288 := by
  unfold Da; split
  --> h✝ : k < g
  --> ⊢ (↑(tub n k / 65536) - ↑(tub n 0 / 65536) - 8195 * ↑k) / 2097152 - W (↑k / 512) - ((↑(tub n g / 65536) - ↑(tub n 0 / 65536) - 8195 * ↑g) / 2097152 - W (↑g / 512)) ≤ ↑(loss n) / 524288
  · obtain ⟨c, d⟩ := h.cu le_rfl
    --> c : Numerics.cum n (cz n) 3072 < 134217728
    --> d : CU (Numerics.cum n (cz n) 3072) = Da (tub n) W 3072 + W (↑3072 / 512)
    have e := h.sum C k.zero_le b; have f := h.sum C a le_rfl
    --> e : W (↑0 / 512) + (↑(tub n k / 65536) - ↑(tub n 0 / 65536) - 8195 * (↑k - ↑0)) / 2097152 ≤ W (↑k / 512)
    --> f : W (↑g / 512) + (↑(tub n 3072 / 65536) - ↑(tub n g / 65536) - 8195 * (↑3072 - ↑g)) / 2097152 ≤ W (↑3072 / 512)
    rw [CU_eq, Nat.mod_eq_of_lt c, Da] at d; rw [loss]; generalize Numerics.cum _ _ _ = z at *
    --> z : ℕ;  c : z < 134217728
    --> d : (↑z - 33554432) / 2097152 = (↑(tub n 3072 / 65536) - ↑(tub n 0 / 65536) - 8195 * ↑3072) / 2097152 - W (↑3072 / 512) + W (↑3072 / 512)
    --> ⊢ … ≤ ↑((33554435 - z) / 4) / 524288
    nat i : 33554432 ≤ z + 4 * ((33554435 - z) / 4)
    --> i : 33554432 ≤ ↑z + 4 * ↑((33554435 - z) / 4)
    rw [Per.eq h.reg.per (-1) (t := (3072 : ℕ) / 512), Nat.cast_zero] at e; /-> e : W (↑3072 / 512) + (↑(tub n k / 65536) - ↑(tub n 0 / 65536) - 8195 * (↑k - 0)) / 2097152 ≤ W (↑k / 512) -/ lin [d, e, f, i]
  --> h✝ : ¬k < g
  --> ⊢ (↑(tub n k / 65536) - ↑(tub n 0 / 65536) - 8195 * ↑k) / 2097152 - W (↑k / 512) - ((↑(tub n g / 65536) - ↑(tub n 0 / 65536) - 8195 * ↑g) / 2097152 - W (↑g / 512)) ≤ ↑0 / 524288
  · push_cast; /-> ⊢ … ≤ 0 / 524288 -/ lin [h.sum C (not_lt.1 ‹_›) b]
def Key (r : ℝ → ℝ → Prop) (n W) (Z : ℝ) (h : ℕ) := ∃ g ≤ 3072, h / 4503599627370496 = 1 + g ∧
  r (KA h + 16) (Z + Da (tub n) W g) ∧ r (KB h + 16) (Z + Da (tub (tmi n)) (mir W) (3072 - g))
theorem Win.cmp {h l} (T : Win n W) : Key (· ≥ ·) n W Z h → Key (· ≤ ·) n W Z' l → (Z - Z' + 128) * 524288 ≤ Numerics.cmp h l (tt n) := by
  rintro ⟨g, a, b, c, d⟩ ⟨k, e, f, i, j⟩
  --> g : ℕ;  a : g ≤ 3072;  b : h / 4503599627370496 = 1 + g;  c : KA h + 16 ≥ Z + Da (tub n) W g
  --> d : KB h + 16 ≥ Z + Da (tub (tmi n)) (mir W) (3072 - g);  k : ℕ;  e : k ≤ 3072
  --> f : l / 4503599627370496 = 1 + k;  i : KA l + 16 ≤ Z' + Da (tub n) W k
  --> j : KB l + 16 ≤ Z' + Da (tub (tmi n)) (mir W) (3072 - k)
  have p := T.1.da T.3 a e; have q := T.2.da T.3.mi (Nat.sub_le _ g) (Nat.sub_le _ k)
  --> p : Da (tub n) W k - Da (tub n) W g ≤ ↑(if k < g then loss n else 0) / 524288
  --> q : Da (tub (tmi n)) (mir W) (3072 - k) - Da (tub (tmi n)) (mir W) (3072 - g) ≤ ↑(if 3072 - k < 3072 - g then loss (tmi n) else 0) / 524288
  have r : tt n % 4294967296 = loss n ∧ tt n / 4294967296 = loss (tmi n) ∧ (3072 - k < 3072 - g ↔ g < k) := by rw [tt, loss]; /-> ⊢ ((33554435 - cum n (cz n) 3072) / 4 + 4294967296 * loss (tmi n)) % 4294967296 = (33554435 - cum n (cz n) 3072) / 4 ∧ ((33554435 - cum n (cz n) 3072) / 4 + 4294967296 * loss (tmi n)) / 4294967296 = loss (tmi n) ∧ (3072 - k < 3072 - g ↔ g < k) -/ omega
  simp only [Numerics.cmp, r, b, f, add_lt_add_iff_left, Nat.cast_min, KA_eq, KB_eq] at c d i j q ⊢
  --> c : (↑(h % 67108864) - 33554432) / 524288 + 16 ≥ Z + Da (tub n) W g
  --> d : (↑(h / 67108864 % 67108864) - 33554432) / 524288 + 16 ≥ Z + Da (tub (tmi n)) (mir W) (3072 - g)
  --> i : (↑(l % 67108864) - 33554432) / 524288 + 16 ≤ Z' + Da (tub n) W k
  --> j : (↑(l / 67108864 % 67108864) - 33554432) / 524288 + 16 ≤ Z' + Da (tub (tmi n)) (mir W) (3072 - k)
  --> q : … ≤ ↑(if g < k then loss (tmi n) else 0) / 524288
  --> ⊢ (Z - Z' + 128) * 524288 ≤ min ↑((67108864 + h % 67108864 + if k < g then loss n else 0) - l % 67108864) ↑((67108864 + h / 67108864 % 67108864 + if g < k then loss (tmi n) else 0) - l / 67108864 % 67108864)
  apply le_min <;> grw [← csub_ge] <;> simp only [Nat.cast_add, Nat.cast_ofNat] <;> lin [c, d, i, j, p, q]
theorem Win.key0 {r} (T : Win n W) (h : ∀ p f g a b, CU f = a + W (CC c + (LO B + 1 / 1024 - FR p)) → CU g = b + W (CC c + (LO B + 1 / 1024 - FR p)) →
    ∀ h, key1 k u v w e B p f g = h → r (KA h + 16) (Z + a) ∧ r (KB h + 16) (Z + b)) : Key r n W Z (key k n (tmi n) u v w c e B) := by
  have m := (md_g _).trans (an_fr (angK c B)).symm
  --> m : Md (↑(angK c B % 1073741824 / 32768 % 3072) / 512) (AN (angK c B) - FR (angK c B))
  rw [angK_sp rfl] at m; rw [key, key2]
  --> m : Md (↑(angK c B % 1073741824 / 32768 % 3072) / 512) (CC c + LO B + 1 / 1024 - FR (angK c B))
  --> ⊢ Key r n W Z (key1 k u v w e B (angK c B) (cum n (tz n) (angK c B % 1073741824 / 32768 % 3072)) (cum (tmi n) (tz (tmi n)) (3072 - angK c B % 1073741824 / 32768 % 3072)) % 4503599627370496 + 4503599627370496 * (1 + angK c B % 1073741824 / 32768 % 3072))
  generalize angK c B = p at *; generalize a : _ % 3072 = g at *; generalize q : key1 _ _ _ _ _ _ _ _ _ = z
  --> p g : ℕ;  a : p % 1073741824 / 32768 % 3072 = g;  m : Md (↑g / 512) (CC c + LO B + 1 / 1024 - FR p)
  --> z : ℕ;  q : key1 k u v w e B p (cum n (tz n) g) (cum (tmi n) (tz (tmi n)) (3072 - g)) = z
  --> ⊢ Key r n W Z (z % 4503599627370496 + 4503599627370496 * (1 + g))
  have a : g ≤ 3072 := by omega
  have m : W (g / 512) = W (CC c + (LO B + 1 / 1024 - FR p)) := T.1.reg.per m.of
  have f : mir W ((3072 - g : ℕ) / 512) = W (g / 512) := by rw [mir]; /-> ⊢ W (-(↑(3072 - g) / 512)) = W (↑g / 512) -/ exact Per.eq T.1.reg.per (-1) (by push_cast [a]; /-> ⊢ -((3072 - ↑g) / 512) = ↑g / 512 + -1 * 6 -/ ring)
  have := h p _ _ _ _ (m ▸ (T.1.cu a).2) (f.trans m ▸ (T.2.cu (Nat.sub_le _ g)).2) z (by rwa [tz, tz] at q)
  --> this : r (KA z + 16) (Z + Da (tub n) W g) ∧ r (KB z + 16) (Z + Da (tub (tmi n)) (mir W) (3072 - g))
  refine ⟨g, a, by omega, ?_⟩
  --> ⊢ r (KA … + 16) (Z + Da (tub n) W g) ∧ r (KB (z % 4503599627370496 + 4503599627370496 * (1 + g)) + 16) (Z + Da (tub (tmi n)) (mir W) (3072 - g))
  unfold KA KB at *; convert this using 4 <;> omega
theorem Low.key (h : Low Z W u v w c) (T : Win n W) : Key (· ≤ ·) n W Z (key 0 n (tmi n) u v w c e B) := T.key0 fun p f g a b i j z q => by
  --> ⊢ KA z + 16 ≤ Z + a ∧ KB z + 16 ≤ Z + b
  rw [key1, if_pos rfl] at q; use_keyL q
  --> q : keyL u v w B p f g = z;  x' : ℝ;  keyL_x : x' = LO B + 1 / 1024 - FR p;  z' : ℝ
  --> keyL_z : z' ≤ pv u v w x';  a' : ℝ;  keyL_a : a' ≤ z' + CU f - 16;  b' : ℝ
  --> keyL_b : b' ≤ z' + CU g - 16;  keyL_O1 : KA z = a';  keyL_O2 : KB z = b'
  rw [← keyL_x] at i j; /-> j : CU g = b + W (CC c + x');  i : CU f = a + W (CC c + x') -/ constructor <;> lin [i, j, h x', keyL_z, keyL_a, keyL_b, keyL_O1, keyL_O2]
theorem pv_bd (u v w) (h : |x| ≤ 0.13) : |pv u v w x - P0 u| ≤ 3 := by
  rw [pv]; /-> ⊢ |P0 u + x * (P1 v + x * (P2 w + x * (P3 w - KK v * x))) - P0 u| ≤ 3 -/ lin [; amul h (P1_bd v), amul (apow h 2) (P2_bd w), amul (apow h 3) (P3_bd w), amul (apow h 4) (KK_bd v)]
theorem Hit.key (h : Hit Z W u v w c e x) (T : Win n W) (r : Rs (sw v w c e) B x) : Key (· ≥ ·) n W Z (key 1 n (tmi n) u v w c e B) := T.key0 fun p f g a b i j z q => by
  --> ⊢ KA z + 16 ≥ Z + a ∧ KB z + 16 ≥ Z + b
  rw [key1, if_neg one_ne_zero] at q; use_keyU q; rw [r.2.2] at keyU_z
  --> q : keyU u v w B p f g e (curv v w (rho B)) = z;  x' : ℝ;  keyU_x : x' = LO B + 1 / 1024 - FR p
  --> d' : ℝ;  keyU_d : d' = BR B + |1 / 1024 - FR p|;  z' : ℝ
  --> keyU_z : pv u v w x' + EP e + min (d' * (SG (sw v w c e) + 1 / 2 * (d' * MM (curv v w (rho B))))) 8 ≤ z'
  --> a' : ℝ;  keyU_a : z' + CU f - 16 ≤ a';  b' : ℝ;  keyU_b : z' + CU g - 16 ≤ b';  keyU_O1 : KA z = a'
  --> keyU_O2 : KB z = b'
  suffices Z - (pv u v w x' + EP e + W (CC c + x')) ≤ min (d' * (SG (sw v w c e) + 1 / 2 * (d' * MM (curv v w (rho B))))) 8 by
    --> this : Z - (pv u v w x' + EP e + W (CC c + x')) ≤ min (d' * (SG (sw v w c e) + 1 / 2 * (d' * MM (curv v w (rho B))))) 8
    rw [← keyU_x] at i j; constructor <;> lin [i, j, this, keyU_z, keyU_a, keyU_b, keyU_O1, keyU_O2]
  obtain ⟨m, M⟩ := curv_ok v w (rho B); obtain ⟨s, S⟩ := h.reg.sub (CC c + x)
  --> m : 0 < MM (curv v w (rho B))
  --> M : ∀ (x : ℝ), |x| ≤ RO (rho B) → 1.125 - 2 * pk v w x ≤ MM (curv v w (rho B));  s : ℝ
  --> S : Sub W (CC c + x) s
  rw [rho_sp rfl] at M
  --> M : ∀ (x : ℝ), |x| ≤ |LO B| + BR B + 1 / 1024 → 1.125 - 2 * pk v w x ≤ MM (curv v w (rho B))
  have d : |x' - x| ≤ d' := by lin [keyU_x, keyU_d; r.2.1, aself (1 / 1024 - FR p)]
  have k := S (x' - x); rw [add_add_sub_cancel] at k
  --> k : W (CC c + x) + s * (x' - x) - 0.55 * (x' - x) ^ 2 ≤ W (CC c + x')
  have l : |x' - LO B| ≤ 1 / 1024 := by lin [keyU_x, FR_nn p; FR_bd p]
  apply le_min
  --> ⊢ Z - (pv u v w x' + EP e + W (CC c + x')) ≤ d' * (SG (sw v w c e) + 1 / 2 * (d' * MM (curv v w (rho B))))
  · lin [h.up, k, pv_ge (x := x) (y := x') M (by lin [; r.2.1, aself (LO B)]) (by lin [BR_nn B; l, aself (LO B)]) u; amul (h.sub S) d, amul (ann m.le) (apow d 2)]
  --> ⊢ Z - (pv u v w x' + EP e + W (CC c + x')) ≤ 8
  · lin [h.up, h.reg.osc (CC c + x) (CC c + x'); pv_bd (x := x) u v w (by lin [; h.rad, RR_bd c]), pv_bd (x := x') u v w (by lin [; l, LO_bd B])]
theorem md_p (n) : Md ((n % 100663296 : ℕ) / 16777216) (n / 16777216) := md_mod n (by norm_num) (by norm_num)
theorem Hit.pair1 {U V X C} (h : Hit Z W u v w c e (LO B + s * BR B)) (a : |s| ≤ 1) (g : Low Z' W U V X C) (b : rel c B C < 4194304) :
    (Z - Z' + 128 + 128 * s) * 2 ^ 48 ≤ pair1 0 u v w e B U V X (rel c B C) + s * pair1 1 u v w e B U V X (rel c B C) + 1 := by
  have m : W (CC C + (LO (rel c B C) + s * BR B)) = W (CC c + (LO B + s * BR B)) := by
    rw [LO_eq, Nat.mod_eq_of_lt b, rel, LO_eq, CC_eq, CC_eq]; generalize q : _ - C % _ = k
    --> k : ℕ;  q : 201326592 + c % 134217728 + B % 4194304 - C % 134217728 = k
    --> ⊢ W ((↑(C % 134217728) - 0) / 16777216 + ((↑(k % 100663296) - 2097152) / 16777216 + s * BR B)) = W ((↑(c % 134217728) - 0) / 16777216 + ((↑(B % 4194304) - 2097152) / 16777216 + s * BR B))
    nat d : k + C % 134217728 = 201326592 + c % 134217728 + B % 4194304
    --> d : ↑k + ↑(C % 134217728) = 201326592 + ↑(c % 134217728) + ↑(B % 4194304)
    exact h.reg.per ((md_p k).sh 2 (by push_cast; /-> ⊢ (↑(C % 134217728) - 0) / 16777216 + … - … = ↑(k % 100663296) / 16777216 - ↑k / 16777216 + 2 * 6 -/ lin [d]))
  generalize rel c B C = y at *
  --> y : ℕ;  b : y < 4194304;  m : W (CC C + (LO y + s * BR B)) = W (CC c + (LO B + s * BR B))
  --> ⊢ (Z - Z' + 128 + 128 * s) * 2 ^ 48 ≤ ↑(Numerics.pair1 0 u v w e B U V X y) + s * ↑(Numerics.pair1 1 u v w e B U V X y) + 1
  simp only [Numerics.pair1, one_ne_zero, reduceIte]
  --> ⊢ (Z - Z' + 128 + 128 * s) * 2 ^ 48 ≤ ↑(pairA u v w e B U V X y % 288230376151711744) + s * ↑(pairB v w B V X y % 72057594037927936) + 1
  use_pairA Eq.refl (pairA u v w e B U V X y); use_pairB Eq.refl (pairB v w B V X y)
  --> k' : ℝ
  --> pairA_k : max (pk v w (LO B) - pk V X (LO y) + BR B * (|pt v w (LO B) - pt V X (LO y)| + BR B * max (KK V - KK v) 0)) 0 ≤ k'
  --> pairA_z : pv u v w (LO B) - pv U V X (LO y) + EP e + BR B * (BR B * k') ≤ z'✝
  --> pairA_O : VW (pairA u v w e B U V X y) = z'✝;  z' : ℝ
  --> pairB_z : |z' - BR B * (ps v w (LO B) - ps V X (LO y))| ≤ 1 / 281474976710656
  --> pairB_O : VB (pairB v w B V X y) = z'
  rw [VW_eq] at pairA_O; rw [← pairB_O, VB_eq] at pairB_z
  --> pairA_O : (↑(pairA u v w e B U V X y % 288230376151711744) - 36028797018963968) / 281474976710656 = z'✝
  --> pairB_z : |(↑(pairB v w B V X y % 72057594037927936) - 36028797018963968) / 281474976710656 - …| ≤ 1 / 281474976710656
  have d : |s * BR B| ≤ BR B := by simpa only [one_mul] using amul a (ann (BR_nn B))
  have P u v w x t : pv u v w (x + t) = pv u v w x + ps v w x * t + t ^ 2 * (pk v w x + pt v w x * t - KK v * t ^ 2) := by unfold pv ps pk pt; /-> ⊢ P0 u + (x + t) * (P1 v + (x + t) * (P2 w + (x + t) * (P3 w - KK v * (x + t)))) = P0 u + x * (P1 v + x * (P2 w + x * (P3 w - KK v * x))) + (P1 v + x * (2 * P2 w + x * (3 * P3 w - 4 * (KK v * x)))) * t + t ^ 2 * (P2 w + x * (3 * P3 w - 6 * (KK v * x)) + (P3 w - 4 * (KK v * x)) * t - KK v * t ^ 2) -/ ring
  have i := h.up; have j := g (LO y + s * BR B); have q := sq_nonneg (s * BR B)
  --> i : Z ≤ pv u v w (LO B + s * BR B) + EP e + W (CC c + (LO B + s * BR B))
  --> j : pv U V X (LO y + s * BR B) + W (CC C + (LO y + s * BR B)) ≤ Z';  q : 0 ≤ (s * BR B) ^ 2
  rw [P] at i j; rw [max_le_iff] at pairA_k
  --> pairA_k : pk v w (LO B) - pk V X (LO y) + … ≤ k' ∧ 0 ≤ k'
  --> i : Z ≤ pv u v w (LO B) + ps v w (LO B) * (s * BR B) + (s * BR B) ^ 2 * (pk v w (LO B) + pt v w (LO B) * (s * BR B) - KK v * (s * BR B) ^ 2) + EP e + W (CC c + (LO B + s * BR B))
  --> j : pv U V X (LO y) + ps V X (LO y) * (s * BR B) + (s * BR B) ^ 2 * (pk V X (LO y) + pt V X (LO y) * (s * BR B) - KK V * (s * BR B) ^ 2) + W (CC C + (LO y + s * BR B)) ≤ Z'
  have : pk v w (LO B) - pk V X (LO y) + (pt v w (LO B) - pt V X (LO y)) * (s * BR B) + (KK V - KK v) * (s * BR B) ^ 2 ≤ k' := by
    lin [pairA_k.1, mnn q (le_max_left (KK V - KK v) 0); amul d (aself (pt v w (LO B) - pt V X (LO y))), amul (apow d 2) (ann (le_max_right (KK V - KK v) 0))]
  lin [i, j, m, pairA_O, pairA_z, mnn q this; amul a pairB_z, amul (apow d 2) (ann pairA_k.2)]
theorem Hit.pair {U V X C j t N l} (h : Hit Z W u v w c e (LO B + s * BR B)) (a : |s| ≤ 1) (T : Win n W) (K : l ≠ 0 → Key (· ≥ ·) n W Z k) {k'} (b : Z - Z' ≤ 128)
    (g : t % 65536 < N → C / 281474976710656 = j → Low Z' W U V X C ∧ (l ≠ 0 → Key (· ≤ ·) n W Z' l)) :
    (Z - Z' + 128 + 128 * s) * 2 ^ 48 ≤ pair 0 j t N k (tt n) u v w c e B l U V X C + s * pair 1 j t N k' (tt n) u v w c e B l U V X C + 1 := by
  simp only [Numerics.pair, pair0, lt_irrefl, zero_lt_one, reduceIte]
  split_ifs with p q r
  --> p : t % 65536 < N ∧ C / 281474976710656 = j;  q : 65536 ≤ t ∧ rel c B C < 4194304
  --> ⊢ (Z - Z' + 128 + 128 * s) * 2 ^ 48 ≤ ↑(Numerics.pair1 0 u v w e B U V X (rel c B C)) + s * ↑(Numerics.pair1 1 u v w e B U V X (rel c B C)) + 1
  · exact h.pair1 a (g p.1 p.2).1 q.2
  --> p : t % 65536 < N ∧ C / 281474976710656 = j;  q : ¬(65536 ≤ t ∧ rel c B C < 4194304);  r : l = 0
  --> ⊢ (Z - Z' + 128 + 128 * s) * 2 ^ 48 ≤ ↑72057594037927936 + s * ↑36028797018963968 + 1
  · push_cast; /-> ⊢ (Z - Z' + 128 + 128 * s) * 2 ^ 48 ≤ 72057594037927936 + s * 36028797018963968 + 1 -/ lin [b]
  --> p : t % 65536 < N ∧ C / 281474976710656 = j;  q : ¬(65536 ≤ t ∧ rel c B C < 4194304);  r : ¬l = 0
  --> ⊢ (Z - Z' + 128 + 128 * s) * 2 ^ 48 ≤ ↑(536870912 * Numerics.cmp k l (tt n)) + s * ↑36028797018963968 + 1
  · push_cast; /-> ⊢ (Z - Z' + 128 + 128 * s) * 2 ^ 48 ≤ 536870912 * ↑(Numerics.cmp k l (tt n)) + s * 36028797018963968 + 1 -/ lin [T.cmp (K r) ((g p.1 p.2).2 r)]
  --> p : ¬(t % 65536 < N ∧ C / 281474976710656 = j)
  --> ⊢ (Z - Z' + 128 + 128 * s) * 2 ^ 48 ≤ ↑72057594037927936 + s * ↑36028797018963968 + 1
  · push_cast; lin [b]
theorem mulw_eq (t a) : mulw t a = t * a / 70368744177664 := by
  have : t * a = 2251799813685248 * (t / 8388608 * (a / 268435456)) + 8388608 * (t / 8388608 * (a % 268435456) + 32 * (t % 8388608 * (a / 268435456))) + t % 8388608 * (a % 268435456) := by
    conv_lhs => rw [← t.div_add_mod 8388608, ← a.div_add_mod 268435456]
    --> ⊢ (8388608 * (t / 8388608) + t % 8388608) * (268435456 * (a / 268435456) + a % 268435456) = …
    ring
  rw [mulw]; /-> ⊢ 32 * (t / 8388608 * (a / 268435456)) + (t / 8388608 * (a % 268435456) + 32 * (t % 8388608 * (a / 268435456)) + t % 8388608 * (a % 268435456) / 8388608) / 8388608 = t * a / 70368744177664 -/ omega
theorem sat_ok (h : sat u v w = 0) : |P0 u| < 15 ∧ |P1 v| < 15 / 4 ∧ |KK v| < 3840 ∧ |P2 w| < 15 ∧ |P3 w| < 240 := by
  have := (sat_sp h).1 rfl
  --> this : max (max (1 / 16 * |P0 u|) (1 / 4 * |P1 v|)) (max (1 / 4096 * KK v) (max (1 / 16 * |P2 w|) (1 / 256 * |P3 w|))) - 7 / 8 ≤ 0
  simp only [sub_nonpos, max_le_iff] at this
  --> this : (1 / 16 * |P0 u| ≤ 7 / 8 ∧ 1 / 4 * |P1 v| ≤ 7 / 8) ∧ 1 / 4096 * KK v ≤ 7 / 8 ∧ 1 / 16 * |P2 w| ≤ 7 / 8 ∧ 1 / 256 * |P3 w| ≤ 7 / 8
  rw [abs_of_nonneg (KK_nn v)]; /-> ⊢ |P0 u| < 15 ∧ |P1 v| < 15 / 4 ∧ KK v < 3840 ∧ |P2 w| < 15 ∧ |P3 w| < 240 -/ and_intros <;> linarith
def Zf (a : ℕ) (W : ℝ → ℝ) (t : ℝ) := W (XX a + t) + t * (XP a + t * (XK a + t * (XC a - XQ a * t)))
def ZZ (a W) := sSup (Zf a W '' {t | |t| ≤ 32 * XR a})
theorem Reg.zz (h : Reg W) (a) : ∃ t, |t| ≤ 32 * XR a ∧ ZZ a W = Zf a W t ∧ ∀ y, |y| ≤ 32 * XR a → Zf a W y ≤ ZZ a W := by
  have := h.cont
  --> this : Continuous W
  simpa only [ZZ, abs_le] using! (isCompact_Icc (a := -(32 * XR a)) (b := 32 * XR a)).exists_sSup_image_eq_and_ge (f := Zf a W) (by simp [XR_nn]) (by unfold Zf; fun_prop) |>.imp
    fun t h => And.intro h.1 (And.intro h.2.1 fun y g => (h.2.2 y g).trans h.2.1.ge)
theorem Reg.zle (h : Reg W) {a} (g : conf a = 0) (y) : Zf a W y ≤ ZZ a W := by
  obtain ⟨-, -, -, f⟩ := h.zz a
  --> f : ∀ (y : ℝ), |y| ≤ 32 * XR a → Zf a W y ≤ ZZ a W
  rcases le_total |y| (32 * XR a) with c | c; /-> c : |y| ≤ 32 * XR a -/ exact f y c
  --> c : 32 * XR a ≤ |y|
  use_conf g; obtain ⟨p, q⟩ := max_le_iff.1 (conf_O.1 rfl)
  --> y' : ℝ;  conf_y : y' = 128 * (XQ a * XR a) - 3 * |XC a|
  --> conf_O : 0 = 0 ↔ max (-y') (17 / 16 + |XP a| + 64 * (XR a * (XK a - 16 * (XR a * y')))) ≤ 0
  --> p : -y' ≤ 0;  q : 17 / 16 + |XP a| + 64 * (XR a * (XK a - 16 * (XR a * y'))) ≤ 0
  obtain ⟨t, i, e⟩ := exists_nonneg_add_of_le c
  --> t : ℝ;  i : 0 ≤ t;  e : 32 * XR a + t = |y|
  have r := XR_nn a; have k := XQ_nn a
  --> r : 0 ≤ XR a;  k : 0 ≤ XQ a
  obtain ⟨s, j, rfl⟩ : ∃ s : ℝ, |s| = 1 ∧ y = s * (32 * XR a + t) := by
    rcases abs_choice y with c | c; /-> c : |y| = y -/ exacts [⟨1, by simp [e, c]⟩, ⟨-1, by simp [e, c]⟩]
  --> ⊢ Zf a W (s * (32 * XR a + t)) ≤ ZZ a W
  refine le_trans ?_ (f (s * (32 * XR a)) (by simp [j, abs_of_nonneg r]))
  --> ⊢ Zf a W (s * (32 * XR a + t)) ≤ Zf a W (s * (32 * XR a))
  have l := h.lip (XX a + s * (32 * XR a + t)) (XX a + s * (32 * XR a))
  --> l : W (XX a + s * (32 * XR a + t)) ≤ W (XX a + s * (32 * XR a)) + 1.0472 * |XX a + s * (32 * XR a + t) - (XX a + s * (32 * XR a))|
  rw [show _ - _ = s * t by ring, abs_mul, j, abs_of_nonneg i] at l
  --> l : W (XX a + s * (32 * XR a + t)) ≤ W (XX a + s * (32 * XR a)) + 1.0472 * (1 * t)
  have m := amul (ann (by positivity : 0 ≤ t * (3072 * XR a ^ 2 + 96 * XR a * t + t ^ 2))) (amul j.le (aself (XC a)))
  --> m : |t * (3072 * XR a ^ 2 + 96 * XR a * t + t ^ 2) * (s * XC a)| ≤ t * (3072 * XR a ^ 2 + 96 * XR a * t + t ^ 2) * (1 * |XC a|)
  have n := amul (ann i) (amul j.le (aself (XP a)))
  --> n : |t * (s * XP a)| ≤ t * (1 * |XP a|)
  have o : XK a ≤ 16 * (XR a * y') := by nlinarith only [q, r, abs_nonneg (XP a)]
  have := mnn (sq_nonneg t) o; subst conf_y; unfold Zf
  --> conf_O : 0 = 0 ↔ max (-(128 * (XQ a * XR a) - 3 * |XC a|)) (17 / 16 + |XP a| + 64 * (XR a * (XK a - 16 * (XR a * (128 * (XQ a * XR a) - 3 * |XC a|))))) ≤ 0
  --> p : -(128 * (XQ a * XR a) - 3 * |XC a|) ≤ 0
  --> q : 17 / 16 + |XP a| + 64 * (XR a * (XK a - 16 * (XR a * (128 * (XQ a * XR a) - 3 * |XC a|)))) ≤ 0
  --> o : XK a ≤ 16 * (XR a * (128 * (XQ a * XR a) - 3 * |XC a|))
  --> this : t ^ 2 * XK a ≤ t ^ 2 * (16 * (XR a * (128 * (XQ a * XR a) - 3 * |XC a|)))
  --> ⊢ W (XX a + s * (32 * XR a + t)) + s * (32 * XR a + t) * (XP a + s * (32 * XR a + t) * (XK a + s * (32 * XR a + t) * (XC a - XQ a * (s * (32 * XR a + t))))) ≤ W (XX a + s * (32 * XR a)) + s * (32 * XR a) * (XP a + s * (32 * XR a) * (XK a + s * (32 * XR a) * (XC a - XQ a * (s * (32 * XR a)))))
  rcases abs_eq (by simp) |>.1 j with rfl | rfl <;>
    lin [l, i, mnn i q, this, mnn (sq_nonneg t) (mnn r p), mnn (pow_nonneg i 3) p, mnn (pow_nonneg i 4) k, mnn (sq_nonneg (t * XR a)) k, mnn (pow_nonneg i 3) (mnn r k); m, n]
theorem zz_mir {a b} (h : twin a b = 0) : ZZ b (mir W) = ZZ a W := by
  have h := le_antisymm ((twin_sp h).1 rfl) (by repeat' first | exact abs_nonneg _ | apply add_nonneg)
  --> h : |XX a + XX b| + |XP a + XP b| + |XC a + XC b| + |XK a - XK b| + |XQ a - XQ b| + |XR a - XR b| = 0
  simp (disch := repeat' first | exact abs_nonneg _ | apply add_nonneg) only [add_eq_zero_iff_of_nonneg, abs_eq_zero, sub_eq_zero] at h
  --> h : ((((XX a + XX b = 0 ∧ XP a + XP b = 0) ∧ XC a + XC b = 0) ∧ XK a = XK b) ∧ XQ a = XQ b) ∧ XR a = XR b
  simp only [add_eq_zero_iff_eq_neg] at h
  --> h : ((((XX a = -XX b ∧ XP a = -XP b) ∧ XC a = -XC b) ∧ XK a = XK b) ∧ XQ a = XQ b) ∧ XR a = XR b
  rw [ZZ, ZZ]; congr 1; ext y; refine neg_surjective.exists.trans (exists_congr fun t => ?_)
  --> y t : ℝ
  --> ⊢ -t ∈ {t | |t| ≤ 32 * XR b} ∧ Zf b (mir W) (-t) = y ↔ t ∈ {t | |t| ≤ 32 * XR a} ∧ Zf a W t = y
  simp only [Zf, h, mir, Set.mem_setOf, abs_neg]; /-> ⊢ |t| ≤ 32 * XR b ∧ W (-(XX b + -t)) + -t * (XP b + -t * (XK b + -t * (XC b - XQ b * -t))) = y ↔ |t| ≤ 32 * XR b ∧ W (-XX b + t) + t * (-XP b + t * (XK b + t * (-XC b - XQ b * t))) = y -/ ring_nf
theorem ini_tag (a t) : ini 3 a t / 281474976710656 = t / 32 := by simp only [ini, Nat.reduceEqDiff, reduceIte]; /-> ⊢ (ini3 a t % 1073741824 % 100663296 + 4398046511104 * (a / 36028797018963968 % 32) + 281474976710656 * (t / 32)) / 281474976710656 = t / 32 -/ omega
theorem Reg.ini (h : Reg W) {a t} (C : conf a = 0) (S : sat (ini 0 a t) (ini 1 a t) (ini 2 a t) = 0) : Low (ZZ a W) W (ini 0 a t) (ini 1 a t) (ini 2 a t) (ini 3 a t) ∧ ∀ x, |x| ≤ XR a →
    ZZ a W = Zf a W (XR a * (2 * XI t - 31) + x) → Hit (ZZ a W) W (ini 0 a t) (ini 1 a t) (ini 2 a t) (ini 3 a t) (ini 4 a t) x := by
  simp only [Numerics.ini, Nat.reduceEqDiff, reduceIte] at S ⊢
  --> S : sat (ini0 a t) (ini1 a t) (ini2 a t) = 0
  --> ⊢ Low (ZZ a W) W (ini0 a t) (ini1 a t) (ini2 a t) (ini3 a t % 1073741824 % 100663296 + 4398046511104 * (a / 36028797018963968 % 32) + 281474976710656 * (t / 32)) ∧ ∀ (x : ℝ), |x| ≤ XR a → … → Hit (ZZ a W) W (ini0 a t) (ini1 a t) (ini2 a t) (ini3 a t % 1073741824 % 100663296 + 4398046511104 * (a / 36028797018963968 % 32) + 281474976710656 * (t / 32)) 4398046511104 x
  obtain ⟨s0, s1, s4, s2, s3⟩ := sat_ok S
  --> s0 : |P0 (ini0 a t)| < 15;  s1 : |P1 (ini1 a t)| < 15 / 4;  s4 : |KK (ini1 a t)| < 3840
  --> s2 : |P2 (ini2 a t)| < 15;  s3 : |P3 (ini2 a t)| < 240
  generalize p : _ + 281474976710656 * _ = c
  --> c : ℕ
  --> p : ini3 a t % 1073741824 % 100663296 + 4398046511104 * (a / 36028797018963968 % 32) + 281474976710656 * (t / 32) = c
  --> ⊢ Low (ZZ a W) W (ini0 a t) (ini1 a t) (ini2 a t) c ∧ ∀ (x : ℝ), |x| ≤ XR a → … → Hit (ZZ a W) W (ini0 a t) (ini1 a t) (ini2 a t) c 4398046511104 x
  use_ini0 Eq.refl (ini0 a t); use_ini1 Eq.refl (ini1 a t); use_ini2 Eq.refl (ini2 a t); use_ini3 Eq.refl (ini3 a t)
  --> t'✝² : ℝ;  ini0_t : t'✝² = XR a * (2 * XI t - 31)
  --> ini0_O : Sat 15 (P0 (ini0 a t)) (t'✝² * (XP a + t'✝² * (XK a + t'✝² * (XC a - XQ a * t'✝²))))
  --> t'✝¹ : ℝ;  ini1_t : t'✝¹ = XR a * (2 * XI t - 31)
  --> ini1_O1 : Sat (15 / 4) (P1 (ini1 a t)) (XP a + t'✝¹ * (2 * XK a + t'✝¹ * (3 * XC a - 4 * (XQ a * t'✝¹))))
  --> ini1_O2 : KK (ini1 a t) = XQ a;  t'✝ : ℝ;  ini2_t : t'✝ = XR a * (2 * XI t - 31)
  --> ini2_O1 : Sat 15 (P2 (ini2 a t)) (XK a + t'✝ * (3 * XC a - 6 * (XQ a * t'✝)))
  --> ini2_O2 : P3 (ini2 a t) = XC a - 4 * (XQ a * t'✝);  t' : ℝ;  ini3_t : t' = XR a * (2 * XI t - 31)
  --> ini3_O : AN (ini3 a t) = XX a + t'
  nat d : c % 134217728 = ini3 a t % 1073741824 % 100663296
  --> d : ↑(c % 134217728) = ↑(ini3 a t % 1073741824 % 100663296)
  nat r : c / 134217728 % 2097152 = 32768 * (a / 36028797018963968 % 32)
  --> r : ↑(c / 134217728 % 2097152) = 32768 * ↑(a / 36028797018963968 % 32)
  have E x : pv (ini0 a t) (ini1 a t) (ini2 a t) x + W (CC c + x) = Zf a W (XR a * (2 * XI t - 31) + x) := by
    rw [AN_eq] at ini3_O
    --> ini3_O : (↑(ini3 a t % 1073741824) - 201326592) / 16777216 = XX a + t'
    rw [pv, Zf, ini0_O (.inl s0), ini1_O2, ini2_O1 (.inl s2), ini2_O2, ini1_O1 (.inl s1), ini0_t, ini1_t, ini2_t,
      h.per ((md_p (ini3 a t % 1073741824)).sh 2 (q := XX a + (XR a * (2 * XI t - 31) + x)) (by rw [CC_eq]; push_cast; lin [d, ini3_t, ini3_O]))]; ring
  have L : Low _ _ _ _ _ _ := fun x => (E x).trans_le (h.zle C _)
  --> L : Low (ZZ a W) W (ini0 a t) (ini1 a t) (ini2 a t) c
  refine ⟨L, fun x f g => ⟨h, L, ⟨by simp, by simp, ?_⟩, by rw [RR_eq]; lin [r, XR_eq a; f], by lin [g, E x, EP_nn 4398046511104]⟩⟩
  --> x : ℝ;  f : |x| ≤ XR a;  g : ZZ a W = Zf a W (XR a * (2 * XI t - 31) + x)
  --> ⊢ sig (4398046511104 / 4398046511104) (cmax (ini1 a t) (ini2 a t) c 4398046511104) % 1048576 < 900000
  generalize cmax _ _ _ _ = M; generalize q : sig _ M = s; use_sig q
  --> M s : ℕ;  q : sig (4398046511104 / 4398046511104) M = s;  z' : ℝ
  --> sig_z : |z' - (RO (4398046511104 / 4398046511104) * (1 + 1 / 2 * MM M) + 1 / 1048576)| ≤ 1 / 1048576
  --> sig_O : Sat (15 / 16) (S0 s) (max z' 0)  ⊢ s % 1048576 < 900000
  rw [show RO _ = 1 / 16777216 by norm_num [RO_eq]] at sig_z
  --> sig_z : |z' - (1 / 16777216 * (1 + 1 / 2 * MM M) + 1 / 1048576)| ≤ 1 / 1048576
  have : |max z' 0| ≤ 0.5 := by rw [abs_of_nonneg (by simp)]; /-> ⊢ max z' 0 ≤ 0.5 -/ apply max_le <;> lin [; sig_z, MM_bd M]
  rw [← sig_O (.inr (by lin [this])), S0_eq] at this; /-> this : |(↑(s % 1048576) - 0) / 1048576| ≤ 0.5 -/ exact (Nat.cast_lt (α := ℝ)).1 (by push_cast; /-> ⊢ ↑(s % 1048576) < 900000 -/ lin [; this])

end
end R
end

section -- G.FactE

class HE : Prop where
  h0 : (∀ «i» : ℕ, «i» < (12288 : ℕ) → (((|(((((Nat.cast ((Numerics.«tc» «i») % (18014398509481984 : ℕ)) : ℝ)) - (9007199254740992 : ℝ)) / (4503599627370496 : ℝ)) - (Numerics.«tcr» «i»))|) ≤ (0.0000000000000002 : ℝ)) ∧ ((|(((((Nat.cast ((Numerics.«ts» «i») % (70368744177664 : ℕ)) : ℝ)) - (35184372088832 : ℝ)) / (17592186044416 : ℝ)) - (Numerics.«tsr» «i»))|) ≤ (0.00000000000003 : ℝ))))
  h1 : (∀ «i» : ℕ, «i» < (16385 : ℕ) → (((Numerics.«ast» «i») = (16777216 : ℕ)) ∨ (((Numerics.«ast» «i») ≤ (67108864 : ℕ)) ∧ (((Real.pi / (3 : ℝ)) * (Real.sin ((Real.pi / (3 : ℝ)) * (((Nat.cast (Numerics.«ast» «i») : ℝ) / (16777216 : ℝ)) - (2.5 : ℝ))))) ≤ ((2 : ℝ) - ((Nat.cast «i» : ℝ) / (4096 : ℝ)))))))


end

section -- R.Step


namespace R
open Numerics (tub tc ts ch sh cl ch2 sh2 ex1 ex2 slr2 ast asl bet bet0 bet1 angY angL angB angF fold rng rsub cut1 cut2 range1 range2 range3 ranges farn isfar geo eps eps0 eps1 eps2 res den sig curv new0 new1 new2 new3 new4 new5 new6 sat)
noncomputable section
variable {W V : ℝ → ℝ} {x y Y Z p s β η : ℝ} {u v w c e B n k g h b R : ℕ}
local notation "K2" => (17134729863 / 15625000000 : ℝ)
theorem kerr (h : |x - y| ≤ s) (g : |y| ≤ p) : |K2 * x - κ * y| ≤ K2 * s + 1e-12 * p := by lin [; h, amul hκ g]
def Cov (R : ℕ) (y : ℝ) := 65535 ≤ R / 281474976710656 ∨ ∃ j < R / 281474976710656, |y - YY (R % 134217728 + (1 + 2 * j) * (R / 134217728 % 2097152))| ≤ RR R
theorem cut_ok (a : RL R ≤ y) (b : y ≤ RH R) (c : y ≤ 5) (r) : Cov (cut1 R r) y := by
  rw [RL_eq] at a; rw [RH_eq] at b; rw [cut1]
  --> a : (↑(R % 4294967296) - 41943040) / 16777216 ≤ y
  --> b : y ≤ (↑(R / 4294967296 % 4294967296) - 41943040) / 16777216
  --> ⊢ Cov (if R / 4294967296 % 4294967296 < R % 4294967296 then 0 else cut2 (R % 4294967296) (R / 4294967296 % 4294967296 - R % 4294967296) (rsub (R / 4294967296 % 4294967296 - R % 4294967296) r)) y
  generalize R % _ = l at *; generalize R / _ % _ = h at *
  --> l : ℕ;  a : (↑l - 41943040) / 16777216 ≤ y;  h : ℕ;  b : y ≤ (↑h - 41943040) / 16777216
  --> ⊢ Cov (if h < l then 0 else cut2 l (h - l) (rsub (h - l) r)) y
  obtain ⟨W, rfl⟩ := Nat.exists_eq_add_of_le (by rify; lin [a, b] : l ≤ h)
  --> W : ℕ;  b : y ≤ (↑(l + W) - 41943040) / 16777216
  --> ⊢ Cov (if l + W < l then 0 else cut2 l (l + W - l) (rsub (l + W - l) r)) y
  have d : 0 < rsub W r ∧ rsub W r < 2097152 := by rw [rsub]; generalize W / _ = k; /-> k : ℕ  ⊢ 0 < 1 + min k 2000000 ∧ 1 + min k 2000000 < 2097152 -/ omega
  rw [if_neg (by omega), Nat.add_sub_cancel_left, cut2]; generalize rsub W r = r at *
  --> d : 0 < r ∧ r < 2097152  ⊢ Cov (l + 134217728 * r + 281474976710656 * min (1 + W / (2 * r)) 65535) y
  have e := clt (Nat.lt_mul_div_succ W (by omega : 0 < 2 * r)); have f := cpos d.1
  --> e : ↑W + 1 ≤ ↑(2 * r * (W / (2 * r) + 1));  f : 0 < ↑r
  have i : l < 134217728 := by rify; /-> ⊢ ↑l < 134217728 -/ lin [a, c]
  obtain ⟨j, p, q⟩ : ∃ j : ℕ, j ≤ ((y + 2.5) * 16777216 - l) / (2 * r) ∧ _ < j + (1:ℝ) := ⟨_, Nat.floor_le (div_nonneg (by lin [a]) (by lin [f])), Nat.lt_floor_add_one _⟩
  --> j : ℕ;  p : ↑j ≤ ((y + 2.5) * 16777216 - ↑l) / (2 * ↑r)
  --> q : ((y + 2.5) * 16777216 - ↑l) / (2 * ↑r) < ↑j + 1
  rw [le_div_iff₀ (by lin [f])] at p; rw [div_lt_iff₀ (by lin [f])] at q
  --> p : ↑j * (2 * ↑r) ≤ (y + 2.5) * 16777216 - ↑l;  q : (y + 2.5) * 16777216 - ↑l < (↑j + 1) * (2 * ↑r)
  generalize W / _ = n at *; push_cast at e b
  --> n : ℕ;  e : ↑W + 1 ≤ 2 * ↑r * (↑n + 1);  b : y ≤ (↑l + ↑W - 41943040) / 16777216
  --> ⊢ Cov (l + 134217728 * r + 281474976710656 * min (1 + n) 65535) y
  have : j < n + 1 := by rify; apply lt_of_mul_lt_mul_left _ f.le; /-> ⊢ ↑r * ↑j < ↑r * (↑n + 1) -/ lin [p, e, b]
  generalize s : _ + 281474976710656 * _ = R
  --> s : l + 134217728 * r + 281474976710656 * min (1 + n) 65535 = R  ⊢ Cov R y
  refine or_iff_not_imp_left.2 fun _ => ⟨j, by omega, ?_⟩
  --> x✝ : ¬65535 ≤ R / 281474976710656
  --> ⊢ |y - YY (R % 134217728 + (1 + 2 * j) * (R / 134217728 % 2097152))| ≤ RR R
  rw [RR_eq, show R % 134217728 = l by omega, show R / 134217728 % 2097152 = r by omega, YY_eq, Nat.mod_eq_of_lt (by have := d.2; rify at this ⊢; /-> this : ↑r < 2097152  ⊢ ↑l + (1 + 2 * ↑j) * ↑r < 134217728 -/ lin [p, c, this])]
  --> ⊢ |y - (↑(l + (1 + 2 * j) * r) - 41943040) / 16777216| ≤ (↑r - 0) / 16777216
  push_cast; /-> ⊢ |y - (↑l + (1 + 2 * ↑j) * ↑r - 41943040) / 16777216| ≤ (↑r - 0) / 16777216 -/ lin [p, q]
theorem Far.ok (F : Far (tub n) b V) (r : Reg V) (a : Arg b V (CC c + x) (CC c + x + β)) (d : |x - LO B| ≤ BR B) (h : isfar n c B = 0) : 0 ≤ co β := by
  use_angL Eq.refl (angL c B)
  --> angL_O : AN (angL c B) = CC c + LO B
  rw [isfar, farn, Finset.sum_eq_zero_iff] at h; rw [BR_eq] at d; rw [AN_eq] at angL_O
  --> d : |x - LO B| ≤ (↑(B / 4194304 % 4194304) - 0) / 16777216
  --> h : ∀ i ∈ Finset.range (1 + (angL c B % 1073741824 + B / 4194304 % 4194304) / 1048576 - (angL c B % 1073741824 - B / 4194304 % 4194304) / 1048576), tub n (32 * (((angL c B % 1073741824 - B / 4194304 % 4194304) / 1048576 + i) % 96)) / 32768 % 2 = 0
  --> angL_O : (↑(angL c B % 1073741824) - 201326592) / 16777216 = CC c + LO B
  nat e : B / 4194304 % 4194304 ≤ 4194304
  --> e : ↑(B / 4194304 % 4194304) ≤ 4194304
  generalize angL c B % _ = p at *; generalize B / _ % _ = q at *
  --> p : ℕ;  angL_O : (↑p - 201326592) / 16777216 = CC c + LO B;  q : ℕ
  --> d : |x - LO B| ≤ (↑q - 0) / 16777216;  e : ↑q ≤ 4194304
  --> h : ∀ i ∈ Finset.range (1 + (p + q) / 1048576 - (p - q) / 1048576), tub n (32 * (((p - q) / 1048576 + i) % 96)) / 32768 % 2 = 0
  obtain ⟨j, f, g⟩ : ∃ j : ℕ, j ≤ 16 * (CC c + x + 12) ∧ _ < j + (1:ℝ) := ⟨_, Nat.floor_le (by lin [e, CC_nn c; d, LO_bd B]), Nat.lt_floor_add_one _⟩
  --> j : ℕ;  f : ↑j ≤ 16 * (CC c + x + 12);  g : 16 * (CC c + x + 12) < ↑j + 1
  have : 1048576 * j ≤ p + q ∧ p < q + 1048576 * (j + 1) := by rify; /-> ⊢ 1048576 * ↑j ≤ ↑p + ↑q ∧ ↑p < ↑q + 1048576 * (↑j + 1) -/ constructor <;> lin [f, g, angL_O; d]
  have i := h (j - (p - q) / 1048576) (by simp; /-> ⊢ j - (p - q) / 1048576 < 1 + (p + q) / 1048576 - (p - q) / 1048576 -/ omega)
  --> i : tub n (32 * (((p - q) / 1048576 + (j - (p - q) / 1048576)) % 96)) / 32768 % 2 = 0
  rw [Nat.add_sub_cancel' (by omega)] at i
  --> i : tub n (32 * (j % 96)) / 32768 % 2 = 0
  have k := cdm j 96; push_cast at k
  --> k : ↑j = 96 * ↑(j / 96) + ↑(j % 96)
  simpa using F _ (by omega) i (CC c + x + 12 - 6 * (j / 96 : ℕ)) (CC c + x + 12 - 6 * (j / 96 : ℕ) + β) (by lin [k, f]) (by lin [k, g])
    (by generalize j / 96 = k; /-> k : ℕ  ⊢ Arg b V (CC c + x + 12 - 6 * ↑k) (CC c + x + 12 - 6 * ↑k + β) -/ apply a.md r <;> exact ⟨2 - k, by push_cast; ring⟩)
theorem abs_in (h : |x| ≤ 1.5) {f g : ℕ} (a : YY f ≤ x) (b : YY g ≤ -x) : |x - YY (bet0 f g)| ≤ HB (bet0 f g) ∧ |3 - x - YY (bet1 f g)| ≤ HB (bet1 f g) := by
  constructor
  --> ⊢ |x - YY (bet0 f g)| ≤ HB (bet0 f g)
  · use_bet0 Eq.refl (bet0 f g); have := bet0_O2.ge; simp only [max_le_iff] at this; /-> b' : ℝ;  bet0_b : b' ≤ 1 / 2 * (YY f - YY g);  y' : ℝ;  bet0_y : y' = min (max (b' + 2) 0) 4 - 2;  bet0_O1 : YY (bet0 f g) = y';  bet0_O2 : HB (bet0 f g) = max (max (y' - YY f) (-YY g - y')) 0;  this : (y' - YY f ≤ HB (bet0 f g) ∧ -YY g - y' ≤ HB (bet0 f g)) ∧ 0 ≤ HB (bet0 f g) -/ lin [a, b, bet0_O1, this.1.1, this.1.2]
  --> ⊢ |3 - x - YY (bet1 f g)| ≤ HB (bet1 f g)
  · use_bet1 Eq.refl (bet1 f g); have := bet1_O2.ge; simp only [max_le_iff] at this; /-> b' : ℝ;  bet1_b : b' ≤ 1 / 2 * (YY f - YY g);  y' : ℝ;  bet1_y : y' = min (max (b' + 2) 0) 4 - 2;  bet1_O1 : YY (bet1 f g) = 3 - y';  bet1_O2 : HB (bet1 f g) = max (max (y' - YY f) (-YY g - y')) 0;  this : (y' - YY f ≤ HB (bet1 f g) ∧ -YY g - y' ≤ HB (bet1 f g)) ∧ 0 ≤ HB (bet1 f g) -/ lin [a, b, bet1_O1, this.1.1, this.1.2]
theorem ps_near (v w) (h : |x - y| ≤ s) : |ps v w x - ps v w y - 2 * pk v w y * (x - y)| ≤ s ^ 2 * (3 * |pt v w y| + 4 * KK v * s) := by
  have : ps v w x = ps v w y + 2 * pk v w y * (x - y) + 3 * pt v w y * (x - y) ^ 2 - 4 * KK v * (x - y) ^ 3 := by unfold ps pk pt; /-> ⊢ P1 v + x * (2 * P2 w + x * (3 * P3 w - 4 * (KK v * x))) = P1 v + y * (2 * P2 w + y * (3 * P3 w - 4 * (KK v * y))) + 2 * (P2 w + y * (3 * P3 w - 6 * (KK v * y))) * (x - y) + 3 * (P3 w - 4 * (KK v * y)) * (x - y) ^ 2 - 4 * KK v * (x - y) ^ 3 -/ ring
  lin [this; amul (apow h 2) (aself (pt v w y)), amul (apow h 3) (ann (KK_nn v))]
theorem small (t : ℝ) : 4e-12 * |t| + 2e-9 * |t| ^ 2 + 2e-6 * |t| ^ 3 ≤ 1e-14 + 3 / 256 * t ^ 4 := by
  rw [← Even.pow_abs (n := 4) (by decide) t]; /-> ⊢ 4e-12 * |t| + 2e-9 * |t| ^ 2 + 2e-6 * |t| ^ 3 ≤ 1e-14 + 3 / 256 * |t| ^ 4 -/ lin [sq_nonneg (|t| - 1e-3), sq_nonneg (|t| * (|t| - 1e-3)), sq_nonneg (|t| ^ 2 - 5e-7), sq_nonneg |t|, sq_nonneg (|t| ^ 2)]
variable [H : HE]
theorem tab_ok (i) : |CH (tc (i % 12288)) - co (i / 2048)| ≤ 2e-16 ∧ |SH (ts (i % 12288)) - si (i / 2048)| ≤ 3e-14 := by
  have m := md_mod (M := 12288) (p := 2048) i (by norm_num) (by norm_num)
  --> m : Md (↑(i % 12288) / 2048) (↑i / 2048)
  rw [CH_eq, SH_eq, ← pco m, ← psi m]; /-> ⊢ |(↑(tc (i % 12288) % 18014398509481984) - 9007199254740992) / 4503599627370496 - co (↑(i % 12288) / 2048)| ≤ 2e-16 ∧ |(↑(ts (i % 12288) % 70368744177664) - 35184372088832) / 17592186044416 - si (↑(i % 12288) / 2048)| ≤ 3e-14 -/ exact H.h0 _ (by omega)
theorem trig_ok {t} (h : AN t = x) : |CH (ch t) - co x| ≤ 4e-15 ∧ |SH (sh t) - si x| ≤ 2e-13 := by
  nat e : t % 1073741824 = 8192 * (t % 1073741824 / 8192) + t % 8192
  --> e : ↑(t % 1073741824) = 8192 * ↑(t % 1073741824 / 8192) + ↑(t % 8192)
  use_ch2 (Numerics.ch.eq_def t).symm; use_sh2 (Numerics.sh.eq_def t).symm
  --> c' : ℝ
  --> ch2_c : |c' - (CH (tc (t % 1073741824 / 8192 % 12288)) - DL t * (SH (ts (t % 1073741824 / 8192 % 12288)) + DL t * (17134729863 / 31250000000 * CH (tc (t % 1073741824 / 8192 % 12288)) - DL t * (5711576621 / 31250000000 * SH (ts (t % 1073741824 / 8192 % 12288))))))| ≤ 1 / 2251799813685248
  --> ch2_O : Sat (15 / 8) (CH (ch t)) c';  s' : ℝ
  --> sh2_s : |s' - (SH (ts (t % 1073741824 / 8192 % 12288)) + DL t * (17134729863 / 15625000000 * (CH (tc (t % 1073741824 / 8192 % 12288)) - DL t * (1 / 2 * SH (ts (t % 1073741824 / 8192 % 12288)) + DL t * (5711576621 / 31250000000 * CH (tc (t % 1073741824 / 8192 % 12288)))))))| ≤ 1 / 8796093022208
  --> sh2_O : Sat (15 / 8) (SH (sh t)) s'
  generalize t % 1073741824 / 8192 = i at *
  --> i : ℕ;  e : ↑(t % 1073741824) = 8192 * ↑i + ↑(t % 8192)
  --> ch2_c : |c' - (CH (tc (i % 12288)) - DL t * (SH (ts (i % 12288)) + DL t * (17134729863 / 31250000000 * CH (tc (i % 12288)) - DL t * (5711576621 / 31250000000 * SH (ts (i % 12288))))))| ≤ 1 / 2251799813685248
  --> sh2_s : |s' - (SH (ts (i % 12288)) + DL t * (17134729863 / 15625000000 * (CH (tc (i % 12288)) - DL t * (1 / 2 * SH (ts (i % 12288)) + DL t * (5711576621 / 31250000000 * CH (tc (i % 12288)))))))| ≤ 1 / 8796093022208
  have m : Md x (i / 2048 + DL t) := ⟨-2, by rw [← h, AN_eq, DL_eq, e]; /-> ⊢ (8192 * ↑i + ↑(t % 8192) - 201326592) / 16777216 = ↑i / 2048 + (↑(t % 8192) - 0) / 16777216 + ↑(-2) * 6 -/ ring⟩
  obtain ⟨a, b⟩ := tab_ok i
  --> a : |CH (tc (i % 12288)) - co (↑i / 2048)| ≤ 2e-16
  --> b : |SH (ts (i % 12288)) - si (↑i / 2048)| ≤ 3e-14
  generalize (i / 2048 : ℝ) = y at *
  --> y : ℝ;  m : Md x (y + DL t);  a : |CH (tc (i % 12288)) - co y| ≤ 2e-16
  --> b : |SH (ts (i % 12288)) - si y| ≤ 3e-14
  have c := kerr a (co0 y); have d := kerr b (si0 y); have D := DL_bd t
  --> c : |17134729863 / 15625000000 * CH (tc (i % 12288)) - κ * co y| ≤ 17134729863 / 15625000000 * 2e-16 + 1e-12 * 1
  --> d : |17134729863 / 15625000000 * SH (ts (i % 12288)) - κ * si y| ≤ 17134729863 / 15625000000 * 3e-14 + 1e-12 * 1.0472
  --> D : |DL t| ≤ 1 / 2048
  have p : |c' - co x| ≤ 4e-15 := by lin [pco m; ch2_c, a, amul D b, amul (apow D 2) c, amul (apow D 3) d, apow D 4, co4 y (DL t)]
  have q : |s' - si x| ≤ 2e-13 := by lin [psi m; sh2_s, b, amul D c, amul (apow D 2) d, amul (apow D 3) (kerr c (amul κ0 (co0 y))), apow D 4, si4 y (DL t)]
  rw [ch2_O (.inr (abs_lt.2 _)), sh2_O (.inr (abs_lt.2 _))] <;> constructor <;> lin [; p, q, co0 x, si0 x]
theorem cl_ok {t} (h : AN t = x) : |K2 * CH (cl (t % 1073741824)) - κ * co x| ≤ 3e-4 := by
  rw [AN_eq] at h; generalize t % _ = t at *
  --> h : (↑t - 201326592) / 16777216 = x  ⊢ |17134729863 / 15625000000 * CH (cl t) - κ * co x| ≤ 3e-4
  nat a : t ≤ 8192 * ((t + 4096) / 8192) + 4096
  --> a : ↑t ≤ 8192 * ↑((t + 4096) / 8192) + 4096
  nat b : 8192 * ((t + 4096) / 8192) ≤ t + 4096
  --> b : 8192 * ↑((t + 4096) / 8192) ≤ ↑t + 4096
  rw [cl, Per.eq pco (-2) (t := x + 12)]; generalize (t + 4096) / 8192 = i at *
  --> i : ℕ;  a : ↑t ≤ 8192 * ↑i + 4096;  b : 8192 * ↑i ≤ ↑t + 4096
  --> ⊢ |17134729863 / 15625000000 * CH (tc (i % 12288)) - κ * co (x + 12)| ≤ 3e-4
  have c : |i / 2048 - (x + 12)| ≤ 1 / 4096 := by lin [a, b, h]
  lin [; kerr (x := CH (tc (i % 12288))) (s := 2.6e-4) (by lin [c; (tab_ok i).1, co1' (i / 2048) (x + 12)]) (co0 (x + 12))]
theorem asl_ok {p : ℕ} (h : ((p % 2147483648 : ℕ) - 0) / 16777216 = min (max (s + 2) 0) 4) (a : |x| ≤ 1.5) (b : -s ≤ si x) : YY (asl p) ≤ x := by
  rw [asl]; generalize q : min _ 16384 = i
  --> i : ℕ;  q : min ((4095 + p % 2147483648) / 4096) 16384 = i  ⊢ YY (ast i) ≤ x
  rcases H.h1 i (by omega) with c | ⟨c, d : si _ ≤ _⟩ <;> rw [YY_eq, Nat.mod_eq_of_lt (by omega)] <;> rify at c
  --> c : ↑(ast i) = 16777216  ⊢ (↑(ast i) - 41943040) / 16777216 ≤ x
  · lin [c; a]
  --> d : si (↑(ast i) / 16777216 - 2.5) ≤ 2 - ↑i / 4096;  c : ↑(ast i) ≤ 67108864
  --> ⊢ (↑(ast i) - 41943040) / 16777216 ≤ x
  by_contra! e
  --> e : x < (↑(ast i) - 41943040) / 16777216  ⊢ False
  have f := (si_lt (x := x) (by lin [; a]) (by lin [e]) (by lin [c])).trans_le d
  --> f : si x < 2 - ↑i / 4096
  have : i < 16384 := by rify; /-> ⊢ ↑i < 16384 -/ lin [f; si0 x]
  nat g : p % 2147483648 ≤ 4096 * i
  --> g : ↑(p % 2147483648) ≤ 4096 * ↑i
  rcases min_le_iff.1 h.ge with j | j <;> lin [f, g, j, b, le_max_left (s + 2) 0; si0 x]
theorem Hit.range (h : Hit Z (TT b V) u v w c e x) (r : Reg V) (a : Arg b V (CC c + x) (CC c + x + β)) (R : Rs (sw v w c e) B x)
    (K : k = 0 ∧ |β| ≤ 1.5 ∨ k = 1 ∧ |3 - β| ≤ 1.5) (t) : Cov (ranges k t v w e B) (x + β) := by
  obtain ⟨-, d, σ⟩ := R
  --> d : |x - LO B| ≤ BR B;  σ : SG B = SG (sw v w c e)
  have S := h.sub (sub_of (a.sup r)); rw [add_sub_cancel_left] at S
  --> S : |ps v w x + si β| ≤ SG (sw v w c e)
  rw [ranges, range1, range2, range3]; generalize p : ex1 v w B = G; generalize q : ex2 v w B = H
  --> G : ℕ;  p : ex1 v w B = G;  H : ℕ;  q : ex2 v w B = H
  --> ⊢ Cov (if fold H (bet k (slr2 B G H)) (cl (angY (bet k (slr2 B G H)) % 1073741824)) = 0 then 0 else cut1 (rng B G H (bet k (slr2 B G H)) (sh (angY (bet k (slr2 B G H)))) (cl (angY (bet k (slr2 B G H)) % 1073741824)) (Numerics.mult B G H (bet k (slr2 B G H)) (cl (angY (bet k (slr2 B G H)) % 1073741824)))) (Numerics.radius t e (Numerics.coef v w B H (cl (angY (bet k (slr2 B G H)) % 1073741824))))) (x + β)
  use_ex1 p; use_ex2 q; use_slr2 Eq.refl (slr2 B G H)
  --> s' : ℝ;  ex1_s : |s' - ps v w (LO B)| ≤ 2 / 16777216;  e' : ℝ
  --> ex1_e : SG B + BR B * (BR B * (3 * |pt v w (LO B)| + 4 * (KK v * BR B))) + 1 / 4194304 ≤ e'
  --> ex1_O1 : S1 G = s';  ex1_O2 : E1 G = max e' 0;  k' : ℝ;  ex2_k : |k' - 2 * pk v w (LO B)| ≤ 2 / 4096
  --> z' : ℝ
  --> ex2_z : z' ≤ k' - BR B * (6 * |pt v w (LO B)| + 12 * (KK v * BR B)) - SG B * (17 + 1 / 4 * KK v) - 1 / 128
  --> ex2_O1 : K1 H = k';  ex2_O2 : K0 H = z';  d' : ℝ;  slr2_d : E1 G + (|K1 H| + 1 / 1024) * BR B ≤ d'
  --> l' : ℝ;  slr2_l : d' + S1 G ≤ l';  h' : ℝ;  slr2_h : d' - S1 G ≤ h'
  --> slr2_O1 : G1 (slr2 B G H) = min (max (l' + 2) 0) 4
  --> slr2_O2 : G2 (slr2 B G H) = min (max (h' + 2) 0) 4
  have L : |S1 G + K1 H * (x - LO B) + si β| ≤ E1 G + BR B / 1024 - 1e-8 := by
    rw [ex2_O1]; /-> ⊢ |S1 G + k' * (x - LO B) + si β| ≤ E1 G + BR B / 1024 - 1e-8 -/ lin [σ, ex1_O1, ex1_O2, ex1_e, le_max_left e' 0, BR_nn B; S, ps_near v w d, ex1_s, amul ex2_k d]
  have l : -l' ≤ si β ∧ -h' ≤ -si β := by constructor <;> lin [slr2_d, slr2_l, slr2_h; L, amul d (aself (K1 H))]
  have D : |β - YY (bet k (slr2 B G H))| ≤ HB (bet k (slr2 B G H)) := by
    rw [G1_eq] at slr2_O1; rw [G2_eq] at slr2_O2
    --> slr2_O1 : (↑(slr2 B G H % 2147483648) - 0) / 16777216 = min (max (l' + 2) 0) 4
    --> slr2_O2 : (↑(slr2 B G H / 4294967296 % 2147483648) - 0) / 16777216 = min (max (h' + 2) 0) 4
    have this x (a : |x| ≤ 1.5) (b : si x = si β) := abs_in a (asl_ok slr2_O1 a (b ▸ l.1)) (asl_ok slr2_O2 (by simpa) (by rw [si_neg, b]; /-> h : Hit Z (TT b✝ V) u v w c e x✝;  a✝ : Arg b✝ V (CC c + x✝) (CC c + x✝ + β);  d : |x✝ - LO B| ≤ BR B;  S : |ps v w x✝ + si β| ≤ SG (sw v w c e);  L : |S1 G + K1 H * (x✝ - LO B) + si β| ≤ E1 G + BR B / 1024 - 1e-8;  a : |x| ≤ 1.5;  b : si x = si β  ⊢ -h' ≤ -si β -/ exact l.2))
    --> this : ∀ (x : ℝ), |x| ≤ 1.5 → si x = si β → |x - YY (bet0 (asl (slr2 B G H)) (asl (slr2 B G H / 4294967296)))| ≤ HB (bet0 (asl (slr2 B G H)) (asl (slr2 B G H / 4294967296))) ∧ |3 - x - YY (bet1 (asl (slr2 B G H)) (asl (slr2 B G H / 4294967296)))| ≤ HB (bet1 (asl (slr2 B G H)) (asl (slr2 B G H / 4294967296)))
    rcases K with ⟨rfl, K⟩ | ⟨rfl, K⟩
    --> K : |β| ≤ 1.5  ⊢ |β - YY (bet 0 (slr2 B G H))| ≤ HB (bet 0 (slr2 B G H))
    · simpa [bet] using (this _ K rfl).1
    --> K : |3 - β| ≤ 1.5  ⊢ |β - YY (bet 1 (slr2 B G H))| ≤ HB (bet 1 (slr2 B G H))
    · simpa [bet] using (this _ K (si_3 _)).2
  generalize bet _ _ = g at *
  --> g : ℕ;  D : |β - YY g| ≤ HB g
  --> ⊢ Cov (if fold H g (cl (angY g % 1073741824)) = 0 then 0 else cut1 (rng B G H g (sh (angY g)) (cl (angY g % 1073741824)) (Numerics.mult B G H g (cl (angY g % 1073741824)))) (Numerics.radius t e (Numerics.coef v w B H (cl (angY g % 1073741824))))) (x + β)
  have C := cl_ok (angY_sp (g := g) rfl); have T := (trig_ok (angY_sp (g := g) rfl)).2
  --> C : |17134729863 / 15625000000 * CH (cl (angY g % 1073741824)) - κ * co (YY g)| ≤ 3e-4
  --> T : |SH (sh (angY g)) - si (YY g)| ≤ 2e-13
  generalize cl _ = i at *; generalize sh _ = j at *
  --> i : ℕ;  C : |17134729863 / 15625000000 * CH i - κ * co (YY g)| ≤ 3e-4;  j : ℕ
  --> T : |SH j - si (YY g)| ≤ 2e-13
  --> ⊢ Cov (if fold H g i = 0 then 0 else cut1 (rng B G H g j i (Numerics.mult B G H g i)) (Numerics.radius t e (Numerics.coef v w B H i))) (x + β)
  rw [if_neg]
  --> ⊢ Cov (cut1 (rng B G H g j i (Numerics.mult B G H g i)) (Numerics.radius t e (Numerics.coef v w B H i))) (x + β)
  · generalize Numerics.mult _ _ _ _ _ = m; use_rng Eq.refl (rng B G H g j i m)
    --> slr2_d : E1 G + (|K1 H| + 1 / 1024) * BR B ≤ d'✝;  slr2_l : d'✝ + S1 G ≤ l';  slr2_h : d'✝ - S1 G ≤ h'
    --> m : ℕ;  y' : ℝ;  rng_y : |y' - (LO B + YY g - MU m * (S1 G + SH j))| ≤ 1 / 16777216;  J' : ℝ
    --> rng_J : |J' - 17134729863 / 15625000000 * CH i| ≤ 1 / 65536
    --> rng_d : |1 - MU m * K1 H| * BR B + |1 - MU m * J'| * HB g + |MU m| * (E1 G + 1 / 1024 * BR B + HB g * (5 / 8 * HB g + 1 / 1024)) + 1 / 4194304 ≤ d'
    --> rng_O1 : RL (rng B G H g j i m) = min (max (max (y' - d') (LO B + YY g - BR B - HB g) + 5 / 2) 0) (15 / 2) - 5 / 2
    --> rng_O2 : RH (rng B G H g j i m) = min (max (min (y' + d') (LO B + YY g + BR B + HB g) + 5 / 2) 0) (29 / 4) - 5 / 2
    --> ⊢ Cov (cut1 (rng B G H g j i m) (Numerics.radius t e (Numerics.coef v w B H i))) (x + β)
    have f := si2 (YY g) (β - YY g); rw [add_sub_cancel] at f
    --> f : |si β - (si (YY g) + κ * co (YY g) * (β - YY g))| ≤ 0.625 * (β - YY g) ^ 2
    have f : |S1 G + SH j + K1 H * (x - LO B) + J' * (β - YY g)| ≤ E1 G + BR B / 1024 + HB g * (5 / 8 * HB g + 1 / 1024) := by
      lin [HB_nn g; L, T, f, amul C D, amul rng_J D, apow D 2]
    have f : |x + β - y'| ≤ d' := by lin [rng_d; rng_y, amul f (aself (MU m)), amul d (aself (1 - MU m * K1 H)), amul D (aself (1 - MU m * J'))]
    have n : |x + β - 1.5| ≤ 3.125 := by rcases K with ⟨-, K⟩ | ⟨-, K⟩ <;> lin [; K, h.rad, RR_bd c]
    refine cut_ok ?_ ?_ (by lin [; n]) _
    --> ⊢ RL (rng B G H g j i m) ≤ x + β
    · grw [rng_O1, min_le_left, sub_le_iff_le_add, max_le_iff, add_le_add_iff_right, max_le_iff]; /-> ⊢ (y' - d' ≤ x + β ∧ LO B + YY g - BR B - HB g ≤ x + β) ∧ 0 ≤ x + β + 5 / 2 -/ and_intros <;> lin [; f, n, d, D]
    --> ⊢ x + β ≤ RH (rng B G H g j i m)
    · grw [rng_O2, ← le_max_left, le_sub_iff_add_le, le_min_iff, add_le_add_iff_right, le_min_iff]; /-> ⊢ (x + β ≤ y' + d' ∧ x + β ≤ LO B + YY g + BR B + HB g) ∧ x + β + 5 / 2 ≤ 29 / 4 -/ and_intros <;> lin [; f, n, d, D]
  --> ⊢ ¬fold H g i = 0
  intro f; use_fold f
  --> ex2_z : z'✝ ≤ k' - BR B * (6 * |pt v w (LO B)| + 12 * (KK v * BR B)) - SG B * (17 + 1 / 4 * KK v) - 1 / 128
  --> ex2_O2 : K0 H = z'✝;  f : fold H g i = 0
  --> fold_z : 17134729863 / 15625000000 * CH i + 23 / 20 * HB g ≤ z';  fold_O : 0 = 0 ↔ z' - K0 H ≤ 0
  --> ⊢ False
  obtain ⟨p, q⟩ := h.sg.sq
  --> p : 0 < SG (sw v w c e);  q : EP e ≤ SG (sw v w c e) ^ 2
  obtain ⟨s, m⟩ : ∃ s, s ^ 2 = SG (sw v w c e) / 8 := ⟨_, Real.sq_sqrt (by lin [p])⟩
  have this t : pv u v w (x + t) + co (β + -t) ≤ pv u v w x + co β + EP e := by
    have := a.sup r (CC c + (x + t))
    --> this : TT b V (CC c + x) + co (CC c + x + β - (CC c + (x + t))) - co (CC c + x + β - (CC c + x)) ≤ TT b V (CC c + (x + t))
    rw [add_sub_cancel_left, Per.eq pco 0 (t := β + -t)] at this; /-> this : TT b V (CC c + x) + co (β + -t) - co β ≤ TT b V (CC c + (x + t)) -/ lin [this, h.up, h.low (x + t)]
  have P : pv u v w (x + s) + pv u v w (x + -s) = 2 * (pv u v w x + pk v w x * s ^ 2 - KK v * s ^ 4) ∧
      pk v w x = pk v w (LO B) + 3 * pt v w (LO B) * (x - LO B) - 6 * KK v * (x - LO B) ^ 2 := by unfold pv pk pt; constructor <;> ring
  have n : s ^ 2 * (2 * pk v w x - κ * co β - (2 * KK v + 1) * s ^ 2) ≤ SG (sw v w c e) / 8 * (16 * SG (sw v w c e)) := by
    lin [P.1, this s, this (-s), q, sq_nonneg (s ^ 2); co4 β (-s), co4 β (- -s)]
  rw [m, mul_le_mul_iff_of_pos_left (by lin [p])] at n; rw [σ] at ex2_z
  --> ex2_z : z'✝ ≤ k' - BR B * (6 * |pt v w (LO B)| + 12 * (KK v * BR B)) - SG (sw v w c e) * (17 + 1 / 4 * KK v) - 1 / 128
  --> n : 2 * pk v w x - κ * co β - (2 * KK v + 1) * (SG (sw v w c e) / 8) ≤ 16 * SG (sw v w c e)
  lin [n, p, P.2, fold_O.1 rfl, fold_z, ex2_O2, ex2_z, D, HB_nn g; C, ex2_k, amul κ0 (co1' β (YY g)), amul d (aself (pt v w (LO B))), amul (apow d 2) (ann (KK_nn v))]
def Lin (u v w g h) (η : ℝ) := pv u v w (HX h + AA h * η) + co (YY g - HX h + (1 - AA h) * η)
theorem new_poly {U V X} (a : new5 0 u v w c g h (angB g h) = U) (b : new5 1 v v w c g h (angB g h) = V) (d : new5 2 w v w c g h (angB g h) = X) (S : sat U V X = 0) (η) :
    pv U V X η ≤ Lin u v w g h η + co (CC c + YY g + η) - 1.5 ∧ Lin u v w g h η + co (CC c + YY g + η) - 1.5 ≤ pv U V X η + 5e-14 + (13 / 128 * (1 - AA h) ^ 4 + 29 / 200) * η ^ 4 := by
  simp only [new5, Nat.reduceEqDiff, reduceIte] at a b d
  --> a : new0 u v w h (ch (angB g h)) (ch (angF g c)) = U
  --> b : new1 v w h (sh (angB g h)) (sh (angF g c)) = V
  --> d : new2 v w h (sh (angB g h)) (sh (angF g c)) (ch (angB g h)) (ch (angF g c)) = X
  obtain ⟨s0, s1, s4, s2, s3⟩ := sat_ok S
  --> s0 : |P0 U| < 15;  s1 : |P1 V| < 15 / 4;  s4 : |KK V| < 3840;  s2 : |P2 X| < 15;  s3 : |P3 X| < 240
  obtain ⟨C, S⟩ := trig_ok (@angB_sp g h _ rfl); obtain ⟨D, T⟩ := trig_ok (@angF_sp g c _ rfl)
  --> C : |CH (ch (angB g h)) - co (YY g - HX h)| ≤ 4e-15
  --> S : |SH (sh (angB g h)) - si (YY g - HX h)| ≤ 2e-13
  --> D : |CH (ch (angF g c)) - co (CC c + YY g)| ≤ 4e-15
  --> T : |SH (sh (angF g c)) - si (CC c + YY g)| ≤ 2e-13
  have A := AA_bd h; have B : |1 - AA h| ≤ 5 := by lin [; A]
  --> A : |AA h| ≤ 4
  have M (x y : ℝ) : |x| * (|x| * y) = x ^ 2 * y := by rw [← sq_abs]; /-> ⊢ |x| * (|x| * y) = |x| ^ 2 * y -/ ring
  have P : pv u v w (HX h + AA h * η) = pv u v w (HX h) + ps v w (HX h) * (AA h * η) + pk v w (HX h) * (AA h * η) ^ 2 + pt v w (HX h) * (AA h * η) ^ 3 - KK v * (AA h * η) ^ 4 := by unfold pv ps pk pt; /-> ⊢ P0 u + (HX h + AA h * η) * (P1 v + (HX h + AA h * η) * (P2 w + (HX h + AA h * η) * (P3 w - KK v * (HX h + AA h * η)))) = P0 u + HX h * (P1 v + HX h * (P2 w + HX h * (P3 w - KK v * HX h))) + (P1 v + HX h * (2 * P2 w + HX h * (3 * P3 w - 4 * (KK v * HX h)))) * (AA h * η) + (P2 w + HX h * (3 * P3 w - 6 * (KK v * HX h))) * (AA h * η) ^ 2 + (P3 w - 4 * (KK v * HX h)) * (AA h * η) ^ 3 - KK v * (AA h * η) ^ 4 -/ ring
  rw [Lin, P, pv]; generalize YY g - HX h = β at *; generalize CC c + YY g = φ at *
  --> β : ℝ;  C : |CH (ch (angB g h)) - co β| ≤ 4e-15;  S : |SH (sh (angB g h)) - si β| ≤ 2e-13;  φ : ℝ
  --> D : |CH (ch (angF g c)) - co φ| ≤ 4e-15;  T : |SH (sh (angF g c)) - si φ| ≤ 2e-13  ⊢ (long)
  use_new0 a; cases new0_O (.inl s0); use_new1 b; cases new1_O1 (.inl s1); use_new2 d; cases new2_O1 (.inl s2); cases new2_O2 (.inl s3)
  --> new0_z : |P0 U - (pv u v w (HX h) + CH (ch (angB g h)) + CH (ch (angF g c)) - 60000000000001 / 40000000000000)| ≤ 3 / 1125899906842624
  --> new0_O : Sat 15 (P0 U) (P0 U);  new1_p : p'✝ = |AA h| * |AA h|
  --> new1_q : q'✝ = |1 - AA h| * |1 - AA h|;  k' : ℝ
  --> new1_k : |k' - (KK v * (p'✝ * p'✝) + 13 / 256 * (q'✝ * q'✝) + 9 / 128)| ≤ 2 / 256
  --> new1_O2 : Sat 3840 (KK V) (max k' 0)
  --> new1_z : |P1 V - (AA h * (ps v w (HX h) + SH (sh (angB g h))) - SH (sh (angB g h)) - SH (sh (angF g c)))| ≤ 1 / 549755813888
  --> new1_O1 : Sat (15 / 4) (P1 V) (P1 V);  p' : ℝ;  new2_p : p' = |AA h| * |AA h|;  q' : ℝ
  --> new2_q : q' = |1 - AA h| * |1 - AA h|
  --> new2_y : |P2 X - (|AA h| * (|AA h| * pk v w (HX h)) - 17134729863 / 31250000000 * (|1 - AA h| * (|1 - AA h| * CH (ch (angB g h))) + CH (ch (angF g c))))| ≤ 1 / 536870912
  --> new2_O1 : Sat 15 (P2 X) (P2 X)
  --> new2_z : |P3 X - (AA h * (p' * pt v w (HX h)) + 5711576621 / 31250000000 * ((1 - AA h) * (q' * SH (sh (angB g h))) + SH (sh (angF g c))))| ≤ 1 / 524288
  --> new2_O2 : Sat 240 (P3 X) (P3 X)  ⊢ (long)
  simp only [new1_p, new1_q, new2_p, new2_q, M, abs_mul_abs_self] at new1_k new2_y new2_z
  --> new1_k : |k' - (KK v * (AA h * AA h * (AA h * AA h)) + 13 / 256 * ((1 - AA h) * (1 - AA h) * ((1 - AA h) * (1 - AA h))) + 9 / 128)| ≤ 2 / 256
  --> new2_y : |P2 X - (AA h ^ 2 * pk v w (HX h) - 17134729863 / 31250000000 * ((1 - AA h) ^ 2 * CH (ch (angB g h)) + CH (ch (angF g c))))| ≤ 1 / 536870912
  --> new2_z : |P3 X - (AA h * (AA h * AA h * pt v w (HX h)) + 5711576621 / 31250000000 * ((1 - AA h) * ((1 - AA h) * (1 - AA h) * SH (sh (angB g h))) + SH (sh (angF g c))))| ≤ 1 / 524288
  --> ⊢ (long)
  rw [new1_O2 (.inl s4), max_eq_left (by lin [mnn (KK_nn v) (sq_nonneg (AA h ^ 2)), sq_nonneg ((1 - AA h) ^ 2); new1_k])]
  have e1 : |P1 V - (AA h * ps v w (HX h) - (1 - AA h) * si β - si φ)| ≤ 4e-12 := by lin [; new1_z, amul B S, T]
  generalize 1 - AA h = a at *
  --> a : ℝ;  B : |a| ≤ 5;  new1_q : q'✝ = |a| * |a|;  new2_q : q' = |a| * |a|
  --> new1_k : |k' - (KK v * (AA h * AA h * (AA h * AA h)) + 13 / 256 * (a * a * (a * a)) + 9 / 128)| ≤ 2 / 256
  --> new2_y : |P2 X - (AA h ^ 2 * pk v w (HX h) - 17134729863 / 31250000000 * (a ^ 2 * CH (ch (angB g h)) + CH (ch (angF g c))))| ≤ 1 / 536870912
  --> new2_z : |P3 X - (… + 5711576621 / 31250000000 * (a * (a * a * SH (sh (angB g h))) + SH (sh (angF g c))))| ≤ 1 / 524288
  --> e1 : |P1 V - (AA h * ps v w (HX h) - a * si β - si φ)| ≤ 4e-12  ⊢ (long)
  have e2 : |P2 X - (AA h ^ 2 * pk v w (HX h) - κ / 2 * (a ^ 2 * co β + co φ))| ≤ 2e-9 := by lin [; new2_y, amul (apow B 2) (kerr C (co0 _)), kerr D (co0 _)]
  have e3 : |P3 X - (AA h ^ 3 * pt v w (HX h) + κ / 6 * (a ^ 3 * si β + si φ))| ≤ 2e-6 := by lin [; new2_z, amul (apow B 3) (kerr S (si0 _)), kerr T (si0 _)]
  have E := aself η; have F : 0 ≤ η ^ 4 := by positivity
  --> E : |η| ≤ |η|  ⊢ (long)
  constructor <;> lin [small η, F; new0_z, C, D, amul e1 E, amul e2 (apow E 2), amul e3 (apow E 3), amul new1_k (ann F), co4 β (a * η), co4 φ η]
theorem res_ok {D} (a : res v w B g h (sh (angB g h)) (ch (angB g h)) = R) (b : den v w g h (ch (angB g h)) R = D) (f : Numerics.fits R D = 0) (d : |x - LO B| ≤ BR B) (E : |η| ≤ RR g) (u) :
    ∃ t, 0 ≤ t ∧ t ≤ UU R ∧ pv u v w x + co (YY g + η - x) ≤ Lin u v w g h η + RS R * t - DD D / 2 * t ^ 2 := by
  replace f := (fits_sp f).1 rfl; rw [sub_nonpos, max_le_iff] at f
  --> f : 8 * |RS R| ≤ 16384 ∧ |DD D| ≤ 16384
  use_res a; use_den b; cases res_O1 (.inl (by lin [f.1])); cases den_O (.inl (by lin [f.2]))
  --> A' : ℝ;  res_A : |AA h| * RR g ≤ A';  b' : ℝ;  res_b : |1 - AA h| * RR g ≤ b';  u' : ℝ
  --> res_u : BR B + |LO B - HX h| + A' ≤ u';  s' : ℝ
  --> res_s : |s' - (ps v w (HX h) + SH (sh (angB g h)))| ≤ 2 / 1073741824;  res_O2 : UU R = max u' 0
  --> res_z : max (s' - 65536 * max (HX h - A' - LO B - BR B) 0) (-s' - 65536 * max (LO B - BR B - HX h - A') 0) + |(1 - AA h) * (17134729863 / 15625000000 * CH (ch (angB g h))) + 2 * (AA h * pk v w (HX h))| * RR g + A' * (A' * (3 * |pt v w (HX h)| + 4 * (KK v * A'))) + 5 / 8 * (b' * b') + 1 / 250000000 ≤ RS R
  --> res_O1 : Sat 3840 (RS R) (RS R)
  --> den_d : DD D ≤ 17134729863 / 15625000000 * CH (ch (angB g h)) - 2 * pk v w (HX h) - 2 * (|pt v w (HX h)| * (3 * (|AA h| * RR g) + UU R)) - 5 / 4 * (|1 - AA h| * RR g) - 13 / 32 * UU R - 1 / 1000
  --> den_O : Sat 30720 (DD D) (DD D)
  obtain ⟨C, S⟩ := trig_ok (@angB_sp g h _ rfl); replace C := kerr C (co0 _)
  --> S : |SH (sh (angB g h)) - si (YY g - HX h)| ≤ 2e-13
  --> C : |17134729863 / 15625000000 * CH (ch (angB g h)) - κ * co (YY g - HX h)| ≤ 17134729863 / 15625000000 * 4e-15 + 1e-12 * 1
  obtain ⟨δ, rfl⟩ : ∃ δ, x = HX h + AA h * η + δ := ⟨_, (add_sub_cancel ..).symm⟩
  --> ⊢ ∃ t, 0 ≤ t ∧ t ≤ UU R ∧ pv u v w (HX h + AA h * η + δ) + co (YY g + η - (HX h + AA h * η + δ)) ≤ …
  have A := amul (aself (AA h)) E; have G := amul (aself (1 - AA h)) E
  --> A : |AA h * η| ≤ |AA h| * RR g;  G : |(1 - AA h) * η| ≤ |1 - AA h| * RR g
  have U : |δ| ≤ UU R := by lin [res_O2, le_max_left u' 0, res_u, res_A; A, d, aself (LO B - HX h)]
  refine ⟨_, abs_nonneg _, U, ?_⟩
  --> ⊢ … ≤ Lin u v w g h η + RS R * |δ| - DD D / 2 * |δ| ^ 2
  rw [Lin, Per.eq pco 0 (t := YY g - HX h + (1 - AA h) * η + -δ)]
  --> ⊢ pv u v w (HX h + AA h * η + δ) + co (YY g - HX h + (1 - AA h) * η + -δ) ≤ pv u v w (HX h + AA h * η) + co (YY g - HX h + (1 - AA h) * η) + RS R * |δ| - DD D / 2 * |δ| ^ 2
  have F := amul E (aself ((1 - AA h) * (K2 * CH (ch (angB g h))) + 2 * (AA h * pk v w (HX h))))
  --> F : |η * ((1 - AA h) * (17134729863 / 15625000000 * CH (ch (angB g h))) + 2 * (AA h * pk v w (HX h)))| ≤ RR g * |(1 - AA h) * (17134729863 / 15625000000 * CH (ch (angB g h))) + 2 * (AA h * pk v w (HX h))|
  have I := amul C (amul (by lin [; AA_bd h] : |1 - AA h| ≤ 5) (E.trans (le_of_abs_le (RR_bd g))))
  --> I : |(17134729863 / 15625000000 * CH (ch (angB g h)) - κ * co (YY g - HX h)) * ((1 - AA h) * η)| ≤ (17134729863 / 15625000000 * 4e-15 + 1e-12 * 1) * (5 * (1 / 8))
  generalize YY g - HX h = β at *; generalize m : max (s' - _) _ = M at res_z
  --> β : ℝ;  S : |SH (sh (angB g h)) - si β| ≤ 2e-13
  --> C : |17134729863 / 15625000000 * CH (ch (angB g h)) - κ * co β| ≤ 17134729863 / 15625000000 * 4e-15 + 1e-12 * 1
  --> I : |(… - κ * co β) * ((1 - AA h) * η)| ≤ …;  M : ℝ
  --> m : max (s' - 65536 * max (HX h - A' - LO B - BR B) 0) (-s' - 65536 * max (LO B - BR B - HX h - A') 0) = M
  --> res_z : M + … + … + 5 / 8 * (b' * b') + 1 / 250000000 ≤ RS R
  --> ⊢ pv u v w (HX h + AA h * η + δ) + co (β + (1 - AA h) * η + -δ) ≤ pv u v w (HX h + AA h * η) + co (β + (1 - AA h) * η) + RS R * |δ| - DD D / 2 * |δ| ^ 2
  have J : |ps v w (HX h + AA h * η) + si (β + (1 - AA h) * η) - s'| ≤ RS R - M := by
    lin [res_z; res_s, S, F, I, si2 β ((1 - AA h) * η), apow (G.trans res_b) 2, ps_near (x := HX h + AA h * η) (y := HX h) v w ((congrArg _ (add_sub_cancel_left ..)).trans_le (A.trans res_A))]
  clear F I; generalize AA h * η = p at *; generalize (1 - AA h) * η = q at *
  --> p : ℝ;  d : |HX h + p + δ - LO B| ≤ BR B;  A : |p| ≤ |AA h| * RR g;  q : ℝ
  --> G : |q| ≤ |1 - AA h| * RR g;  J : |ps v w (HX h + p) + si (β + q) - s'| ≤ RS R - M
  --> ⊢ pv u v w (HX h + p + δ) + co (β + q + -δ) ≤ pv u v w (HX h + p) + co (β + q) + RS R * |δ| - DD D / 2 * |δ| ^ 2
  have K : s' * δ ≤ M * |δ| := by
    obtain ⟨i, j⟩ := max_le_iff.1 m.le
    --> i : s' - 65536 * max (HX h - A' - LO B - BR B) 0 ≤ M
    --> j : -s' - 65536 * max (LO B - BR B - HX h - A') 0 ≤ M
    rcases lt_trichotomy δ 0 with k | rfl | k
    --> k : δ < 0
    · rw [max_eq_right (by lin [k, res_A; A, d])] at j; rw [abs_of_neg k]; /-> j : -s' - 65536 * 0 ≤ M  ⊢ s' * δ ≤ M * -δ -/ nlinarith only [j, k]
    --> U : |0| ≤ UU R;  d : |HX h + p + 0 - LO B| ≤ BR B  ⊢ s' * 0 ≤ M * |0|
    · simp
    --> k : 0 < δ
    · rw [max_eq_right (by lin [k, res_A; A, d])] at i; rw [abs_of_pos k]; /-> i : s' - 65536 * 0 ≤ M  ⊢ s' * δ ≤ M * δ -/ nlinarith only [i, k]
  have L : DD D ≤ κ * co (β + q) - 2 * pk v w (HX h) - 2 * pt v w (HX h) * (3 * p + δ) - 13 / 32 * |δ| := by
    lin [den_d, U, G, abs_nonneg q; C, amul κ0 (co1 β q), amul A (aself (pt v w (HX h))), amul U (aself (pt v w (HX h)))]
  have P : pv u v w (HX h + p + δ) = pv u v w (HX h + p) + ps v w (HX h + p) * δ + (pk v w (HX h) + pt v w (HX h) * (3 * p + δ)) * δ ^ 2 - KK v * δ ^ 2 * ((2 * p + δ) ^ 2 + 2 * p ^ 2) := by unfold pv ps pk pt; /-> ⊢ P0 u + (HX h + p + δ) * (P1 v + (HX h + p + δ) * (P2 w + (HX h + p + δ) * (P3 w - KK v * (HX h + p + δ)))) = P0 u + (HX h + p) * (P1 v + (HX h + p) * (P2 w + (HX h + p) * (P3 w - KK v * (HX h + p)))) + (P1 v + (HX h + p) * (2 * P2 w + (HX h + p) * (3 * P3 w - 4 * (KK v * (HX h + p))))) * δ + (P2 w + HX h * (3 * P3 w - 6 * (KK v * HX h)) + (P3 w - 4 * (KK v * HX h)) * (3 * p + δ)) * δ ^ 2 - … -/ ring
  have Q := co3 (β + q) (-δ); rw [abs_neg, pow_succ |δ|] at Q; rw [sq_abs] at Q ⊢
  --> Q : |co (β + q + -δ) - (co (β + q) - si (β + q) * -δ - κ / 2 * co (β + q) * (-δ) ^ 2)| ≤ 13 / 64 * (δ ^ 2 * |δ|)
  --> ⊢ pv u v w (HX h + p + δ) + co (β + q + -δ) ≤ pv u v w (HX h + p) + co (β + q) + RS R * |δ| - DD D / 2 * δ ^ 2
  lin [P, K, mnn (sq_nonneg δ) L, mnn (KK_nn v) (by positivity : 0 ≤ δ ^ 2 * ((2 * p + δ) ^ 2 + 2 * p ^ 2)); Q, amul J (aself δ)]
theorem eps_ok {z} (a : eps0 v w e B g h (sh (angB g h)) (ch (angB g h)) = z) (b : z < 2199023255552) (d : |x - LO B| ≤ BR B) (E : |η| ≤ RR g) (u) :
    pv u v w x + co (YY g + η - x) + EP e + 5e-14 + (13 / 128 * (1 - AA h) ^ 4 + 29 / 200) * η ^ 4 ≤ Lin u v w g h η + z / 2 ^ 48 := by
  rw [eps0, eps1, eps2] at a; split_ifs at a with f; swap; /-> f : ¬Numerics.fits (res v w B g h (sh (angB g h)) (ch (angB g h))) (den v w g h (ch (angB g h)) (res v w B g h (sh (angB g h)) (ch (angB g h)))) = 0;  a : 2199023255552 = z -/ omega
  --> f : Numerics.fits (res v w B g h (sh (angB g h)) (ch (angB g h))) (den v w g h (ch (angB g h)) (res v w B g h (sh (angB g h)) (ch (angB g h)))) = 0
  --> a : eps e g h (res v w B g h (sh (angB g h)) (ch (angB g h))) (den v w g h (ch (angB g h)) (res v w B g h (sh (angB g h)) (ch (angB g h)))) (Numerics.tau (res v w B g h (sh (angB g h)) (ch (angB g h))) (den v w g h (ch (angB g h)) (res v w B g h (sh (angB g h)) (ch (angB g h))))) % 4398046511104 = z
  obtain ⟨t, i, j, k⟩ := res_ok rfl rfl f d E u
  --> t : ℝ;  i : 0 ≤ t;  j : t ≤ UU (res v w B g h (sh (angB g h)) (ch (angB g h)))
  --> k : pv u v w x + co (YY g + η - x) ≤ Lin u v w g h η + RS (res v w B g h (sh (angB g h)) (ch (angB g h))) * t - DD (den v w g h (ch (angB g h)) (res v w B g h (sh (angB g h)) (ch (angB g h)))) / 2 * t ^ 2
  generalize res _ _ _ _ _ _ _ = R at *; generalize den _ _ _ _ _ _ = D at *; generalize Numerics.tau _ _ = τ at *
  --> R : ℕ;  j : t ≤ UU R;  D : ℕ;  f : Numerics.fits R D = 0
  --> k : pv u v w x + co (YY g + η - x) ≤ Lin u v w g h η + RS R * t - DD D / 2 * t ^ 2;  τ : ℕ
  --> a : eps e g h R D τ % 4398046511104 = z
  use_eps Eq.refl (eps e g h R D τ)
  --> d' : ℝ;  eps_d : d' = max (DD D) 0;  q' : ℝ;  eps_q : q' = |1 - AA h| * |1 - AA h|;  k' : ℝ
  --> eps_k : 13 / 128 * (q' * q') + 29 / 200 ≤ k';  r' : ℝ;  eps_r : RR g * RR g ≤ r';  y' : ℝ
  --> eps_y : max (RS R - TA τ * d' + 1 / 2 * (UU R * max (-DD D) 0)) 0 ≤ y';  z' : ℝ
  --> eps_z : EP e + k' * (r' * r') + min (1 / 2 * (TA τ * (TA τ * d'))) 1 + min (UU R * y') 1 + 1 / 20000000000000 ≤ z'
  --> eps_O : Sat (15 / 1024) (EP (eps e g h R D τ)) (max z' 0)
  rw [EP_eq, a, sub_zero] at eps_O; rify at b
  --> eps_O : Sat (15 / 1024) (↑z / 281474976710656) (max z' 0);  b : ↑z < 2199023255552
  have l := eps_z.trans <| (le_max_left ..).trans (eps_O (.inl (by rw [abs_of_nonneg (by lin [c0 z])]; lin [b]))).ge
  --> l : EP e + k' * (r' * r') + min (1 / 2 * (TA τ * (TA τ * d'))) 1 + min (UU R * y') 1 + 1 / 20000000000000 ≤ ↑z / 281474976710656
  obtain ⟨m, n⟩ := max_le_iff.1 eps_y
  --> m : RS R - TA τ * d' + 1 / 2 * (UU R * max (-DD D) 0) ≤ y';  n : 0 ≤ y'
  have o : 0 ≤ d' := eps_d ▸ le_max_right ..
  have p := amul ((ann (by lin [mul_self_nonneg q'])).trans eps_k) (apow ((amul E E).trans eps_r) 2)
  --> p : |(13 / 128 * (q' * q') + 29 / 200) * (η * η) ^ 2| ≤ k' * r' ^ 2
  have q := (abs_nonneg _).trans p
  --> q : 0 ≤ k' * r' ^ 2
  rw [eps_q, abs_mul_abs_self] at p
  --> p : |(13 / 128 * ((1 - AA h) * (1 - AA h) * ((1 - AA h) * (1 - AA h))) + 29 / 200) * (η * η) ^ 2| ≤ k' * r' ^ 2
  have r : t * (RS R - TA τ * d' + t / 2 * max (-DD D) 0) ≤ UU R * y' := (mnn i (by lin [m, mnn (le_max_right (-DD D) 0) j])).trans (mul_le_mul_of_nonneg_right j n)
  rw [← max_zero_sub_eq_self (DD D), ← eps_d] at k
  --> k : pv u v w x + co (YY g + η - x) ≤ Lin u v w g h η + RS R * t - (d' - max (-DD D) 0) / 2 * t ^ 2
  rw [min_def, min_def] at l; /-> l : ((EP e + k' * (r' * r') + if 1 / 2 * (TA τ * (TA τ * d')) ≤ 1 then 1 / 2 * (TA τ * (TA τ * d')) else 1) + if UU R * y' ≤ 1 then UU R * y' else 1) + 1 / 20000000000000 ≤ ↑z / 281474976710656 -/ split_ifs at l <;> lin [l, b, k, r, q, EP_nn e, mnn o (sq_nonneg (TA τ)), mnn n (UU_nn R), mnn o (sq_nonneg (TA τ - t)); p]
theorem new3_ok (hb : b < 3) (g c) : RR (new3 b g c) = RR g ∧ new3 b g c / 281474976710656 = c / 281474976710656 ∧ ∀ η, Md (CC (new3 b g c) + η) (CC c + YY g + η + 2 - 2 * b) := by
  have a := @angF_sp g c _ rfl; rw [AN_eq] at a
  --> a : (↑(angF g c % 1073741824) - 201326592) / 16777216 = CC c + YY g
  rw [new3]; generalize p : angF g c % _ + _ = k; generalize q : _ + 281474976710656 * _ = C
  --> k : ℕ;  p : angF g c % 1073741824 + 33554432 * (4 - b) = k;  C : ℕ
  --> q : k % 100663296 + 134217728 * (g / 134217728 % 2097152) + 281474976710656 * (c / 281474976710656) = C
  --> ⊢ RR C = RR g ∧ C / 281474976710656 = c / 281474976710656 ∧ ∀ (η : ℝ), Md (CC C + η) (CC c + YY g + η + 2 - 2 * ↑b)
  nat d : k + 33554432 * b = angF g c % 1073741824 + 134217728
  --> d : ↑k + 33554432 * ↑b = ↑(angF g c % 1073741824) + 134217728
  nat e : C % 134217728 = k % 100663296
  --> e : ↑(C % 134217728) = ↑(k % 100663296)
  exact ⟨by unfold RR; congr 1; omega, by omega, fun η => (md_p k).sh 3 (by rw [CC_eq]; push_cast; /-> η : ℝ  ⊢ (↑(C % 134217728) - 0) / 16777216 + η - (CC c + YY g + η + 2 - 2 * ↑b) = ↑(k % 100663296) / 16777216 - ↑k / 16777216 + 3 * 6 -/ lin [a, d, e])⟩
theorem Low.step (L : Low Z (TT b V) u v w c) (r : Reg V) (hb : b < 3) {U V' X} (a : new5 0 u v w c g h (angB g h) = U) (f : new5 1 v v w c g h (angB g h) = V')
    (d : new5 2 w v w c g h (angB g h) = X) (S : sat U V' X = 0) : Low Z V U V' X (new3 b g c) := fun η => by
  --> ⊢ pv U V' X η + V (CC (new3 b g c) + η) ≤ Z
  have i := (new_poly a f d S η).1; have j := r.le b (CC c + (HX h + AA h * η)) (CC c + YY g + η)
  --> i : pv U V' X η ≤ Lin u v w g h η + co (CC c + YY g + η) - 1.5
  --> j : Tf b V (CC c + (HX h + AA h * η)) (CC c + YY g + η) ≤ TT b V (CC c + (HX h + AA h * η))
  rw [Tf, Per.eq pco 0 (t := YY g - HX h + (1 - AA h) * η)] at j; rw [Lin] at i
  --> i : pv U V' X η ≤ pv u v w (HX h + AA h * η) + co (YY g - HX h + (1 - AA h) * η) + co (CC c + YY g + η) - 1.5
  --> j : co (YY g - HX h + (1 - AA h) * η) + co (CC c + YY g + η) - 1.5 + V (CC c + YY g + η + 2 - 2 * ↑b) ≤ TT b V (CC c + (HX h + AA h * η))
  lin [i, j, L (HX h + AA h * η), r.per ((new3_ok hb g c).2.2 η)]
theorem Hit.step (L : Hit Z (TT b V) u v w c e x) (r : Reg V) (hb : b < 3) (A : Arg b V (CC c + x) (CC c + x + β)) (R : |x - LO B| ≤ BR B) (G : |x + β - YY g| ≤ RR g)
    {U V' X E} (a : new5 0 u v w c g h (angB g h) = U) (f : new5 1 v v w c g h (angB g h) = V') (d : new5 2 w v w c g h (angB g h) = X)
    (i : new4 (eps0 v w e B g h (sh (angB g h)) (ch (angB g h))) = E) (S : sat U V' X = 0 ∧ E % 4398046511104 < 2199023255552 ∧ Sg V' X (new3 b g c) E) :
    Hit Z V U V' X (new3 b g c) E (x + β - YY g) := by
  obtain ⟨p, -, m⟩ := new3_ok hb g c
  --> p : RR (new3 b g c) = RR g;  m : ∀ (η : ℝ), Md (CC (new3 b g c) + η) (CC c + YY g + η + 2 - 2 * ↑b)
  generalize q : eps0 _ _ _ _ _ _ _ _ = z at i
  --> z : ℕ;  q : eps0 v w e B g h (sh (angB g h)) (ch (angB g h)) = z;  i : new4 z = E
  have j : z < 4398046511104 := by rw [← q, eps0, eps1, eps2]; split <;> omega
  have k : E % 4398046511104 = z := by rw [← i, new4]; /-> ⊢ (z + 4398046511104 * Numerics.squ z) % 4398046511104 = z -/ omega
  refine ⟨r, L.low.step r hb a f d S.1, S.2.2, p ▸ G, ?_⟩
  --> ⊢ Z ≤ pv U V' X (x + β - YY g) + EP E + V (CC (new3 b g c) + (x + β - YY g))
  have l := eps_ok q (by omega) R G u; have n := (new_poly a f d S.1 (x + β - YY g)).2; have o := L.up
  --> l : pv u v w x + co (YY g + (x + β - YY g) - x) + EP e + 5e-14 + (13 / 128 * (1 - AA h) ^ 4 + 29 / 200) * (x + β - YY g) ^ 4 ≤ Lin u v w g h (x + β - YY g) + ↑z / 2 ^ 48
  --> n : Lin u v w g h (x + β - YY g) + co (CC c + YY g + (x + β - YY g)) - 1.5 ≤ pv U V' X (x + β - YY g) + 5e-14 + (13 / 128 * (1 - AA h) ^ 4 + 29 / 200) * (x + β - YY g) ^ 4
  --> o : Z ≤ pv u v w x + EP e + TT b V (CC c + x)
  rw [r.per (m _), EP_eq, k]; simp only [A.eq, Tf, add_sub_cancel_left, add_sub_cancel, add_add_sub_cancel] at l n o ⊢; rw [add_assoc _ x] at o; /-> l : pv u v w x + co β + EP e + 5e-14 + … ≤ …;  n : Lin u v w g h (x + β - YY g) + co (CC c + (x + β)) - 1.5 ≤ …;  o : Z ≤ pv u v w x + EP e + (co β + co (CC c + (x + β)) - 1.5 + V (CC c + (x + β) + 2 - 2 * ↑b))  ⊢ Z ≤ pv U V' X (x + β - YY g) + (↑z - 0) / 281474976710656 + V (CC c + (x + β) + 2 - 2 * ↑b) -/ lin [l, n, o]

end
end R
end

section -- R.Mean


namespace R
open Real Finset Filter Topology Problem
noncomputable section
abbrev Fu := (ℝ → ℝ) → ℝ
def av : ℕ → Fu → ℝ | 0, F => F co | k + 1, F => av k fun W => 3⁻¹ * (F (TT 0 W) + F (TT 1 W) + F (TT 2 W))
variable {F G : Fu} {k : ℕ} {c : ℝ}
theorem av_add : av k (fun W => F W + G W) = av k F + av k G := by
  induction k generalizing F G with
  --> ⊢ (av 0 fun W => F W + G W) = av 0 F + av 0 G
  | zero => rfl
  --> h : ∀ {F G : Fu}, (av k fun W => F W + G W) = av k F + av k G
  --> ⊢ (av (k + 1) fun W => F W + G W) = av (k + 1) F + av (k + 1) G
  | succ k h => simp only [av, ← h]; congr! 2; /-> x✝ : ℝ → ℝ  ⊢ 3⁻¹ * (F (TT 0 x✝) + G (TT 0 x✝) + (F (TT 1 x✝) + G (TT 1 x✝)) + (F (TT 2 x✝) + G (TT 2 x✝))) = 3⁻¹ * (F (TT 0 x✝) + F (TT 1 x✝) + F (TT 2 x✝)) + 3⁻¹ * (G (TT 0 x✝) + G (TT 1 x✝) + G (TT 2 x✝)) -/ ring
theorem av_mul : av k (fun W => c * F W) = c * av k F := by
  induction k generalizing F c <;> simp only [av, av_add, *]; /-> a✝ : ∀ {F : Fu} {c : ℝ}, (av n✝ fun W => c * F W) = c * av n✝ F  ⊢ 3⁻¹ * (((c * av n✝ fun W => F (TT 0 W)) + c * av n✝ fun W => F (TT 1 W)) + c * av n✝ fun W => F (TT 2 W)) = c * (3⁻¹ * (((av n✝ fun W => F (TT 0 W)) + av n✝ fun W => F (TT 1 W)) + av n✝ fun W => F (TT 2 W))) -/ ring
theorem av_const : av k (fun _ => c) = c := by
  induction k generalizing c <;> simp only [av, *]; /-> a✝ : ∀ {c : ℝ}, (av n✝ fun x => c) = c  ⊢ 3⁻¹ * (c + c + c) = c -/ ring
theorem av_le (h : ∀ W, Reg W → F W ≤ G W) : av k F ≤ av k G := by
  induction k generalizing F G with
  --> ⊢ av 0 F ≤ av 0 G
  | zero => exact h _ reg0
  --> g : ∀ {F G : Fu}, (∀ (W : ℝ → ℝ), Reg W → F W ≤ G W) → av k F ≤ av k G  ⊢ av (k + 1) F ≤ av (k + 1) G
  | succ k g => exact g fun W r => by gcongr <;> exact h _ (r.T _)
theorem av_abs (h : ∀ W, Reg W → |F W| ≤ c) : |av k F| ≤ c :=
  abs_le.2 ⟨av_const.ge.trans (av_le fun W r => (abs_le.1 (h W r)).1), (av_le fun W r => (abs_le.1 (h W r)).2).trans av_const.le⟩
theorem av_mir : av k (fun W => F (mir W)) = av k F := by
  induction k generalizing F with
  --> ⊢ (av 0 fun W => F (mir W)) = av 0 F
  | zero => exact congrArg F (funext co_neg)
  --> h : ∀ {F : Fu}, (av k fun W => F (mir W)) = av k F  ⊢ (av (k + 1) fun W => F (mir W)) = av (k + 1) F
  | succ k h => rw [av, av, eq_comm, ← h]; congr! 3; simp [← T_mir]; /-> x✝ : ℝ → ℝ  ⊢ F (TT 0 (mir x✝)) + F (TT 1 (mir x✝)) + F (TT 2 (mir x✝)) = F (TT 2 (mir x✝)) + F (TT 1 (mir x✝)) + F (TT 0 (mir x✝)) -/ ring
def ces (F : Fu) (n : ℕ) := (∑ k ∈ range n, av k F) / n
theorem ces_abs (h : ∀ W, Reg W → |F W| ≤ c) (n) : |ces F n| ≤ c := by
  rw [ces, abs_div]
  --> ⊢ |∑ k ∈ range n, av k F| / |↑n| ≤ c
  refine div_le_of_le_mul₀ (by simp) ((abs_nonneg _).trans (h _ reg0)) ?_
  --> ⊢ |∑ k ∈ range n, av k F| ≤ c * |↑n|
  grw [abs_sum_le_sum_abs, sum_le_sum fun _ _ => av_abs h]; /-> ⊢ ∑ i ∈ range n, c ≤ c * |↑n| -/ simp [mul_comm]
def dif (F : Fu) : Fu := fun W => 3⁻¹ * (F (TT 0 W) + F (TT 1 W) + F (TT 2 W)) + -1 * F W
theorem ces_dif (n) : ces (dif F) n = (av n F - F co) / n := by
  rw [ces, ← av.eq_1 F, ← sum_range_sub (av · F)]; congr! 2
  --> a✝ : x✝ ∈ range n  ⊢ av x✝ (dif F) = av (x✝ + 1) F - av x✝ F
  unfold dif; rw [av_add, av_mul (c := -1), av]; /-> ⊢ (av x✝ fun W => 3⁻¹ * (F (TT 0 W) + F (TT 1 W) + F (TT 2 W))) + -1 * av x✝ F = (av x✝ fun W => 3⁻¹ * (F (TT 0 W) + F (TT 1 W) + F (TT 2 W))) - av x✝ F -/ ring
def inc := dif (· 0)
theorem Reg.T0 {W} (h : Reg W) (b) : |TT b W 0 - W 0| ≤ 6 := by
  obtain ⟨Y, a⟩ := h.arg b 0
  --> Y : ℝ;  a : Arg b W 0 Y
  rw [a.eq, Tf, sub_zero]; /-> ⊢ |co Y + co Y - 1.5 + W (Y + 2 - 2 * ↑b) - W 0| ≤ 6 -/ lin [h.osc 0 (Y + 2 - 2 * b), h.osc (Y + 2 - 2 * b) 0; co0 Y]
theorem inc_abs (W) (h : Reg W) : |inc W| ≤ 6 := by simp only [inc, dif]; /-> ⊢ |3⁻¹ * (TT 0 W 0 + TT 1 W 0 + TT 2 W 0) + -1 * W 0| ≤ 6 -/ lin [; h.T0 0, h.T0 1, h.T0 2]
def To : (n : ℕ) → (Fin (n + 1) → Fin 3) → ℝ → ℝ | 0, _ => co | n + 1, ω => TT (Fin.tail ω 0 - ω 0 + 1).val (To n (Fin.tail ω))
theorem To_reg : ∀ n ω, Reg (To n ω) | 0, _ => reg0 | n + 1, _ => (To_reg n _).T _
theorem sum_cons3 (f : (Fin (k + 1) → Fin 3) → ℝ) : ∑ ω, f ω = ∑ a, ∑ ω, f (Fin.cons a ω) := by
  rw [← (Fin.consEquiv _).sum_comp, Fintype.sum_prod_type]; /-> ⊢ ∑ x, ∑ y, f ((Fin.consEquiv fun i => Fin 3) (x, y)) = ∑ a, ∑ ω, f (Fin.cons a ω) -/ rfl
theorem To_av (a) : ∑ ω, F (To k (Fin.cons a ω)) = 3 ^ k * av k F := by
  induction k generalizing F a with
  --> ⊢ ∑ ω, F (To 0 (Fin.cons a ω)) = 3 ^ 0 * av 0 F
  | zero => simp [To, av]
  | succ k h =>
    --> h : ∀ {F : Fu} (a : Fin 3), ∑ ω, F (To k (Fin.cons a ω)) = 3 ^ k * av k F
    --> ⊢ ∑ ω, F (To (k + 1) (Fin.cons a ω)) = 3 ^ (k + 1) * av (k + 1) F
    have this b a := @h (fun W => F (TT b W)) a
    --> this : ∀ (b : ℕ) (a : Fin 3), ∑ ω, F (TT b (To k (Fin.cons a ω))) = 3 ^ k * av k fun W => F (TT b W)
    simp only [sum_cons3, To, Fin.tail_cons, Fin.cons_zero, this, av, av_add, av_mul, Fin.sum_univ_three]
    --> ⊢ (((3 ^ k * av k fun W => F (TT (↑(0 - a + 1)) W)) + 3 ^ k * av k fun W => F (TT (↑(1 - a + 1)) W)) + 3 ^ k * av k fun W => F (TT (↑(2 - a + 1)) W)) = 3 ^ (k + 1) * (3⁻¹ * (((av k fun W => F (TT 0 W)) + av k fun W => F (TT 1 W)) + av k fun W => F (TT 2 W)))
    fin_cases a <;> simp <;> ring!
theorem To_gain (n ω x) : (∀ θ : ℕ → ℝ, co (θ 0 - x) + gain ω (π / 3 * θ ·) ≤ To n ω (x - 2 * (ω 0).val) + 1.5 * n + 4) ∧
    ∃ θ : ℕ → ℝ, To n ω (x - 2 * (ω 0).val) + 1.5 * n - 4 ≤ co (θ 0 - x) + gain ω (π / 3 * θ ·) := by
  have G {n} (ω : Fin (n + 1) → Fin 3) (θ : ℕ → ℝ) : gain ω (π / 3 * θ ·) = co (θ 1 - θ 0) + co (θ 0 - 2 * (ω 0).val) + gain (Fin.tail ω) fun k => π / 3 * θ (k + 1) := by
    rw [gain, Fin.sum_univ_succ, co, co]; /-> ⊢ cos (π / 3 * θ (↑0 + 1) - π / 3 * θ ↑0) + cos (π / 3 * θ ↑0 - 2 * π * ↑↑(ω 0) / 3) + ∑ i, (cos (π / 3 * θ (↑i.succ + 1) - π / 3 * θ ↑i.succ) + cos (π / 3 * θ ↑i.succ - 2 * π * ↑↑(ω i.succ) / 3)) = cos (π / 3 * (θ 1 - θ 0)) + cos (π / 3 * (θ 0 - 2 * ↑↑(ω 0))) + … -/ congr 3 <;> simp <;> ring
  induction n generalizing x with
  | zero =>
    --> ω : Fin (0 + 1) → Fin 3
    --> ⊢ (∀ (θ : ℕ → ℝ), … ≤ To 0 ω (x - 2 * ↑↑(ω 0)) + 1.5 * ↑0 + 4) ∧ ∃ θ, To 0 ω (x - 2 * ↑↑(ω 0)) + 1.5 * ↑0 - 4 ≤ …
    have (θ : ℕ → ℝ) : |co (θ 0 - x) + gain ω (π / 3 * θ ·) - To 0 ω (x - 2 * (ω 0).val)| ≤ 4 := by
      rw [G, gain, Fin.sum_univ_zero, To]; /-> ⊢ |co (θ 0 - x) + (co (θ 1 - θ 0) + co (θ 0 - 2 * ↑↑(ω 0)) + 0) - co (x - 2 * ↑↑(ω 0))| ≤ 4 -/ lin [; co0 (θ 0 - x), co0 (θ 1 - θ 0), co0 (θ 0 - 2 * (ω 0).val), co0 (x - 2 * (ω 0).val)]
    push_cast; /-> ⊢ (∀ (θ : ℕ → ℝ), … ≤ To 0 ω (x - 2 * ↑↑(ω 0)) + 1.5 * 0 + 4) ∧ ∃ θ, To 0 ω (x - 2 * ↑↑(ω 0)) + 1.5 * 0 - 4 ≤ … -/ exact ⟨fun θ => by lin [; this θ], 0, by lin [; this 0]⟩
  | succ n h =>
    --> h : ∀ (ω : Fin (n + 1) → Fin 3) (x : ℝ), (∀ (θ : ℕ → ℝ), (co (θ 0 - x) + gain ω fun x => π / 3 * θ x) ≤ To n ω (x - 2 * ↑↑(ω 0)) + 1.5 * ↑n + 4) ∧ ∃ θ, To n ω (x - 2 * ↑↑(ω 0)) + 1.5 * ↑n - 4 ≤ co (θ 0 - x) + gain ω fun x => π / 3 * θ x
    --> ω : Fin (n + 1 + 1) → Fin 3
    --> ⊢ (∀ (θ : ℕ → ℝ), … ≤ To (n + 1) ω (x - 2 * ↑↑(ω 0)) + 1.5 * ↑(n + 1) + 4) ∧ ∃ θ, To (n + 1) ω (x - 2 * ↑↑(ω 0)) + 1.5 * ↑(n + 1) - 4 ≤ …
    have r := To_reg n (Fin.tail ω)
    --> r : Reg (To n (Fin.tail ω))
    rw [To]; set b := (Fin.tail ω 0 - ω 0 + 1).val
    --> ⊢ (∀ (θ : ℕ → ℝ), … ≤ TT b (To n (Fin.tail ω)) (x - 2 * ↑↑(ω 0)) + 1.5 * ↑(n + 1) + 4) ∧ ∃ θ, TT b (To n (Fin.tail ω)) (x - 2 * ↑↑(ω 0)) + 1.5 * ↑(n + 1) - 4 ≤ …
    have E (y) : Tf b (To n (Fin.tail ω)) (x - 2 * (ω 0).val) (y - 2 * (ω 0).val) = co (y - x) + co (y - 2 * (ω 0).val) - 1.5 + To n (Fin.tail ω) (y - 2 * (Fin.tail ω 0).val) := by
      obtain ⟨k, e⟩ : 3 ∣ ((Fin.tail ω 0).val - (ω 0).val + 1 - b : ℤ) := by omega
      rw [Tf, sub_sub_sub_cancel_right]; rify at e; /-> e : ↑↑(Fin.tail ω 0) - ↑↑(ω 0) + 1 - ↑b = 3 * ↑k  ⊢ … + To n (Fin.tail ω) (y - 2 * ↑↑(ω 0) + 2 - 2 * ↑b) = co (y - x) + co (y - 2 * ↑↑(ω 0)) - 1.5 + … -/ exact congrArg _ (Per.eq r.per k (by lin [e]))
    obtain ⟨Y, a⟩ := r.arg b (x - 2 * (ω 0).val)
    --> Y : ℝ;  a : Arg b (To n (Fin.tail ω)) (x - 2 * ↑↑(ω 0)) Y
    obtain ⟨y, rfl⟩ : ∃ y : ℝ, Y = y - 2 * (ω 0).val := ⟨_, (add_sub_cancel_right ..).symm⟩
    obtain ⟨θ, g⟩ := (h (Fin.tail ω) y).2
    --> θ : ℕ → ℝ
    --> g : To n (Fin.tail ω) (y - 2 * ↑↑(Fin.tail ω 0)) + 1.5 * ↑n - 4 ≤ co (θ 0 - y) + gain (Fin.tail ω) fun x => π / 3 * θ x
    refine ⟨fun θ => ?_, fun k => k.casesOn y θ, ?_⟩ <;> rw [G] <;> push_cast
    --> g : … ≤ co (θ✝ 0 - y) + gain (Fin.tail ω) fun x => π / 3 * θ✝ x
    --> ⊢ co (θ 0 - x) + (co (θ 1 - θ 0) + co (θ 0 - 2 * ↑↑(ω 0)) + gain (Fin.tail ω) fun k => π / 3 * θ (k + 1)) ≤ … + 1.5 * (↑n + 1) + 4
    · lin [(h (Fin.tail ω) (θ 0)).1 fun k => θ (k + 1), (E (θ 0)).ge.trans (r.le ..)]
    --> ⊢ … + 1.5 * (↑n + 1) - 4 ≤ co (Nat.rec y (fun n n_ih => θ n) 0 - x) + (co (Nat.rec y (fun n n_ih => θ n) 1 - Nat.rec y (fun n n_ih => θ n) 0) + co (Nat.rec y (fun n n_ih => θ n) 0 - 2 * ↑↑(ω 0)) + gain (Fin.tail ω) fun k => π / 3 * θ k)
    · dsimp only [Nat.casesOn, Nat.rec_zero]; rw [Nat.rec_one]; /-> ⊢ … ≤ co (y - x) + (co (θ 0 - y) + co (y - 2 * ↑↑(ω 0)) + …) -/ lin [g, E y, a.eq]
theorem best_av (n : ℕ) : |meanBest (n + 1) - av n (· 0) - 1.5 * n| ≤ 5 := by
  have this ω : |(⨆ θ, gain ω θ) - To n ω 0 - 1.5 * n| ≤ 5 := by
    obtain ⟨h, θ, g⟩ := To_gain n ω (2 * (ω 0).val)
    --> h : ∀ (θ : ℕ → ℝ), (co (θ 0 - 2 * ↑↑(ω 0)) + gain ω fun x => π / 3 * θ x) ≤ To n ω (2 * ↑↑(ω 0) - 2 * ↑↑(ω 0)) + 1.5 * ↑n + 4
    --> θ : ℕ → ℝ
    --> g : To n ω (2 * ↑↑(ω 0) - 2 * ↑↑(ω 0)) + 1.5 * ↑n - 4 ≤ co (θ 0 - 2 * ↑↑(ω 0)) + gain ω fun x => π / 3 * θ x
    rw [sub_self] at h g
    --> h : ∀ (θ : ℕ → ℝ), (co (θ 0 - 2 * ↑↑(ω 0)) + gain ω fun x => π / 3 * θ x) ≤ To n ω 0 + 1.5 * ↑n + 4
    --> g : To n ω 0 + 1.5 * ↑n - 4 ≤ co (θ 0 - 2 * ↑↑(ω 0)) + gain ω fun x => π / 3 * θ x
    have B (θ) : gain ω θ ≤ To n ω 0 + 1.5 * n + 5 := by
      have := h (θ · / (π / 3))
      --> this : (co (θ 0 / (π / 3) - 2 * ↑↑(ω 0)) + gain ω fun x => π / 3 * (θ x / (π / 3))) ≤ To n ω 0 + 1.5 * ↑n + 4
      simp only [mul_div_cancel₀ _ (by positivity : π / 3 ≠ 0)] at this
      --> this : (co (θ 0 / (π / 3) - 2 * ↑↑(ω 0)) + gain ω fun x => θ x) ≤ To n ω 0 + 1.5 * ↑n + 4
      lin [this; co0 (θ 0 / (π / 3) - 2 * (ω 0).val)]
    lin [ciSup_le B, le_ciSup ⟨_, Set.forall_mem_range.2 B⟩ (π / 3 * θ ·), g; co0 (θ 0 - 2 * (ω 0).val)]
  have h := (abs_sum_le_sum_abs _ univ).trans (sum_le_sum fun ω _ => this ω)
  --> h : |∑ i, ((⨆ θ, gain i θ) - To n i 0 - 1.5 * ↑n)| ≤ ∑ i, 5
  simp [sum_cons3 (To n · 0), To_av (F := (· 0))] at h
  --> h : |(∑ x, ⨆ θ, gain x θ) - 3 * (3 ^ n * av n fun x => x 0) - 3 ^ (n + 1) * (1.5 * ↑n)| ≤ 3 ^ (n + 1) * 5
  have e : meanBest (n + 1) * 3 ^ (n + 1) = _ := div_mul_cancel₀ _ (by positivity)
  --> e : meanBest (n + 1) * 3 ^ (n + 1) = ∑ ω, ⨆ θ, gain ω θ
  rw [← e, pow_succ] at h
  --> h : |meanBest (n + 1) * (3 ^ n * 3) - 3 * (3 ^ n * av n fun x => x 0) - 3 ^ n * 3 * (1.5 * ↑n)| ≤ 3 ^ n * 3 * 5
  refine abs_le.2 ⟨?_, ?_⟩ <;> apply le_of_mul_le_mul_left _ (pow_pos three_pos n) <;> lin [; h]
theorem bd_div {u : ℕ → ℝ} (h : ∀ n, |u (n + 1) * (n + 1 : ℕ)| ≤ c) : Tendsto u atTop (𝓝 0) := by
  refine squeeze_zero_norm' (eventually_atTop.2 ⟨1, fun | n + 1, _ => ?_⟩) (tendsto_const_div_atTop_nhds_zero_nat c)
  --> n : ℕ;  x✝ : 1 ≤ n + 1  ⊢ ‖u (n + 1)‖ ≤ c / ↑(n + 1)
  exact (le_div_iff₀ (by positivity)).2 (by simpa only [abs_mul, Nat.abs_cast, norm_eq_abs] using h n)
theorem ex_uf : ∃ U : Ultrafilter ℕ, U ≤ (atTop : Filter ℕ) ∧ Tendsto (ces inc) U (𝓝 (value - 1.5)) := by
  have h : Tendsto (fun n : ℕ => meanBest n / n - 1.5 - ces inc n) atTop (𝓝 0) := bd_div (c := 14) fun n => by
    --> n : ℕ  ⊢ |(meanBest (n + 1) / ↑(n + 1) - 1.5 - ces inc (n + 1)) * ↑(n + 1)| ≤ 14
    have := av_abs (k := n) inc_abs
    --> this : |av n inc| ≤ 6
    unfold inc dif at this; rw [av_add, av_mul (c := -1)] at this
    --> this : |(av n fun W => 3⁻¹ * ((fun x => x 0) (TT 0 W) + (fun x => x 0) (TT 1 W) + (fun x => x 0) (TT 2 W))) + -1 * av n fun x => x 0| ≤ 6
    rw [inc, ces_dif, sub_mul, sub_mul, div_mul_cancel₀ _ (by positivity), div_mul_cancel₀ _ (by positivity), av]
    --> ⊢ |meanBest (n + 1) - 1.5 * ↑(n + 1) - ((av n fun W => 3⁻¹ * (TT 0 W 0 + TT 1 W 0 + TT 2 W 0)) - co 0)| ≤ 14
    push_cast; /-> ⊢ |meanBest (n + 1) - 1.5 * (↑n + 1) - ((av n fun W => 3⁻¹ * (TT 0 W 0 + TT 1 W 0 + TT 2 W 0)) - co 0)| ≤ 14 -/ lin [; this, best_av n, co0 0]
  have B := h.abs.eventually_le_const (u := 1) (by simp)
  --> B : ∀ᶠ (a : ℕ) in atTop, |meanBest a / ↑a - 1.5 - ces inc a| ≤ 1
  have : MapClusterPt value atTop fun n : ℕ => meanBest n / n := .limsup
    (isCoboundedUnder_le_of_eventually_le _ (x := -9) (B.mono fun n h => by lin [; h, ces_abs inc_abs n]))
    (isBoundedUnder_of_eventually_le (a := 9) (B.mono fun n h => by lin [; h, ces_abs inc_abs n]))
  obtain ⟨U, a, b⟩ := mapClusterPt_iff_ultrafilter.1 this
  --> U : Ultrafilter ℕ;  a : ↑U ≤ atTop;  b : Tendsto (fun n => meanBest n / ↑n) (↑U) (𝓝 value)
  exact ⟨U, a, by simpa using (b.sub_const 1.5).sub (h.mono_left a)⟩
/-- A stationary mean. -/
irreducible_def EE (F : Fu) : ℝ := limUnder ex_uf.choose (ces F)
def Bd (F : Fu) := ∃ c, ∀ W, Reg W → |F W| ≤ c
theorem EE_eq (h : Tendsto (ces F) ex_uf.choose (𝓝 c)) : EE F = c := EE_def F ▸ h.limUnder_eq
theorem EE_inc : EE inc = value - 1.5 := EE_eq ex_uf.choose_spec.2
theorem EE_mir : EE (fun W => F (mir W)) = EE F := by rw [EE_def, EE_def]; unfold ces; /-> ⊢ ((↑ex_uf.choose).limUnder fun n => (∑ k ∈ range n, av k fun W => F (mir W)) / ↑n) = (↑ex_uf.choose).limUnder fun n => (∑ k ∈ range n, av k F) / ↑n -/ simp only [av_mir]
theorem EE_const : EE (fun _ => c) = c := EE_eq <| .mono_left (tendsto_atTop_of_eventually_const (i₀ := 1)
  fun n h => by simp [ces, av_const]; field_simp) ex_uf.choose_spec.1
namespace Bd
theorem lim : Bd F → Tendsto (ces F) ex_uf.choose (𝓝 (EE F)) := fun ⟨c, h⟩ => by
  --> ⊢ Tendsto (ces F) (↑ex_uf.choose) (𝓝 (EE F))
  obtain ⟨z, -, g⟩ := isCompact_Icc.ultrafilter_le_nhds' (ex_uf.choose.map (ces F)) (mem_map.2 (univ_mem' fun n => abs_le.1 (ces_abs h n)))
  --> z : ℝ;  g : ↑(Ultrafilter.map (ces F) ex_uf.choose) ≤ 𝓝 z
  rwa [EE_eq g]
theorem const (c) : Bd fun _ => c := ⟨_, fun _ _ => le_rfl⟩
theorem add : Bd F → Bd G → Bd fun W => F W + G W | ⟨a, h⟩, ⟨b, g⟩ => ⟨a + b, fun W r => by lin [; h W r, g W r]⟩
theorem mul : Bd F → ∀ c, Bd fun W => c * F W | ⟨_, h⟩, _ => ⟨_, fun W r => amul le_rfl (h W r)⟩
theorem T : Bd F → ∀ b, Bd fun W => F (TT b W) | ⟨a, h⟩, b => ⟨a, fun _ r => h _ (r.T b)⟩
theorem tw : Bd F → ∀ w l, Bd fun W => F (Tw w l W) | ⟨a, h⟩, w, l => ⟨a, fun _ r => h _ (r.tw w l)⟩
theorem Eadd (h : Bd F) (g : Bd G) : EE (fun W => F W + G W) = EE F + EE G :=
  EE_eq ((h.lim.add g.lim).congr fun _ => by simp [ces, av_add, sum_add_distrib, add_div])
theorem Emul (h : Bd F) : EE (fun W => c * F W) = c * EE F :=
  EE_eq ((h.lim.const_mul c).congr fun _ => by simp [ces, av_mul, ← mul_sum, mul_div])
theorem sum {F : ℕ → Fu} (n) (h : ∀ i < n, Bd (F i)) : Bd (fun W => ∑ i ∈ range n, F i W) ∧ EE (fun W => ∑ i ∈ range n, F i W) = ∑ i ∈ range n, EE (F i) := by
  induction n with
  --> h : ∀ i < 0, Bd (F i)
  --> ⊢ (Bd fun W => ∑ i ∈ range 0, F i W) ∧ (EE fun W => ∑ i ∈ range 0, F i W) = ∑ i ∈ range 0, EE (F i)
  | zero => exact ⟨const 0, EE_const⟩
  | succ n g =>
    --> g : (∀ i < n, Bd (F i)) → (Bd fun W => ∑ i ∈ range n, F i W) ∧ (EE fun W => ∑ i ∈ range n, F i W) = ∑ i ∈ range n, EE (F i)
    --> h : ∀ i < n + 1, Bd (F i)
    --> ⊢ (Bd fun W => ∑ i ∈ range (n + 1), F i W) ∧ (EE fun W => ∑ i ∈ range (n + 1), F i W) = ∑ i ∈ range (n + 1), EE (F i)
    rw [Nat.forall_lt_succ_right] at h
    --> h : (∀ m < n, Bd (F m)) ∧ Bd (F n)
    simp only [sum_range_succ, ← (g h.1).2]; /-> ⊢ (Bd fun W => ∑ i ∈ range n, F i W + F n W) ∧ (EE fun W => ∑ i ∈ range n, F i W + F n W) = (EE fun W => ∑ i ∈ range n, F i W) + EE (F n) -/ exact ⟨(g h.1).1.add h.2, (g h.1).1.Eadd h.2⟩
theorem st (h : Bd F) : Bd fun W => 3⁻¹ * (F (TT 0 W) + F (TT 1 W) + F (TT 2 W)) := (((h.T 0).add (h.T 1)).add (h.T 2)).mul _
theorem Est (h : Bd F) : EE F = EE fun W => 3⁻¹ * (F (TT 0 W) + F (TT 1 W) + F (TT 2 W)) := by
  have ⟨c, g⟩ := h
  --> c : ℝ;  g : ∀ (W : ℝ → ℝ), Reg W → |F W| ≤ c
  have : EE (dif F) = 0 := EE_eq <| .mono_left (bd_div (c := 2 * c) fun n => by
    --> n : ℕ  ⊢ |ces (dif F) (n + 1) * ↑(n + 1)| ≤ 2 * c
    rw [ces_dif, div_mul_cancel₀ _ (by positivity)]; lin [; av_abs (k := n + 1) g, g _ reg0]) ex_uf.choose_spec.1
  unfold dif at this; rw [h.st.Eadd (h.mul _), h.Emul] at this; /-> this : (EE fun W => 3⁻¹ * (F (TT 0 W) + F (TT 1 W) + F (TT 2 W))) + -1 * EE F = 0 -/ lin [this]
theorem le (h : Bd F) (g : ∀ W, Deep W → F W ≤ c) : EE F ≤ c := by
  refine (h.Est.trans h.st.Est) ▸ le_of_tendsto h.st.st.lim (ex_uf.choose_spec.1 (eventually_atTop.2 ⟨1, fun n h => (div_le_iff₀' (cpos h)).2 ?_⟩))
  --> n : ℕ;  h : 1 ≤ n
  --> ⊢ (∑ k ∈ range n, av k fun W => 3⁻¹ * (3⁻¹ * (F (TT 0 (TT 0 W)) + F (TT 1 (TT 0 W)) + F (TT 2 (TT 0 W))) + 3⁻¹ * (F (TT 0 (TT 1 W)) + F (TT 1 (TT 1 W)) + F (TT 2 (TT 1 W))) + 3⁻¹ * (F (TT 0 (TT 2 W)) + F (TT 1 (TT 2 W)) + F (TT 2 (TT 2 W))))) ≤ ↑n * c
  have this {F : Fu} {P} (g : ∀ W, Img P W → F W ≤ c) W (r : P W) : 3⁻¹ * (F (TT 0 W) + F (TT 1 W) + F (TT 2 W)) ≤ c := by
    have this b h := g _ ⟨b, h, W, r, rfl⟩
    --> this : ∀ b < 3, F (TT b W) ≤ c
    lin [this 0 (by decide), this 1 (by decide), this 2 (by decide)]
  exact (sum_le_sum fun k _ => av_le (this (this g))).trans (by simp [av_const])
theorem Etw (h : Bd F) (e) : ∑ u ∈ range (3 ^ e), EE (fun W => F (Tw u e W)) = 3 ^ e * EE F := by
  induction e generalizing F with
  --> ⊢ (∑ u ∈ range (3 ^ 0), EE fun W => F (Tw u 0 W)) = 3 ^ 0 * EE F
  | zero => simp [Tw]
  | succ e g =>
    --> g : ∀ {F : Fu}, Bd F → (∑ u ∈ range (3 ^ e), EE fun W => F (Tw u e W)) = 3 ^ e * EE F
    --> ⊢ (∑ u ∈ range (3 ^ (e + 1)), EE fun W => F (Tw u (e + 1) W)) = 3 ^ (e + 1) * EE F
    rw [h.Est, (((h.T 0).add (h.T 1)).add (h.T 2)).Emul, ((h.T 0).add (h.T 1)).Eadd (h.T 2), (h.T 0).Eadd (h.T 1),
      show 3 ^ (e + 1) = 3 ^ e + 3 ^ e + 3 ^ e by ring, sum_range_add, sum_range_add]
    --> ⊢ (((∑ x ∈ range (3 ^ e), EE fun W => F (Tw x (e + 1) W)) + ∑ x ∈ range (3 ^ e), EE fun W => F (Tw (3 ^ e + x) (e + 1) W)) + ∑ x ∈ range (3 ^ e), EE fun W => F (Tw (3 ^ e + 3 ^ e + x) (e + 1) W)) = 3 ^ (e + 1) * (3⁻¹ * (((EE fun W => F (TT 0 W)) + EE fun W => F (TT 1 W)) + EE fun W => F (TT 2 W)))
    have this b : ∑ u ∈ range (3 ^ e), EE (fun W => F (Tw (3 ^ e * b + u) (e + 1) W)) = 3 ^ e * EE fun W => F (TT (b % 3) W) := by
      rw [← g (h.T _)]; congr! 4 with u h; /-> u : ℕ;  h : u ∈ range (3 ^ e);  x✝ : ℝ → ℝ  ⊢ Tw (3 ^ e * b + u) (e + 1) x✝ = TT (b % 3) (Tw u e x✝) -/ simp [Tw, Tw_mod, Nat.mul_add_div, Nat.div_eq_of_lt (mem_range.1 h)]
    have := congr($(this 0) + $(this 1) + $(this 2))
    --> this : (((∑ u ∈ range (3 ^ e), EE fun W => F (Tw (3 ^ e * 0 + u) (e + 1) W)) + ∑ u ∈ range (3 ^ e), EE fun W => F (Tw (3 ^ e * 1 + u) (e + 1) W)) + ∑ u ∈ range (3 ^ e), EE fun W => F (Tw (3 ^ e * 2 + u) (e + 1) W)) = ((3 ^ e * EE fun W => F (TT (0 % 3) W)) + 3 ^ e * EE fun W => F (TT (1 % 3) W)) + 3 ^ e * EE fun W => F (TT (2 % 3) W)
    simp [mul_two] at this; rw [this]; /-> this : (((∑ x ∈ range (3 ^ e), EE fun W => F (Tw x (e + 1) W)) + ∑ x ∈ range (3 ^ e), EE fun W => F (Tw (3 ^ e + x) (e + 1) W)) + ∑ x ∈ range (3 ^ e), EE fun W => F (Tw (3 ^ e + 3 ^ e + x) (e + 1) W)) = ((3 ^ e * EE fun W => F (TT 0 W)) + 3 ^ e * EE fun W => F (TT 1 W)) + 3 ^ e * EE fun W => F (TT 2 W)  ⊢ (((3 ^ e * EE fun W => F (TT 0 W)) + 3 ^ e * EE fun W => F (TT 1 W)) + 3 ^ e * EE fun W => F (TT 2 W)) = … -/ ring
end Bd

end
end R
end

section -- R.Prob


namespace R
open MeasureTheory ProbabilityTheory Chance Finset Real
open Numerics (amp conv conv1 pen mulq hit evw subh clip)
noncomputable section
def phi (H : ℕ) (x : ℝ) := if H = 0 then x else exp (x / H)
variable {H G n : ℕ} {m k x : ℝ} {X Y : Draw → ℕ}
theorem mreal (f : ℕ → ℝ) : Measurable f := measurable_from_nat
theorem phi0 (H) (y : ℕ) : 0 ≤ phi H y := by unfold phi; /-> ⊢ 0 ≤ if H = 0 then ↑y else rexp (↑y / ↑H) -/ positivity
theorem phi_le (h : m ≤ k) : phi H m ≤ phi H k := by unfold phi; /-> ⊢ (if H = 0 then m else rexp (m / ↑H)) ≤ if H = 0 then k else rexp (k / ↑H) -/ split <;> gcongr
@[simp] theorem phi_z : phi 0 x = x := rfl
/-- `Y` underestimates `m`: in the mean if `H = 0`, and otherwise in the exponential mean with scale `H`. -/
structure Good (H : ℕ) (m : ℝ) (Y : Draw → ℕ) : Prop where
  me : Measurable Y
  int : Integrable (fun d => phi H (Y d)) law
  le : ∫ d, phi H (Y d) ∂law ≤ phi H m
theorem indep_own (n c) : IndepFun (randint · 0 n) (part · c) law := by
  have h : iIndepFun (fun k (d : Draw) => d k) law := iIndepFun_infinitePi (X := fun _ u => u) (by fun_prop)
  have this (s : Set (List ℕ × ℕ)) k (h : k ∈ s) : Measurable[⨆ k ∈ s, .comap (fun d : Draw => d k) inferInstance] fun d : Draw => d k :=
    .of_comap_le (le_iSup₂_of_le k h le_rfl)
  refine indep_of_indep_of_le (indep_iSup_of_disjoint (fun k => (measurable_pi_apply k).comap_le) h.iIndep (disjoint_compl_right (a := {([], 0)})))
    (Measurable.comap_le ?_) (Measurable.comap_le (@measurable_pi_lambda _ _ _ (_) _ _ fun k => this _ _ (by simp)))
  --> ⊢ Measurable fun x => randint x 0 n
  exact (measurable_randint 0 n).comp (f := fun (d : Draw) _ => d ([], 0)) (@measurable_pi_lambda _ _ _ (_) _ _ fun k => this _ _ rfl)
theorem int_part {f : Draw → ℝ} (h : Integrable f law) (c) : Integrable (fun d => f (part d c)) law ∧ ∫ d, f (part d c) ∂law = ∫ d, f d ∂law := by
  have e := (law_part c).map_eq
  --> e : Measure.map (fun x => part x c) law = law
  exact ⟨(law_part c).integrable_comp_of_integrable h, by rw [← integral_map (measurable_part c).aemeasurable (e.symm ▸ h.1), e]⟩
theorem amp_le (y q) : amp y q ≤ (268435456 / q : ℝ) * y + 0 := by
  have : amp y q ≤ y * 268435456 / q := by rw [← muldiv, amp, mul_comm (y % q)]; /-> ⊢ 268435456 * min (y / q) 1073741824 + 268435456 * (y % q) / q ≤ y / q * 268435456 + 268435456 * (y % q) / q -/ omega
  grw [this, Nat.cast_div_le]; push_cast; /-> ⊢ ↑y * 268435456 / ↑q ≤ 268435456 / ↑q * ↑y + 0 -/ exact le_of_eq (by ring)
theorem pen_ge {E} (D : ℕ) (h : 0 < E) : (D:ℝ) ^ 2 ≤ 2 * E * pen D E := by
  rw [pen, mulq, muldiv]; norm_cast
  --> ⊢ D ^ 2 ≤ 2 * E * (1 + D * (4096 * (1 + 32768 * D / E)) / 268435456)
  have a := Nat.lt_mul_div_succ (32768 * D) h; generalize _ / E = t at *
  --> t : ℕ;  a : 32768 * D < E * (t + 1)  ⊢ D ^ 2 ≤ 2 * E * (1 + D * (4096 * (1 + t)) / 268435456)
  have b := Nat.lt_mul_div_succ (D * (4096 * (1 + t))) (b := 268435456) (by simp); generalize _ / 268435456 = s at *
  --> s : ℕ;  b : D * (4096 * (1 + t)) < 268435456 * (s + 1)  ⊢ D ^ 2 ≤ 2 * E * (1 + s)
  lin [Nat.mul_le_mul_left D a.le, Nat.mul_le_mul_left E b.le]
theorem conv_le {z h y} (a : 0 < H) (b : 64 * H ≤ z) (c : 16 * h ≤ 15 * H) : exp (conv1 H z h y / H) ≤ exp ((z + h) / H) * (1 + (y - h) / H) := by
  have p := cpos a
  --> p : 0 < ↑H
  obtain ⟨x, e⟩ : ∃ x : ℝ, y - h = x * H := ⟨_, (div_mul_cancel₀ _ p.ne').symm⟩
  have q := pen_ge (E := H + (y - h) / 2 - (h - y)) (h - y + (y - h)) (by omega)
  --> q : ↑(h - y + (y - h)) ^ 2 ≤ 2 * ↑(H + (y - h) / 2 - (h - y)) * ↑(pen (h - y + (y - h)) (H + (y - h) / 2 - (h - y)))
  rw [Nat.cast_sub (m := h - y) (by omega)] at q; rw [conv1]; generalize pen _ _ = P at *
  --> P : ℕ;  q : ↑(h - y + (y - h)) ^ 2 ≤ 2 * (↑(H + (y - h) / 2) - ↑(h - y)) * ↑P
  --> ⊢ rexp (↑(z + y - min P (2 * (h - y + (y - h)))) / ↑H) ≤ rexp ((↑z + ↑h) / ↑H) * (1 + (↑y - ↑h) / ↑H)
  generalize k : 2 * (h - y + _) = K
  --> K : ℕ;  k : 2 * (h - y + (y - h)) = K
  --> ⊢ rexp (↑(z + y - min P K) / ↑H) ≤ rexp ((↑z + ↑h) / ↑H) * (1 + (↑y - ↑h) / ↑H)
  have m := cle (Nat.mul_div_le (y - h) 2); generalize (y - h) / 2 = M at *
  --> M : ℕ;  q : ↑(h - y + (y - h)) ^ 2 ≤ 2 * (↑(H + M) - ↑(h - y)) * ↑P;  m : ↑(2 * M) ≤ ↑(y - h)
  rify at b c
  --> b : 64 * ↑H ≤ ↑z;  c : 16 * ↑h ≤ 15 * ↑H
  have f : 1 / 16 ≤ 1 + x := by nlinarith only [c, e, p, c0 y]
  have g : 0 < 1 + x := by lin [f]
  rw [e, mul_div_cancel_right₀ _ p.ne', ← exp_log g, ← exp_add, exp_le_exp, div_add' _ _ _ p.ne', csub]; gcongr
  --> ⊢ max (↑(z + y) - ↑(min P K)) 0 ≤ ↑z + ↑h + log (1 + x) * ↑H
  refine max_le ?_ (by nlinarith only [b, p, c0 h, one_sub_inv_le_log_of_pos g, inv_anti₀ (by simp) f])
  --> ⊢ ↑(z + y) - ↑(min P K) ≤ ↑z + ↑h + log (1 + x) * ↑H
  rcases le_total h y with i | i <;> simp only [Nat.sub_eq_zero_of_le i, zero_add, add_zero, Nat.cast_sub i, Nat.cast_zero] at q k m <;> rify [i] at k <;> rify at i m q
  --> k : 2 * (↑y - ↑h) = ↑K;  i : ↑h ≤ ↑y;  m : 2 * ↑M ≤ ↑y - ↑h
  --> q : (↑y - ↑h) ^ 2 ≤ 2 * (↑H + ↑M - 0) * ↑P
  · have j : 0 ≤ x := by nlinarith only [i, e, p]
    rcases min_choice P K with s | s <;> rw [s] <;> push_cast; swap; /-> s : min P K = K  ⊢ ↑z + ↑y - ↑K ≤ ↑z + ↑h + log (1 + x) * ↑H -/ lin [k, i, mul_nonneg (log_nonneg (by lin [j] : 1 ≤ 1 + x)) p.le]
    --> s : min P K = P  ⊢ ↑z + ↑y - ↑P ≤ ↑z + ↑h + log (1 + x) * ↑H
    grw [← le_log_one_add_of_nonneg j]; rw [sub_eq_iff_eq_add.1 e] at q m ⊢; field_simp; apply le_of_mul_le_mul_left _ p; /-> m : 2 * ↑M ≤ x * ↑H + ↑h - ↑h;  q : (x * ↑H + ↑h - ↑h) ^ 2 ≤ 2 * (↑H + ↑M - 0) * ↑P  ⊢ ↑H * ((↑z + (x * ↑H + ↑h) - ↑P) * (x + 2)) ≤ ↑H * ((↑z + ↑h) * (x + 2) + x * ↑H * 2) -/ lin [q, mul_le_mul_of_nonneg_left m (c0 P)]
  --> k : 2 * (↑h - ↑y) = ↑K;  i : ↑y ≤ ↑h;  m : 2 * ↑M ≤ 0
  --> q : (↑h - ↑y) ^ 2 ≤ 2 * (↑H + ↑M - (↑h - ↑y)) * ↑P
  have j : x ≤ 0 := by nlinarith only [i, e, p]
  rcases min_choice P K with s | s <;> rw [s] <;> push_cast
  --> s : min P K = P  ⊢ ↑z + ↑y - ↑P ≤ ↑z + ↑h + log (1 + x) * ↑H
  · have := sinh_le_self_iff.2 (log_nonpos g.le (by lin [j]))
    --> this : sinh (log (1 + x)) ≤ log (1 + x)
    rw [sub_eq_iff_eq_add.1 e] at q ⊢; grw [← this, sinh_log g]; field_simp; apply le_of_mul_le_mul_left _ p; /-> q : (↑h - (x * ↑H + ↑h)) ^ 2 ≤ 2 * (↑H + ↑M - (↑h - (x * ↑H + ↑h))) * ↑P  ⊢ ↑H * ((↑z + (x * ↑H + ↑h) - ↑P) * (1 + x) * 2) ≤ ↑H * ((↑z + ↑h) * (1 + x) * 2 + ↑H * ((1 + x) ^ 2 - 1)) -/ lin [q, mul_le_mul_of_nonneg_left m (c0 P)]
  --> s : min P K = K  ⊢ ↑z + ↑y - ↑K ≤ ↑z + ↑h + log (1 + x) * ↑H
  have := @strictConcaveOn_log_Ioi.concaveOn.2 1 (by simp) (2 ^ 4)⁻¹ (by simp) (1 + 16 / 15 * x) (-16 / 15 * x) (by lin [f]) (by lin [j]) (by ring)
  --> this : (1 + 16 / 15 * x) • log 1 + (-16 / 15 * x) • log (2 ^ 4)⁻¹ ≤ log ((1 + 16 / 15 * x) • 1 + (-16 / 15 * x) • (2 ^ 4)⁻¹)
  simp only [smul_eq_mul, log_one, log_inv, log_pow] at this
  --> this : (1 + 16 / 15 * x) * 0 + -16 / 15 * x * -(↑4 * log 2) ≤ log ((1 + 16 / 15 * x) * 1 + -16 / 15 * x * (2 ^ 4)⁻¹)
  rw [show _ * 1 + _ = 1 + x by ring] at this
  --> this : (1 + 16 / 15 * x) * 0 + -16 / 15 * x * -(↑4 * log 2) ≤ log (1 + x)
  grw [← this]; /-> ⊢ ↑z + ↑y - ↑K ≤ ↑z + ↑h + ((1 + 16 / 15 * x) * 0 + -16 / 15 * x * -(↑4 * log 2)) * ↑H -/ lin [k, e, i, mul_le_mul_of_nonneg_left log_two_lt_d9.le (by lin [e, i] : 0 ≤ -x * H)]
namespace Good
theorem const {y : ℕ} (h : y ≤ m) : Good H m fun _ => y := ⟨by simp, by simp, by simpa using phi_le h⟩
theorem mono (h : Good H m Y) (g : m ≤ k) : Good H k Y := ⟨h.1, h.2, h.3.trans (phi_le g)⟩
theorem nn (h : Good 0 m Y) : 0 ≤ m := (integral_nonneg fun _ => phi0 ..).trans h.3
theorem aff (h : Good H m Y) {f : ℕ → ℝ} {a b} (p : 0 ≤ a) (q : ∀ y, 0 ≤ f y) (g : ∀ y, f y ≤ a * phi H y + b) :
    Integrable (fun d => f (Y d)) law ∧ ∫ d, f (Y d) ∂law ≤ a * phi H m + b := by
  have i := (h.2.const_mul a).add (integrable_const b)
  --> i : Integrable ((fun x => a * phi H ↑(Y x)) + fun x => b) law
  have j : Integrable (fun d => f (Y d)) law := i.mono' (measurable_from_nat.comp h.1).aestronglyMeasurable (ae_of_all _ fun d => (abs_of_nonneg (q _)).trans_le (g _))
  refine ⟨j, (integral_mono j i fun _ => g _).trans ?_⟩
  --> ⊢ ∫ (x : Draw), ((fun x => a * phi H ↑(Y x)) + fun x => b) x ∂law ≤ a * phi H m + b
  grw [integral_add' (h.2.const_mul a) (by simp), integral_const_mul, h.3]; /-> ⊢ a * phi H m + ∫ (a : Draw), b ∂law ≤ a * phi H m + b -/ simp
theorem map (h : Good 0 m Y) {f : ℕ → ℕ} {a b} (p : 0 ≤ a) (g : ∀ y, phi H (f y) ≤ a * y + b) (e : a * m + b ≤ phi H k) : Good H k fun d => f (Y d) :=
  have := h.aff p (fun _ => phi0 ..) g; ⟨measurable_from_nat.comp h.1, this.1, this.2.trans e⟩
theorem amp (h : Good 0 m Y) (q : ℕ) : Good 0 (268435456 / q * m) fun d => amp (Y d) q := h.map (f := (Numerics.amp · q)) (a := 268435456 / q) (b := 0) (by positivity) (amp_le · q) (by simp)
theorem conv (g : Good 0 m Y) (z h : ℕ) : Good H (z + m) fun d => conv H z h (Y d) := by
  unfold Numerics.conv; split_ifs with a b
  --> a : H = 0  ⊢ Good H (↑z + m) fun d => z + Y d
  · subst a; /-> ⊢ Good 0 (↑z + m) fun d => z + Y d -/ exact g.map (f := (z + ·)) (b := z) zero_le_one (by simp [add_comm]) (by simp [add_comm])
  --> a : ¬H = 0;  b : z < 64 * H  ⊢ Good H (↑z + m) fun d => z
  · exact const (by lin [g.nn])
  --> a : ¬H = 0;  b : ¬z < 64 * H
  --> ⊢ Good H (↑z + m) fun d => conv1 H z (min h (15 * H / 16)) (min (Y d) (min h (15 * H / 16) + min (8 * H) 281474976710656))
  generalize e : min h _ = t
  --> t : ℕ;  e : min h (15 * H / 16) = t
  --> ⊢ Good H (↑z + m) fun d => conv1 H z t (min (Y d) (t + min (8 * H) 281474976710656))
  refine g.map (f := fun y => conv1 H z t (min y (t + min (8 * H) 281474976710656))) (a := exp ((z + t) / H) / H) (b := exp ((z + t) / H) * (1 - t / H)) (by positivity) (fun y => ?_) ?_ <;> rw [phi, if_neg a]
  --> y : ℕ
  --> ⊢ rexp (↑(conv1 H z t (min y (t + min (8 * H) 281474976710656))) / ↑H) ≤ rexp ((↑z + ↑t) / ↑H) / ↑H * ↑y + rexp ((↑z + ↑t) / ↑H) * (1 - ↑t / ↑H)
  · grw [conv_le (by omega) (by omega) (by omega), min_le_left]; /-> ⊢ rexp ((↑z + ↑t) / ↑H) * (1 + (↑y - ↑t) / ↑H) ≤ … -/ exact le_of_eq (by ring)
  --> ⊢ rexp ((↑z + ↑t) / ↑H) / ↑H * m + rexp ((↑z + ↑t) / ↑H) * (1 - ↑t / ↑H) ≤ rexp ((↑z + m) / ↑H)
  · grw [show (z + m) / H = (z + t) / H + (m - t) / H by ring, exp_add, ← add_one_le_exp ((m - t) / H)]; /-> ⊢ … ≤ rexp ((↑z + ↑t) / ↑H) * ((m - ↑t) / ↑H + 1) -/ exact le_of_eq (by ring)
variable {Z : ℕ → Draw → ℕ} {M : ℕ → ℝ}
theorem sum (h : ∀ c < n, Good 0 (M c) (Z c)) : Good 0 (∑ c ∈ range n, M c) fun d => ∑ c ∈ range n, Z c d := by
  simp only [← mem_range] at h
  --> h : ∀ c ∈ range n, Good 0 (M c) (Z c)
  refine ⟨measurable_sum _ fun c g => (h c g).1, ?_, ?_⟩ <;> simp only [phi_z, Nat.cast_sum]
  --> ⊢ Integrable (fun d => ∑ x ∈ range n, ↑(Z x d)) law
  exacts [integrable_finset_sum _ fun c g => (h c g).2, (integral_finset_sum _ fun c g => (h c g).2).trans_le (sum_le_sum fun c g => (h c g).3)]
theorem add (h : Good 0 m X) (g : Good 0 k Y) : Good 0 (m + k) fun d => X d + Y d := by
  simpa [sum_range_succ] using sum (n := 2) (M := (if · = 0 then m else k)) (Z := (if · = 0 then X else Y)) fun c _ => by split <;> assumption
theorem ev (h : Good 0 m Y) (p : ℕ → Prop) [DecidablePred p] (a q c) (hn : 0 < n) (g : ∀ u < n, p u → a ≤ u ∧ u < a + q) :
    Good 0 (q / n * m) fun d => if p (randint d 0 n) then Y (part d c) else 0 := by
  have s u : MeasurableSet {d | randint d 0 n = u} := measurable_randint 0 n (measurableSet_singleton u)
  have i : Good 0 (q / n) fun d => if p (randint d 0 n) then 1 else 0 := by
    have := sum (n := n) (M := fun u => if p u then 1 / n else 0) (Z := fun u d => if randint d 0 n = u then if p u then 1 else 0 else 0) fun u b => by
      --> u : ℕ;  b : u < n
      --> ⊢ Good 0 (if p u then 1 / ↑n else 0) fun d => if randint d 0 n = u then if p u then 1 else 0 else 0
      split; swap; /-> h✝ : ¬p u  ⊢ Good 0 0 fun d => if randint d 0 n = u then 0 else 0 -/ simpa using const (by simp)
      --> h✝ : p u  ⊢ Good 0 (1 / ↑n) fun d => if randint d 0 n = u then 1 else 0
      have e : (fun d => phi 0 (if randint d 0 n = u then 1 else 0 : ℕ)) = {d | randint d 0 n = u}.indicator 1 := by ext; /-> x✝ : Draw  ⊢ phi 0 ↑(if randint x✝ 0 n = u then 1 else 0) = {d | randint d 0 n = u}.indicator 1 x✝ -/ simp [Set.indicator]
      exact ⟨.ite (s u) (by simp) (by simp), e ▸ (integrable_const _).indicator (s u), by rw [e, integral_indicator_one (s u), law_randint 0 b]; /-> ⊢ 1 / ↑n ≤ phi 0 (1 / ↑n) -/ rfl⟩
    --> this : Good 0 (∑ c ∈ range n, if p c then 1 / ↑n else 0) fun d => ∑ c ∈ range n, if randint d 0 n = c then if p c then 1 else 0 else 0
    simp only [sum_ite_eq, mem_range, randint_lt _ _ hn, if_true] at this
    --> this : Good 0 (∑ c ∈ range n, if p c then 1 / ↑n else 0) fun d => if p (randint d 0 n) then 1 else 0
    refine this.mono ?_
    --> ⊢ (∑ c ∈ range n, if p c then 1 / ↑n else 0) ≤ ↑q / ↑n
    grw [← sum_filter, sum_le_sum_of_subset_of_nonneg (t := Ico a (a + q)) (fun u => by simpa using g u) (by simp)]; /-> ⊢ ∑ i ∈ Ico a (a + q), 1 / ↑n ≤ ↑q / ↑n -/ simp [div_eq_mul_inv]
  have j := (indep_own n c).comp (mreal (fun u => phi 0 (if p u then 1 else 0 : ℕ))) ((mreal (fun u => phi 0 u)).comp h.1)
  --> j : ((fun u => phi 0 ↑(if p u then 1 else 0)) ∘ fun x => randint x 0 n) ⟂ᵢ[law] ((fun u => phi 0 ↑u) ∘ Y) ∘ fun x => part x c
  obtain ⟨k, l⟩ := int_part h.2 c
  --> k : Integrable (fun d => phi 0 ↑(Y (part d c))) law
  --> l : ∫ (d : Draw), phi 0 ↑(Y (part d c)) ∂law = ∫ (d : Draw), phi 0 ↑(Y d) ∂law
  refine ⟨.ite (measurable_randint 0 n .of_discrete : MeasurableSet (_ ⁻¹' {u | p u})) (h.1.comp (measurable_part c)) (by simp), by simpa [Pi.mul_def] using j.integrable_mul i.2 k, ?_⟩
  --> ⊢ ∫ (d : Draw), phi 0 ↑(if p (randint d 0 n) then Y (part d c) else 0) ∂law ≤ phi 0 (↑q / ↑n * m)
  simpa using (j.integral_mul_eq_mul_integral i.2.1 k.1).trans_le (mul_le_mul i.3 (l.trans_le h.3) (integral_nonneg fun _ => c0 _) (by rw [phi_z]; /-> ⊢ 0 ≤ ↑q / ↑n -/ positivity))
theorem mix (hn : 0 < n) (h : ∀ u < n, Good 0 (M u) (Z u)) : Good 0 ((∑ u ∈ range n, M u) / n) fun d => Z (randint d 0 n) (part d 0) := by
  simpa [randint_lt _ _ hn, mul_sum, div_eq_inv_mul] using sum fun u g => (h u g).ev (· = u) u 1 0 hn (by omega)
theorem roul (h : Good 0 m Y) (p : ℕ → Prop) [DecidablePred p] (a q c) (g : ∀ u < 268435456, p u → a ≤ u ∧ u < a + q) :
    Good 0 m fun d => if p (randint d 0 268435456) then Numerics.amp (Y (part d c)) q else 0 :=
  ((h.amp q).ev p a q c (by simp) g).mono (by rcases eq_or_ne q 0 with rfl | _; simp [h.nn]; push_cast; field_simp; /-> h✝ : q ≠ 0  ⊢ m ≤ m -/ rfl)
theorem indep {H : ℕ → ℕ} {l : ℕ → ℝ} (h : ∀ c < n, Good (H c) (M c) (Z c) ∧ H c ≠ 0 ∧ 0 ≤ l c ∧ l c * H c ≤ 1) :
    Integrable (fun d => exp (∑ c ∈ range n, l c * (Z c (part d c) - M c))) law ∧ ∫ d, exp (∑ c ∈ range n, l c * (Z c (part d c) - M c)) ∂law ≤ 1 := by
  have m (c : Fin n) := (h c c.2).1.1
  --> m : ∀ (c : Fin n), Measurable (Z ↑c)
  have i := indep_part.precomp (Fin.val_injective (n := n)) |>.comp (fun c d => l c * (Z c d - M c)) fun c => by have := m c; /-> c : Fin n;  this : Measurable (Z ↑c)  ⊢ Measurable fun d => l ↑c * (↑(Z (↑c) d) - M ↑c) -/ fun_prop
  --> i : iIndepFun (fun i => (fun d => l ↑i * (↑(Z (↑i) d) - M ↑i)) ∘ fun d => part d ↑i) law
  have j (c : Fin n) : Measurable fun d => l c * (Z c (part d c) - M c) := by have := m c; /-> this : Measurable (Z ↑c) -/ fun_prop
  have k (c : Fin n) : Integrable (fun d => exp (1 * (l c * (Z c (part d c) - M c)))) law ∧ ∫ d, exp (1 * (l c * (Z c (part d c) - M c))) ∂law ≤ 1 := by
    obtain ⟨g, a, b, e⟩ := h c c.2
    --> g : Good (H ↑c) (M ↑c) (Z ↑c);  a : H ↑c ≠ 0;  b : 0 ≤ l ↑c;  e : l ↑c * ↑(H ↑c) ≤ 1
    obtain ⟨p, q⟩ := g.aff (f := fun y => exp (1 * (l c * (y - M c)))) (a := l c * H c / exp (M c / H c)) (b := 1 - l c * H c) (by positivity) (fun _ => by positivity) fun y => by
      --> y : ℕ
      --> ⊢ rexp (1 * (l ↑c * (↑y - M ↑c))) ≤ l ↑c * ↑(H ↑c) / rexp (M ↑c / ↑(H ↑c)) * phi (H ↑c) ↑y + (1 - l ↑c * ↑(H ↑c))
      have := convexOn_exp.2 (x := y / H c - M c / H c) (y := 0) trivial trivial (by positivity) (sub_nonneg.2 e) (add_sub_cancel ..)
      --> this : rexp ((l ↑c * ↑(H ↑c)) • (↑y / ↑(H ↑c) - M ↑c / ↑(H ↑c)) + (1 - l ↑c * ↑(H ↑c)) • 0) ≤ (l ↑c * ↑(H ↑c)) • rexp (↑y / ↑(H ↑c) - M ↑c / ↑(H ↑c)) + (1 - l ↑c * ↑(H ↑c)) • rexp 0
      simp [phi, a, exp_sub] at this ⊢; field_simp at this ⊢; /-> this : rexp (l ↑c * (↑y - M ↑c)) * rexp (M ↑c / ↑(H ↑c)) ≤ l ↑c * ↑(H ↑c) * rexp (↑y / ↑(H ↑c)) + rexp (M ↑c / ↑(H ↑c)) * (1 - l ↑c * ↑(H ↑c))  ⊢ rexp (l ↑c * (↑y - M ↑c)) * rexp (M ↑c / ↑(H ↑c)) ≤ l ↑c * ↑(H ↑c) * rexp (↑y / ↑(H ↑c)) + rexp (M ↑c / ↑(H ↑c)) * (1 - l ↑c * ↑(H ↑c)) -/ exact this
    --> p : Integrable (fun d => rexp (1 * (l ↑c * (↑(Z (↑c) d) - M ↑c)))) law
    --> q : ∫ (d : Draw), rexp (1 * (l ↑c * (↑(Z (↑c) d) - M ↑c))) ∂law ≤ l ↑c * ↑(H ↑c) / rexp (M ↑c / ↑(H ↑c)) * phi (H ↑c) (M ↑c) + (1 - l ↑c * ↑(H ↑c))
    exact ⟨(int_part p c).1, (int_part p c).2.trans_le (by simpa [phi, a] using q)⟩
  simp only [sum_range]; constructor
  --> ⊢ Integrable (fun d => rexp (∑ i, l ↑i * (↑(Z (↑i) (part d ↑i)) - M ↑i))) law
  · simpa using i.integrable_exp_mul_sum j (s := univ) fun c _ => (k c).1
  --> ⊢ ∫ (d : Draw), rexp (∑ i, l ↑i * (↑(Z (↑i) (part d ↑i)) - M ↑i)) ∂law ≤ 1
  · simpa [mgf] using (i.mgf_sum j univ).trans_le (prod_le_one (fun _ _ => mgf_nonneg) fun c _ => (k c).2)
theorem stop {C V : ℕ} (h : x ≤ V) (g : V ≤ C) : Good H (C - x) fun _ => C - V := const (by push_cast [g]; /-> ⊢ ↑C - ↑V ≤ ↑C - x -/ lin [h])
theorem ite {p : Prop} [Decidable p] (h : p → Good H m X) (g : ¬p → Good H m Y) : Good H m fun d => if p then X d else Y d := by
  split; /-> h✝ : p  ⊢ Good H m fun d => X d -/ exacts [h ‹_›, g ‹_›]
theorem branch {g P : ℕ → ℕ} (hn : 0 < n) (h : ∀ c < n, Good (subh n H) (M c) (Z c)) : Good H ((∑ c ∈ range n, M c + g n) / n) fun d =>
    (∑ c ∈ range (n + 1), if hit (randint d 0 268435456) (evw H (P c)) = 0 then 0 else Numerics.amp (if c < n then Z c (part d c) else g c) (evw H (P c) % 4294967296)) / n := by
  replace h c : Good (subh n H) (if c < n then M c else g c) fun d => if c < n then Z c d else g c := by split; /-> h✝ : c < n  ⊢ Good (subh n H) (M c) fun d => Z c d -/ exacts [h c ‹_›, const le_rfl]
  rw [show ∑ c ∈ range n, M c + g n = ∑ c ∈ range (n + 1), if c < n then M c else g c by simpa [sum_range_succ] using (sum_ite_of_true (by simp) ..).symm]
  --> ⊢ Good H ((∑ c ∈ range (n + 1), if c < n then M c else ↑(g c)) / ↑n) …
  suffices ∀ (M : ℕ → ℝ) (Z : ℕ → Draw → ℕ), (∀ c, Good (subh n H) (M c) (Z c)) → Good H ((∑ c ∈ range (n + 1), M c) / n) fun d =>
    (∑ c ∈ range (n + 1), if hit (randint d 0 268435456) (evw H (P c)) = 0 then 0 else Numerics.amp (Z c (part d c)) (evw H (P c) % 4294967296)) / n from this _ _ h
  --> ⊢ ∀ (M : ℕ → ℝ) (Z : ℕ → Draw → ℕ), (∀ (c : ℕ), Good (subh n H) (M c) (Z c)) → Good H ((∑ c ∈ range (n + 1), M c) / ↑n) fun d => (∑ c ∈ range (n + 1), if … then 0 else Numerics.amp (Z c (part d c)) (evw H (P c) % 4294967296)) / n
  clear h; intro M Z h
  --> h : ∀ (c : ℕ), Good (subh n H) (M c) (Z c)
  rcases eq_or_ne H 0 with rfl | a
  --> h : ∀ (c : ℕ), Good (subh n 0) (M c) (Z c)
  --> ⊢ Good 0 ((∑ c ∈ range (n + 1), M c) / ↑n) fun d => (∑ c ∈ range (n + 1), if hit (randint d 0 268435456) (evw 0 (P c)) = 0 then 0 else Numerics.amp (Z c (part d c)) (evw 0 (P c) % 4294967296)) / n
  · refine (sum (M := M) fun c _ => ?_).map (f := (· / n)) (b := 0) (inv_nonneg.2 (c0 n)) (by simp [inv_mul_eq_div, Nat.cast_div_le]) (by simp [inv_mul_eq_div])
    --> c : ℕ;  x✝ : c < n + 1  ⊢ Good 0 (M c) fun d => …
    simpa [evw] using (by simpa [subh] using h c : Good 0 _ _).roul (hit · (P c) ≠ 0) (P c / 4294967296) (P c % 4294967296) c (by simp [hit])
  --> a : H ≠ 0
  simp only [evw, a, hit, reduceIte, Nat.reduceDiv, Nat.reduceMod, zero_le, zero_add, randint_lt, Nat.ofNat_pos, and_self, one_ne_zero]
  --> ⊢ Good H ((∑ c ∈ range (n + 1), M c) / ↑n) fun d => (∑ x ∈ range (n + 1), Numerics.amp (Z x (part d x)) 268435456) / n
  obtain ⟨i, j⟩ := indep (n := n + 1) (l := fun _ => 1 / (n * H)) fun c _ => ⟨h c, by simp [subh, a, hn.ne'], by positivity, by grw [subh, min_le_left]; push_cast; field_simp; /-> c : ℕ;  x✝ : c < n + 1  ⊢ 1 ≤ 1 -/ rfl⟩
  --> i : Integrable (fun d => rexp (∑ c ∈ range (n + 1), 1 / (↑n * ↑H) * (↑(Z c (part d c)) - M c))) law
  --> j : ∫ (d : Draw), rexp (∑ c ∈ range (n + 1), 1 / (↑n * ↑H) * (↑(Z c (part d c)) - M c)) ∂law ≤ 1
  generalize e : (fun d : Draw => _ / n) = Y
  --> Y : Draw → ℕ;  e : (fun d => (∑ x ∈ range (n + 1), Numerics.amp (Z x (part d x)) 268435456) / n) = Y
  --> ⊢ Good H ((∑ c ∈ range (n + 1), M c) / ↑n) Y
  have m : Measurable Y := e ▸ (measurable_from_nat (f := (· / n))).comp (measurable_sum _ fun c _ => (measurable_from_nat (f := (Numerics.amp · _))).comp ((h c).1.comp (measurable_part c)))
  have b d : phi H (Y d) ≤ exp ((∑ c ∈ range (n + 1), M c) / n / H) * exp (∑ c ∈ range (n + 1), 1 / (n * H) * (Z c (part d c) - M c)) := by
    rw [← e, phi, if_neg a, ← exp_add, ← mul_sum, sum_sub_distrib]; dsimp only
    --> ⊢ rexp (↑((∑ x ∈ range (n + 1), Numerics.amp (Z x (part d x)) 268435456) / n) / ↑H) ≤ rexp ((∑ c ∈ range (n + 1), M c) / ↑n / ↑H + 1 / (↑n * ↑H) * (∑ x ∈ range (n + 1), ↑(Z x (part d x)) - ∑ x ∈ range (n + 1), M x))
    grw [Nat.cast_div_le, Nat.cast_sum, sum_le_sum fun _ _ => amp_le ..]; simp; /-> ⊢ (∑ x ∈ range (n + 1), ↑(Z x (part d x))) / ↑n / ↑H ≤ … + (↑H)⁻¹ * (↑n)⁻¹ * (… - ∑ c ∈ range (n + 1), M c) -/ exact le_of_eq (by ring)
  have k : Integrable (fun d => phi H (Y d)) law := (i.const_mul _).mono' ((mreal (fun y => phi H y)).comp m).aestronglyMeasurable (ae_of_all _ fun d => (abs_of_nonneg (phi0 ..)).trans_le (b d))
  exact ⟨m, k, (integral_mono k (i.const_mul _) b).trans (by grw [integral_const_mul, j]; /-> ⊢ rexp ((∑ c ∈ range (n + 1), M c) / ↑n / ↑H) * 1 ≤ phi H ((∑ c ∈ range (n + 1), M c) / ↑n) -/ simp [phi, a])⟩
theorem gate {U C : ℕ} {ex : Draw → ℕ → ℕ → ℕ → ℕ} {q c e a b O F} (h : ∀ H C E, U ≤ C → Good H (C - x) (ex · H C E)) (g : U ≤ C) (hc : c = clip U C a) (he : e = clip U c b) :
    Good H (C - x) fun d => Numerics.gout H C c e O q (if randint d 0 268435456 < q then 1 + ex (part d 0) (if 268435456 < q then H else 0) (if 268435456 < q then C else e) F else 0) := by
  have i : U ≤ e ∧ e ≤ c ∧ c ≤ C := by unfold clip at *; /-> hc : c = min C (max U a);  he : e = min c (max U b) -/ omega
  by_cases p : 268435456 < q <;> simp only [Numerics.gout, p, reduceIte]
  --> p : 268435456 < q
  --> ⊢ Good H (↑C - x) fun d => (if randint d 0 268435456 < q then 1 + ex (part d 0) H C F else 0) - 1
  · obtain ⟨a, b, c⟩ := h H C F g
    --> hc : c✝ = clip U C a✝;  he : e = clip U c✝ b✝;  i : U ≤ e ∧ e ≤ c✝ ∧ c✝ ≤ C
    --> a : Measurable fun x => ex x H C F;  b : Integrable (fun d => phi H ↑(ex d H C F)) law
    --> c : ∫ (d : Draw), phi H ↑(ex d H C F) ∂law ≤ phi H (↑C - x)
    simp only [fun d => (randint_lt d 0 (by simp)).trans p, if_true, Nat.add_sub_cancel_left]
    --> ⊢ Good H (↑C - x) fun d => ex (part d 0) H C F
    exact ⟨a.comp (measurable_part 0), (int_part b 0).1, (int_part b 0).2.trans_le c⟩
  --> p : ¬268435456 < q
  --> ⊢ Good H (↑C - x) fun d => Numerics.conv H (C - c) (c - O) (if (if randint d 0 268435456 < q then 1 + ex (part d 0) 0 e F else 0) = 0 then Numerics.amp (c - e) (268435456 - q) else Numerics.amp ((if randint d 0 268435456 < q then 1 + ex (part d 0) 0 e F else 0) - 1) q)
  refine (conv (m := c - x) ?_ _ _).mono (by simp [i])
  --> ⊢ Good 0 (↑c - x) fun d => if … then … else …
  convert ((h 0 e F i.1).roul (· < q) 0 q 0 (by omega)).add ((const (y := c - e) le_rfl).roul (¬· < q) q (268435456 - q) 0 (by omega)) using 2
  --> ⊢ ↑c - x = ↑e - x + ↑(c - e)
  · simp [i]
  --> x✝ : Draw
  --> ⊢ (if (if randint x✝ 0 268435456 < q then 1 + ex (part x✝ 0) 0 e F else 0) = 0 then … else Numerics.amp ((if randint x✝ 0 268435456 < q then 1 + ex (part x✝ 0) 0 e F else 0) - 1) q) = (if randint x✝ 0 268435456 < q then Numerics.amp (ex (part x✝ 0) 0 e F) q else 0) + if ¬randint x✝ 0 268435456 < q then Numerics.amp (c - e) (268435456 - q) else 0
  · rename Draw => d; /-> d : Draw  ⊢ (if (if randint d 0 268435456 < q then 1 + ex (part d 0) 0 e F else 0) = 0 then … else Numerics.amp ((if randint d 0 268435456 < q then 1 + ex (part d 0) 0 e F else 0) - 1) q) = (if randint d 0 268435456 < q then Numerics.amp (ex (part d 0) 0 e F) q else 0) + if ¬randint d 0 268435456 < q then … else 0 -/ by_cases p : randint d 0 268435456 < q <;> simp only [p, reduceIte] <;> simp
end Good

end
end R
end

section -- G.Stages

namespace R
open Numerics
variable [H : HT]
omit H in theorem store_0 : Store 27 (both 27 one_0) cu_0 := cu_0.eq_def
noncomputable def stage_1 : Stage 5 81 27 cu_0 cu_1 sel_1 := ⟨scs_1, sl_1, sce_1, ref_1, cp_1, top_1, rc_1, raw_1, scs_1.eq_def, sl_1.eq_1, sce_1.eq_def, fun _ _ _ _ _ _ => ⟨_, _, ref_1.eq_1 ..⟩, fun _ => ⟨_, cp_1.eq_1 _⟩, fun _ => ⟨_, top_1.eq_1 _⟩, rc_1.eq_1, raw_1.eq_1, cu_1.eq_def, by unfold sel_1; /-> ⊢ ∀ w < 81, w + (81 - 1 - w) + 1 = 3 * 27 -/ omega⟩

-- Left out here: 10 repetitive declarations (stage_2, stage_3, stage_4, …, store_11).
theorem trie_11 : Trie 81 cu_11 4 rev ∧ True := ⟨.base (fun W r _ a _ b _ c _ d _ e _ f => ((((((Env.base (gens store_0) r).grow stage_1 f).grow stage_2 e).grow stage_3 d).grow stage_4 c).grow stage_5 b).grow stage_6 a) fun _ _ h => hull store_11 (hull store_10 (hull store_9 (hull store_8 (hull store_7 h)))), trivial⟩
noncomputable def stage_12 : Stage 3 243 81 cu_11 cu_12 sel_12 := ⟨scs_12, sl_12, sce_12, ref_12, cp_12, top_12, rc_12, raw_12, scs_12.eq_def, sl_12.eq_1, sce_12.eq_def, fun _ _ _ _ _ _ => ⟨_, _, ref_12.eq_1 ..⟩, fun _ => ⟨_, cp_12.eq_1 _⟩, fun _ => ⟨_, top_12.eq_1 _⟩, rc_12.eq_1, raw_12.eq_1, cu_12.eq_def, H.h2.1⟩
theorem trie_12 : Trie 243 cu_12 5 wd_12 ∧ ∀ w < 243, Node (row cu_12 w) (row cu_12 (243 - 1 - w)) (5 + 32 * wd_12 w) := trie_11.1.grow stage_12 wd_12.eq_1
theorem node_12 (n) (h : 0 ≤ n) (g : n < 121 + 243) : Node (tub n) (tub (tmi n)) (twd n) := by
  have e : tmi n = 121 + (243 - 1 - (n - 121)) := by simp (disch := omega) only [tmi, if_pos, if_neg]
  have f : twd n = 5 + 32 * wd_12 (n - 121) := by simp (disch := omega) only [twd, if_pos, if_neg]
  have a n (h : 0 ≤ n) (g : n < 121 + 243) : tub n = row cu_12 (n - 121) := by ext; /-> ⊢ tub n x✝ = row cu_12 (n - 121) x✝ -/ simp (disch := omega) only [tub, row, if_pos, if_neg]
  rw [e, f, a n h g, a _ (by omega) (by omega), Nat.add_sub_cancel_left]; /-> ⊢ Node (row cu_12 (n - 121)) (row cu_12 (243 - 1 - (n - 121))) (5 + 32 * wd_12 (n - 121)) -/ exact trie_12.2 _ (by omega)

-- Left out here: 39 repetitive declarations (stage_13, trie_13, node_13, …, node_25).
theorem node (n) (h : n < 80002) : Node (tub n) (tub (tmi n)) (twd n) :=
  if g : 79984 ≤ n then node_25 n g (by omega) else
  if g : 79918 ≤ n then node_24 n g (by omega) else
  if g : 79168 ≤ n then node_23 n g (by omega) else
  if g : 76480 ≤ n then node_22 n g (by omega) else
  if g : 70588 ≤ n then node_21 n g (by omega) else
  if g : 60904 ≤ n then node_20 n g (by omega) else
  if g : 47794 ≤ n then node_19 n g (by omega) else
  if g : 33802 ≤ n then node_18 n g (by omega) else
  if g : 20518 ≤ n then node_17 n g (by omega) else
  if g : 9826 ≤ n then node_16 n g (by omega) else
  if g : 3280 ≤ n then node_15 n g (by omega) else
  if g : 1093 ≤ n then node_14 n g (by omega) else
  if g : 364 ≤ n then node_13 n g (by omega) else
  node_12 n n.zero_le (by omega)


end R
end

section -- R.Level





namespace R
open Numerics (UP tub tmi twd tt pw restr key kill same pair mulw join isfar rgs link count new new5 new6 geo bad okw okb letter rest ini exl fan subh hit evw amp)
open Finset Chance
noncomputable section
abbrev N1 := ℕ → ℕ
abbrev N2 := ℕ → N1
abbrev N3 := ℕ → N2
variable {W : ℝ → ℝ} {x y : ℝ} {Z : ℕ → ℝ} {V : ℕ → ℝ → ℝ} {S S' : N2} {n b B K th o o' A : N1} {N N' J i w l : ℕ}
def tg (S : N2) (t) := S t 3 / 281474976710656
def HitAt (Z : ℕ → ℝ) (V : ℕ → ℝ → ℝ) (S t x) := Hit (Z (tg S t)) (V (tg S t)) (S t 0) (S t 1) (S t 2) (S t 3) (S t 4) x
structure Inv (Z : ℕ → ℝ) (V : ℕ → ℝ → ℝ) (S N) (o : N1) (J) : Prop where
  low : ∀ t < N, Low (Z (tg S t)) (V (tg S t)) (S t 0) (S t 1) (S t 2) (S t 3)
  hit : ∀ j ≤ J, ∃ t < N, tg S t = j ∧ t < o (j + 1) ∧ ∃ x, HitAt Z V S t x
def gky (S : N2) (n k i B) := if B = 0 then 0 else key k n (tmi n) (S i 0) (S i 1) (S i 2) (S i 3) (S i 4) B
def Look (S : N2) (N) (n B : N1) := ∀ ⦃Z V o J i x⦄, Inv Z V S N o J → HitAt Z V S i x → Win (n i) (V (tg S i)) → Rs (sw (S i 1) (S i 2) (S i 3) (S i 4)) (B i) x
theorem Inv.kl {B n} (I : Inv Z V S N o J) (h : i < N) (T : Win n (V (tg S i))) (g : gky S n 0 i B ≠ 0) : Key (· ≤ ·) n (V (tg S i)) (Z (tg S i)) (gky S n 0 i B) := by
  rw [gky, if_neg fun e => g (if_pos e)]; /-> ⊢ Key (fun x1 x2 => x1 ≤ x2) n (V (tg S i)) (Z (tg S i)) (key 0 n (tmi n) (S i 0) (S i 1) (S i 2) (S i 3) (S i 4) B) -/ exact (I.low i h).key T
theorem look0 (eB : B = fun i => restr (n i) (tmi (n i)) (S i 1) (S i 2) (S i 3) (S i 4)) : Look S N n B := fun _ _ _ _ _ _ _ h T => eB ▸ h.rs T
theorem look {ky kt : N3} {n} (e0 : A = fun i => restr n (tmi n) (S i 1) (S i 2) (S i 3) (S i 4)) (e1 : ky = gky S n) (eK : K = fun i => ky 0 i (A i))
    (e2 : kt = fun i B z => if 4398046511104 ≤ z ∨ kill (ky 1 i B) (K (z % 65536)) (tt n) = 0 ∨ same (z % 65536) N (S (z % 65536) 3) (S i 3) = 0 then B else 0)
    (eB : B = fun i => if A i = 0 then 0 else kt i (A i) (o i)) : Look S N (fun _ => n) B := fun Z V _ J i x I h T => by
  --> ⊢ Rs (sw (S i 1) (S i 2) (S i 3) (S i 4)) (B i) x
  have r := look0 (n := fun _ => n) e0 I h T; have k := h.key T r
  --> r : Rs (sw (S i 1) (S i 2) (S i 3) (S i 4)) (A i) x
  --> k : Key (fun x1 x2 => x1 ≥ x2) ((fun x => n) i) (V (tg S i)) (Z (tg S i)) (key 1 ((fun x => n) i) (tmi ((fun x => n) i)) (S i 0) (S i 1) (S i 2) (S i 3) (S i 4) (A i))
  subst e1 e2 eB eK; clear e0
  --> ⊢ Rs … ((fun i => if A i = 0 then 0 else (fun i B z => if 4398046511104 ≤ z ∨ kill (gky S n 1 i B) ((fun i => gky S n 0 i (A i)) (z % 65536)) (tt n) = 0 ∨ same (z % 65536) N (S (z % 65536) 3) (S i 3) = 0 then B else 0) i (A i) (o i)) i) x
  dsimp only; rwa [if_neg r.1, gky, if_neg r.1, if_pos]; right
  --> ⊢ kill (key 1 n (tmi n) (S i 0) (S i 1) (S i 2) (S i 3) (S i 4) (A i)) (gky S n 0 (o i % 65536) (A (o i % 65536))) (tt n) = 0 ∨ same (o i % 65536) N (S (o i % 65536) 3) (S i 3) = 0
  generalize o i % _ = t; rw [same, kill]; split_ifs with a b c <;> try simp
  --> t : ℕ;  a : ¬gky S n 0 t (A t) = 0;  c : t < N ∧ S t 3 / 281474976710656 = S i 3 / 281474976710656
  --> ⊢ 67108864 - Numerics.cmp … (gky S n 0 t (A t)) (tt n) = 0
  have l := I.kl (n := n) (B := A t) c.1
  --> l : Win n (V (tg S t)) → gky S n 0 t (A t) ≠ 0 → Key (fun x1 x2 => x1 ≤ x2) n (V (tg S t)) (Z (tg S t)) (gky S n 0 t (A t))
  rw [show tg S t = tg S i from c.2] at l
  --> l : Win n (V (tg S i)) → gky S n 0 t (A t) ≠ 0 → Key (fun x1 x2 => x1 ≤ x2) n (V (tg S i)) (Z (tg S i)) (gky S n 0 t (A t))
  have := T.cmp k (l T a); norm_num at this; /-> this : 67108864 ≤ Numerics.cmp (key 1 n (tmi n) (S i 0) (S i 1) (S i 2) (S i 3) (S i 4) (A i)) (gky S n 0 t (A t)) (tt n) -/ omega
theorem geo_ok (t p R) : RR (geo t p R) = RR R ∧ YY (geo t p R) = YY (R % 134217728 + (1 + 2 * (t - p / 281474976710656)) * (R / 134217728 % 2097152)) := by
  unfold geo RR YY; generalize R % _ + _ = k; /-> k : ℕ  ⊢ val 16777216 0 ((k % 134217728 + 134217728 * (R / 134217728 % 2097152)) / 134217728 % 2097152) = val 16777216 0 (R / 134217728 % 2097152) ∧ val 16777216 41943040 ((k % 134217728 + 134217728 * (R / 134217728 % 2097152)) % 134217728) = val 16777216 41943040 (k % 134217728) -/ constructor <;> congr 1 <;> omega
def Tb (b W) := if b = 3 then W else TT b W
def Steps (S N) (o n b : N1) (S' N' o' z) := ∀ ⦃Z V V' J⦄, z = 0 → Inv Z V S N o J → (∀ i, Reg (V' (tg S i)) ∧ b i ≤ 3 ∧ V (tg S i) = Tb (b i) (V' (tg S i))) →
  (∀ i, tg S i ≤ J → Win (n i) (V (tg S i)) ∧ (b i ≠ 3 → Far (tub (n i)) (b i) (V' (tg S i)))) → Inv Z V' S' N' o' J
theorem Look.steps [HE] {rg : N3} {R I τ : N1} {nw : ℕ → N3} {nx : N3} {bd : N2} {M z} (L : Look S N n B)
    (e1 : rg = fun k i B => if B = 0 ∨ (k % 2 = 1 ∧ (b i = 3 ∨ isfar (n i) (S i 3) B = 0)) then 0 else rgs (b i) k (τ i) (S i 1) (S i 2) (S i 4) B)
    (eR : ∀ k, R k = if k = 0 then 0 else link (k - 1) (R (k - 1)) (rg (k - 1) ((k - 1) / 2) (B ((k - 1) / 2)))) (eN : N' = count (R (2 * N)) M)
    (e2 : nw = fun t k h i => new t k (b i) (S i k) (S i 1) (S i 2) (if k = 4 then B i else S i 3) (R (h / 281474976710656)) (R (h / 281474976710656 + 1)) h)
    (e3 : nx = fun t k h => nw t k h (h / 281474976710656 / 2)) (eS : S' = fun t k => nx t k (I (N' - t)))
    (e4 : bd = fun t k => bad k N t (R k) (R (k + 1)) (S' t 0) (S' t 1) (S' t 2) (S' t 3) (S' t 4))
    (ez : z = if 0 < N' then ∑ t ∈ range N', bd t (I (N' - t) / 281474976710656) else 1) (eo : o' = fun j => R (2 * o j) / 281474976710656) : Steps S N o n b S' N' o' z := by
  rintro Z V V' J rfl H E T
  --> Z : ℕ → ℝ;  V V' : ℕ → ℝ → ℝ;  J : ℕ
  --> ez : 0 = if 0 < N' then ∑ t ∈ range N', bd t (I (N' - t) / 281474976710656) else 1
  --> H : Inv Z V S N o J;  E : ∀ (i : ℕ), Reg (V' (tg S i)) ∧ b i ≤ 3 ∧ V (tg S i) = Tb (b i) (V' (tg S i))
  --> T : ∀ (i : ℕ), tg S i ≤ J → Win (n i) (V (tg S i)) ∧ (b i ≠ 3 → Far (tub (n i)) (b i) (V' (tg S i)))
  --> ⊢ Inv Z V' S' N' o' J
  split_ifs at ez with p
  --> p : 0 < N';  ez : 0 = ∑ t ∈ range N', bd t (I (N' - t) / 281474976710656)
  simp only [e4, bad, @eq_comm _ 0, sum_eq_zero_iff, mem_range, one_ne_zero.symm.ite_eq_left_iff, eq_comm (a := 0)] at ez
  have c k : R (k + 1) / 281474976710656 = min (R k / 281474976710656 + rg k (k / 2) (B (k / 2)) / 281474976710656) 65535 := by
    rw [eR, if_neg (by omega), link, Nat.add_sub_cancel]; /-> ⊢ ((if rg k (k / 2) (B (k / 2)) = 0 then Numerics.last k (R k) else rg k (k / 2) (B (k / 2))) % 281474976710656 + 281474976710656 * …) / 281474976710656 = min (R k / 281474976710656 + rg k (k / 2) (B (k / 2)) / 281474976710656) 65535 -/ omega
  have m : Monotone fun k => R k / 281474976710656 := monotone_nat_of_le_succ fun | 0 => by simp [eR 0] | k + 1 => by rw [c (k + 1), c]; /-> k : ℕ  ⊢ min (R k / 281474976710656 + rg k (k / 2) (B (k / 2)) / 281474976710656) 65535 ≤ min (min (R k / 281474976710656 + rg k (k / 2) (B (k / 2)) / 281474976710656) 65535 + rg (k + 1) ((k + 1) / 2) (B ((k + 1) / 2)) / 281474976710656) 65535 -/ omega
  replace eN : N' = R (2 * N) / 281474976710656 ∧ N' < 65535 := by rw [count] at eN; /-> eN : N' = if R (2 * N) / 281474976710656 < min M 65535 then R (2 * N) / 281474976710656 else 0 -/ split_ifs at eN <;> omega
  subst e2 e3; replace eS := congrFun₂ eS; simp only [new] at eS
  have t3 t : tg S' t = tg S (I (N' - t) / 281474976710656 / 2) := by
    rw [tg, eS]; split; rfl; rw [new6, if_pos rfl]; /-> h✝ : ¬b (I (N' - t) / 281474976710656 / 2) = 3  ⊢ Numerics.new3 (b (I (N' - t) / 281474976710656 / 2)) (geo t (R (I (N' - t) / 281474976710656)) (R (I (N' - t) / 281474976710656 + 1))) (if 3 = 4 then B (I (N' - t) / 281474976710656 / 2) else S (I (N' - t) / 281474976710656 / 2) 3) / 281474976710656 = … -/ exact (new3_ok ((E _).2.1.lt_of_ne ‹_›) ..).2.1
  constructor
  --> ⊢ ∀ t < N', Low (Z (tg S' t)) (V' (tg S' t)) (S' t 0) (S' t 1) (S' t 2) (S' t 3)
  · intro t a
    --> t : ℕ;  a : t < N'
    obtain ⟨d, -, -, s, -⟩ := ez t a; replace eS := eS t
    --> d : I (N' - t) / 281474976710656 / 2 < N;  s : Numerics.sat (S' t 0) (S' t 1) (S' t 2) = 0
    rw [t3]; generalize _ / 2 = i at eS d; obtain ⟨r, f, g⟩ := E i; have l := H.low i d
    --> i : ℕ
    --> eS : ∀ (b_1 : ℕ), S' t b_1 = if b i = 3 then S i b_1 else new6 b_1 (b i) (S i b_1) (S i 1) (S i 2) (if b_1 = 4 then B i else S i 3) (geo t (R (I (N' - t) / 281474976710656)) (R (I (N' - t) / 281474976710656 + 1))) (I (N' - t))
    --> d : i < N;  r : Reg (V' (tg S i));  f : b i ≤ 3;  g : V (tg S i) = Tb (b i) (V' (tg S i))
    --> l : Low (Z (tg S i)) (V (tg S i)) (S i 0) (S i 1) (S i 2) (S i 3)
    --> ⊢ Low (Z (tg S i)) (V' (tg S i)) (S' t 0) (S' t 1) (S' t 2) (S' t 3)
    rw [g, Tb] at l; split_ifs at l eS with q
    --> q : b i = 3;  l : Low (Z (tg S i)) (V' (tg S i)) (S i 0) (S i 1) (S i 2) (S i 3)
    --> eS : ∀ (b : ℕ), S' t b = S i b
    · simpa only [eS]
    --> q : ¬b i = 3;  l : Low (Z (tg S i)) (TT (b i) (V' (tg S i))) (S i 0) (S i 1) (S i 2) (S i 3)
    --> eS : ∀ (b_1 : ℕ), S' t b_1 = …
    · rw [eS 3, new6, if_pos rfl]; /-> ⊢ Low (Z (tg S i)) (V' (tg S i)) (S' t 0) (S' t 1) (S' t 2) (Numerics.new3 (b i) (geo t (R (I (N' - t) / 281474976710656)) (R (I (N' - t) / 281474976710656 + 1))) (if 3 = 4 then B i else S i 3)) -/ refine l.step (h := I (N' - t)) r (by omega) ?_ ?_ ?_ s <;> simp only [eS, new6, Nat.reduceEqDiff, reduceIte]
  --> ⊢ ∀ j ≤ J, ∃ t < N', tg S' t = j ∧ t < o' (j + 1) ∧ ∃ x, HitAt Z V' S' t x
  intro j a
  --> j : ℕ;  a : j ≤ J
  obtain ⟨i, d, rfl, O, x, h⟩ := H.hit j a
  --> i : ℕ;  d : i < N;  a : tg S i ≤ J;  O : i < o (tg S i + 1);  x : ℝ;  h : HitAt Z V S i x
  --> ⊢ ∃ t < N', tg S' t = tg S i ∧ t < o' (tg S i + 1) ∧ ∃ x, HitAt Z V' S' t x
  obtain ⟨r, f, g⟩ := E i; obtain ⟨T, F⟩ := T i a; have s := L H h T
  --> r : Reg (V' (tg S i));  f : b i ≤ 3;  g : V (tg S i) = Tb (b i) (V' (tg S i))
  --> T : Win (n i) (V (tg S i));  F : b i ≠ 3 → Far (tub (n i)) (b i) (V' (tg S i))
  --> s : Rs (sw (S i 1) (S i 2) (S i 3) (S i 4)) (B i) x
  have this k (e : k / 2 = i) {y} (C : Cov (rg k i (B i)) y) : ∃ t < N', t < o' (tg S i + 1) ∧ I (N' - t) / 281474976710656 = k ∧ |y - YY (geo t (R k) (R (k + 1)))| ≤ RR (geo t (R k) (R (k + 1))) := by
    have u := @m (k + 1) (2 * N) (by omega); replace O := @m (k + 1) (2 * o (tg S i + 1)) (by omega); have v := c k; have w := eR (k + 1)
    --> u : (fun k => R k / 281474976710656) (k + 1) ≤ (fun k => R k / 281474976710656) (2 * N)
    --> O : (fun k => R k / 281474976710656) (k + 1) ≤ (fun k => R k / 281474976710656) (2 * o (tg S i + 1))
    --> v : R (k + 1) / 281474976710656 = min (R k / 281474976710656 + rg k (k / 2) (B (k / 2)) / 281474976710656) 65535
    --> w : R (k + 1) = if k + 1 = 0 then 0 else link (k + 1 - 1) (R (k + 1 - 1)) (rg (k + 1 - 1) ((k + 1 - 1) / 2) (B ((k + 1 - 1) / 2)))
    rw [if_neg (by omega), link, Nat.add_sub_cancel] at w; rw [e] at v w; generalize rg k i _ = X at *
    --> X : ℕ;  C : Cov X y
    --> v : R (k + 1) / 281474976710656 = min (R k / 281474976710656 + X / 281474976710656) 65535
    --> w : R (k + 1) = (if X = 0 then Numerics.last k (R k) else X) % 281474976710656 + 281474976710656 * min (R k / 281474976710656 + X / 281474976710656) 65535
    dsimp only at u O; obtain _ | ⟨j, o, C⟩ := C; /-> u : R (k + 1) / 281474976710656 ≤ R (2 * N) / 281474976710656;  O : R (k + 1) / 281474976710656 ≤ R (2 * o (tg S i + 1)) / 281474976710656;  h✝ : 65535 ≤ X / 281474976710656 -/ omega
    --> eo : o' = fun j => R (2 * o✝ j) / 281474976710656;  H : Inv Z V S N o✝ J
    --> u : R (k + 1) / 281474976710656 ≤ R (2 * N) / 281474976710656
    --> O : R (k + 1) / 281474976710656 ≤ R (2 * o✝ (tg S i + 1)) / 281474976710656
    --> o : j < X / 281474976710656
    --> C : |y - YY (X % 134217728 + (1 + 2 * j) * (X / 134217728 % 2097152))| ≤ RR X
    rw [if_neg (by omega)] at w
    --> w : R (k + 1) = X % 281474976710656 + 281474976710656 * min (R k / 281474976710656 + X / 281474976710656) 65535
    have l : R k / 281474976710656 + j < N' := by omega
    refine ⟨_, l, by simp only [eo]; omega, ?_, ?_⟩
    --> ⊢ I (N' - (R k / 281474976710656 + j)) / 281474976710656 = k
    · obtain ⟨-, p, q, -⟩ := ez _ l; generalize I _ / _ = k' at *
      --> k' : ℕ;  p : R k' / 281474976710656 ≤ R k / 281474976710656 + j
      --> q : R k / 281474976710656 + j < R (k' + 1) / 281474976710656  ⊢ k' = k
      have := @m (k + 1) k'; have := @m (k' + 1) k; dsimp only at *; /-> this✝ : k + 1 ≤ k' → R (k + 1) / 281474976710656 ≤ R k' / 281474976710656;  this : k' + 1 ≤ k → R (k' + 1) / 281474976710656 ≤ R k / 281474976710656 -/ omega
    --> ⊢ |y - YY (geo (R k / 281474976710656 + j) (R k) (R (k + 1)))| ≤ RR (geo (R k / 281474976710656 + j) (R k) (R (k + 1)))
    · rw [(geo_ok ..).1, (geo_ok ..).2, Nat.add_sub_cancel_left, RR, show R (k + 1) % 134217728 = X % 134217728 by omega,
        show R (k + 1) / 134217728 % 2097152 = X / 134217728 % 2097152 by omega]; /-> ⊢ |y - YY (X % 134217728 + (1 + 2 * j) * (X / 134217728 % 2097152))| ≤ val 16777216 0 (X / 134217728 % 2097152) -/ exact C
  simp only [e1, s.1, false_or, rgs] at this; unfold HitAt at *; rw [g, Tb] at h; split_ifs at h with q
  --> this : ∀ (k : ℕ), k / 2 = i → ∀ {y : ℝ}, Cov (if k % 2 = 1 ∧ (b i = 3 ∨ isfar (n i) (S i 3) (B i) = 0) then 0 else if b i = 3 then 281475110928384 else Numerics.ranges (k % 2) (τ i) (S i 1) (S i 2) (S i 4) (B i)) y → …
  --> q : b i = 3;  h : Hit (Z (tg S i)) (V' (tg S i)) (S i 0) (S i 1) (S i 2) (S i 3) (S i 4) x
  --> ⊢ ∃ t < N', tg S' t = tg S i ∧ t < o' (tg S i + 1) ∧ ∃ x, Hit (Z (tg S' t)) (V' (tg S' t)) (S' t 0) (S' t 1) (S' t 2) (S' t 3) (S' t 4) x
  · obtain ⟨t, u, O, v, -⟩ := @this (2 * i) (by omega) (YY 1) (by simp [q, Cov, RR_nn])
    --> t : ℕ;  u : t < N';  O : t < o' (tg S i + 1);  v : I (N' - t) / 281474976710656 = 2 * i
    refine ⟨t, u, ?_⟩; simp [t3, eS, v, q]; /-> ⊢ t < o' (tg S i + 1) ∧ ∃ x, Hit (Z (tg S i)) (V' (tg S i)) (S i 0) (S i 1) (S i 2) (S i 3) (S i 4) x -/ exact ⟨O, x, h⟩
  --> this : ∀ (k : ℕ), k / 2 = i → ∀ {y : ℝ}, Cov (if k % 2 = 1 ∧ (b i = 3 ∨ isfar (n i) (S i 3) (B i) = 0) then 0 else if b i = 3 then 281475110928384 else Numerics.ranges (k % 2) (τ i) (S i 1) (S i 2) (S i 4) (B i)) y → …
  --> q : ¬b i = 3;  h : Hit (Z (tg S i)) (TT (b i) (V' (tg S i))) (S i 0) (S i 1) (S i 2) (S i 3) (S i 4) x
  --> ⊢ ∃ t < N', tg S' t = tg S i ∧ t < o' (tg S i + 1) ∧ ∃ x, Hit (Z (tg S' t)) (V' (tg S' t)) (S' t 0) (S' t 1) (S' t 2) (S' t 3) (S' t 4) x
  obtain ⟨Y, o⟩ := r.arg (b i) (CC (S i 3) + x)
  --> eo : o' = fun j => R (2 * o✝ j) / 281474976710656;  H : Inv Z V S N o✝ J;  O : i < o✝ (tg S i + 1)
  --> Y : ℝ;  o : Arg (b i) (V' (tg S i)) (CC (S i 3) + x) Y
  obtain ⟨β, u, v, w⟩ := md_ex (Y - (CC (S i 3) + x)) (-1.5)
  --> β : ℝ;  u : Md β (Y - (CC (S i 3) + x));  v : -1.5 ≤ β;  w : β < -1.5 + 6
  replace o := o.md (p := CC (S i 3) + x + β) r (.refl _) u.of
  --> o : Arg (b i) (V' (tg S i)) (CC (S i 3) + x) (CC (S i 3) + x + β)
  obtain ⟨k, e, u, v⟩ : ∃ k, k / 2 = i ∧ (k % 2 = 0 ∧ |β| ≤ 1.5 ∨ k % 2 = 1 ∧ |3 - β| ≤ 1.5) ∧ ¬(k % 2 = 1 ∧ isfar (n i) (S i 3) (B i) = 0) := by
    rcases le_or_gt β 1.5 with e | e
    --> e : β ≤ 1.5
    · exact ⟨2 * i, by omega, .inl ⟨by omega, by lin [v, e]⟩, by omega⟩
    --> e : 1.5 < β
    · exact ⟨2 * i + 1, by omega, .inr ⟨by omega, by lin [w, e]⟩, fun z => by lin [(F q).ok r o s.2.1 z.2, co_3 β, co_pos (x := 3 - β) (by lin [w]) (by lin [e])]⟩
  obtain ⟨t, u, O, v, w⟩ := @this k e (x + β) (by simp only [q, false_or, v, if_false]; /-> ⊢ Cov (Numerics.ranges (k % 2) (τ i) (S i 1) (S i 2) (S i 4) (B i)) (x + β) -/ exact h.range r o s u _)
  --> t : ℕ;  u : t < N';  O : t < o' (tg S i + 1);  v : I (N' - t) / 281474976710656 = k
  --> w : |x + β - YY (geo t (R k) (R (k + 1)))| ≤ RR (geo t (R k) (R (k + 1)))
  replace eS := eS t; simp only [v, e, q, if_false] at eS
  --> eS : ∀ (b_1 : ℕ), S' t b_1 = new6 b_1 (b i) (S i b_1) (S i 1) (S i 2) (if b_1 = 4 then B i else S i 3) (geo t (R k) (R (k + 1))) (I (N' - t))
  refine ⟨t, u, ?_⟩; replace ez := ez t u; rw [t3, v, e]; rw [eS 3, new6, if_pos rfl] at ez ⊢
  --> ⊢ tg S i = tg S i ∧ t < o' (tg S i + 1) ∧ ∃ x, Hit (Z (tg S i)) (V' (tg S i)) (S' t 0) (S' t 1) (S' t 2) (Numerics.new3 (b i) (geo t (R k) (R (k + 1))) (if 3 = 4 then B i else S i 3)) (S' t 4) x
  refine ⟨rfl, O, _, h.step (h := I (N' - t)) r (by omega) o s.2.1 w ?_ ?_ ?_ ?_ ez.2.2.2⟩ <;> simp only [eS, new6, new5, Nat.reduceEqDiff, reduceIte]
def F0 (J) (th : N1) (Z : ℕ → ℝ) (a) := ∑ j ∈ range J, 4 * th j * (Z a - Z (j + 1 - UP) + 128)
def sgn (u : ℕ) : ℝ := 2 * u - 1
def FF (J) (th : N1) (Z : ℕ → ℝ) := ∑ j ∈ range J, 4 * th j * (sgn UP * (Z (j + 1) - Z 0) + 128)
theorem up01 : UP = 0 ∨ UP = 1 := by decide
def Bounds (S N o n J th) (C U : ℕ) := U ≤ C ∧ ∀ {Z W}, Inv Z (fun _ => W) S N o J → Win n W → ∑ j ∈ range J, th j = 70368744177664 → (∀ a j, Z a - Z j ≤ 128) → FF J th Z ≤ C → FF J th Z ≤ U
def gpa (S : N2) (A : N1) (N n i u v w c e B s j t) := pair s (j + 1 - UP) t N (if t < 65536 ∧ s = 0 then gky S n 1 i B else 0) (tt n) u v w c e B (if t < 65536 then gky S n 0 t (A t) else 0) (S (t % 65536) 0) (S (t % 65536) 1) (S (t % 65536) 2) (S (t % 65536) 3)
def gub (J) (th q : N1) (P : N3) := join J (∑ j ∈ range J, mulw (th j) (P 0 j (q j))) (∑ j ∈ range J, mulw (th j) (P 1 j (q j)))
theorem mulw_ok (t a) : |(mulw t a : ℝ) - t * a / 70368744177664| ≤ 1 := by
  have a := cdm (t * a) 70368744177664; push_cast [← mulw_eq] at a; generalize t * _ = k at a
  --> k : ℕ;  a : ↑t * ↑a✝ = 70368744177664 * ↑(mulw t a✝) + ↑(k % 70368744177664)
  --> ⊢ |↑(mulw t a✝) - ↑t * ↑a✝ / 70368744177664| ≤ 1
  nat b : k % 70368744177664 ≤ 70368744177664
  --> b : ↑(k % 70368744177664) ≤ 70368744177664
  lin [a, b, c0 (k % 70368744177664)]
theorem Look.ub {n J'} (L : Look S N (fun _ => n) B) (I : Inv Z (fun _ => W) S N o J') (T : Win n W) (h : HitAt Z (fun _ => W) S i x) (t : ∑ j ∈ range J, th j = 70368744177664)
    (b : ∀ a j, Z a - Z j ≤ 128) (q A) : F0 J th Z (tg S i) ≤ gub J th q (gpa S A N n i (S i 0) (S i 1) (S i 2) (S i 3) (S i 4) (B i)) := by
  have r := L I h T; have k := h.key T r
  --> r : Rs (sw (S i 1) (S i 2) (S i 3) (S i 4)) (B i) x
  --> k : Key (fun x1 x2 => x1 ≥ x2) n ((fun x => W) (tg S i)) (Z (tg S i)) (key 1 n (tmi n) (S i 0) (S i 1) (S i 2) (S i 3) (S i 4) (B i))
  obtain ⟨s, d, rfl⟩ : ∃ s, |s| ≤ 1 ∧ x = LO (B i) + s * BR (B i) := ⟨(x - LO (B i)) / BR (B i), by
    --> ⊢ |(x - LO (B i)) / BR (B i)| ≤ 1
    rw [abs_div]; exact div_le_one_of_le₀ (r.2.1.trans (le_abs_self _)) (abs_nonneg _), by rw [div_mul_cancel_of_imp fun e => by lin [e; r.2.1], add_sub_cancel]⟩
  rw [gub]; generalize e : gpa S A N n _ _ _ _ _ _ _ = P
  --> P : ℕ → ℕ → ℕ → ℕ;  e : gpa S A N n i (S i 0) (S i 1) (S i 2) (S i 3) (S i 4) (B i) = P
  --> ⊢ F0 J th Z (tg S i) ≤ ↑(join J (∑ j ∈ range J, mulw (th j) (P 0 j (q j))) (∑ j ∈ range J, mulw (th j) (P 1 j (q j))))
  have p j : (Z (tg S i) - Z (j + 1 - UP) + 128 + 128 * s) * 2 ^ 48 ≤ P 0 j (q j) + s * P 1 j (q j) + 1 := by
    refine e ▸ h.pair d T (fun a => ?_) (b _ _) fun u v => v ▸ ⟨I.low _ u, fun a => ?_⟩ <;> obtain ⟨a, c⟩ := ite_ne_right_iff.1 a
    --> a✝ : (if q j < 65536 then gky S n 0 (q j) (A (q j)) else 0) ≠ 0;  a : q j < 65536
    --> c : gky S n 0 (q j) (A (q j)) ≠ 0
    --> ⊢ Key (fun x1 x2 => x1 ≥ x2) n ((fun x => W) (tg S i)) (Z (tg S i)) (if q j < 65536 ∧ 0 = 0 then gky S n 1 i (B i) else 0)
    · rwa [if_pos ⟨a, rfl⟩, gky, if_neg r.1]
    --> u : q j % 65536 < N;  v : S (q j % 65536) 3 / 281474976710656 = j + 1 - UP
    --> a✝ : (if q j < 65536 then gky S n 0 (q j) (A (q j)) else 0) ≠ 0;  a : q j < 65536
    --> c : gky S n 0 (q j) (A (q j)) ≠ 0
    --> ⊢ Key (fun x1 x2 => x1 ≤ x2) n ((fun x => W) (tg S i)) (Z (S (q j % 65536) 3 / 281474976710656)) (if q j < 65536 then gky S n 0 (q j) (A (q j)) else 0)
    · rw [Nat.mod_eq_of_lt a] at u ⊢; rw [if_pos a]; /-> u : q j < N  ⊢ Key (fun x1 x2 => x1 ≤ x2) n ((fun x => W) (tg S i)) (Z (S (q j) 3 / 281474976710656)) (gky S n 0 (q j) (A (q j))) -/ exact I.kl u T c
  have f := mulw_ok
  --> f : ∀ (t a : ℕ), |↑(mulw t a) - ↑t * ↑a / 70368744177664| ≤ 1
  have this j (_ : j ∈ range J) : 4 * th j * (Z (tg S i) - Z (j + 1 - UP) + 128) + (512 * s - 1 / 2 ^ 46) * th j ≤ mulw (th j) (P 0 j (q j)) + s * mulw (th j) (P 1 j (q j)) + 2 := by
    lin [mnn (c0 (th j)) (p j); f (th j) (P 0 j (q j)), amul d (f (th j) (P 1 j (q j)))]
  have p := sum_le_sum this; simp only [sum_add_distrib, ← mul_sum, ← Nat.cast_sum, t] at p
  --> p : ∑ x ∈ range J, 4 * ↑(th x) * (Z (tg S i) - Z (x + 1 - UP) + 128) + (512 * s - 1 / 2 ^ 46) * ↑70368744177664 ≤ ↑(∑ x ∈ range J, mulw (th x) (P 0 x (q x))) + s * ↑(∑ x ∈ range J, mulw (th x) (P 1 x (q x))) + ∑ x ∈ range J, 2
  generalize ∑ j ∈ range J, mulw _ (P 0 j _) = u at *; generalize ∑ j ∈ range J, mulw _ (P 1 j _) = v at *
  --> u v : ℕ;  p : … ≤ ↑u + s * ↑v + ∑ x ∈ range J, 2  ⊢ F0 J th Z (tg S i) ≤ ↑(join J u v)
  have j := cle (a := 1) (b := J) (by cases J <;> simp at t ⊢)
  --> j : ↑1 ≤ ↑J
  have f : |(v:ℝ) - 36028797018963968| ≤ (v - 36028797018963968 : ℕ) + (36028797018963968 - v : ℕ) := by
    simp only [csub, ← max_zero_add_max_neg_zero_eq_abs_self]; /-> ⊢ max (↑v - 36028797018963968) 0 + max (-(↑v - 36028797018963968)) 0 ≤ max (↑v - ↑36028797018963968) 0 + max (↑36028797018963968 - ↑v) 0 -/ simp
  simp only [join, Nat.cast_add, Nat.cast_mul, Nat.cast_ofNat, Nat.cast_one, sum_const, card_range, nsmul_eq_mul] at p j ⊢; rw [F0]; /-> p : … + (512 * s - 1 / 2 ^ 46) * 70368744177664 ≤ ↑u + s * ↑v + ↑J * 2;  j : 1 ≤ ↑J  ⊢ ∑ j ∈ range J, 4 * ↑(th j) * (Z (tg S i) - Z (j + 1 - UP) + 128) ≤ 8 * ↑J + ↑u + ↑(v - 36028797018963968) + ↑(36028797018963968 - v) -/ lin [p, j; amul d f]
theorem Look.bounds {n f C U} {ud : N3} {M : N1} {q : N2} (L : Look S N (fun _ => n) B)
    (eU : U = if f = 0 then C else min C (∑ j ∈ range (if UP = 1 then J else 1), (1 + mulw (if UP = 1 then th j else 70368744177664) (M (o (j + UP + 1)) - 576460752303423488 * (j + UP)))))
    (eM : ∀ i, M i = if i = 0 then 0 else max (M (i - 1)) (ud (i - 1) (B (i - 1)) (S (i - 1) 3)))
    (e1 : ud = fun i B c => if B = 0 ∨ c / 281474976710656 < UP then 0 else 576460752303423488 * (c / 281474976710656) +
      gub (if UP = 1 then 1 else J) (fun j => if UP = 1 then 70368744177664 else th j) (q i) (gpa S A N n i (S i 0) (S i 1) (S i 2) c (S i 4) B)) : Bounds S N o n J th C U := by
  subst eU; split; /-> h✝ : f = 0  ⊢ Bounds S N o n J th C C -/ simp [Bounds]
  --> h✝ : ¬f = 0
  --> ⊢ Bounds S N o n J th C (min C (∑ j ∈ range (if UP = 1 then J else 1), (1 + mulw (if UP = 1 then th j else 70368744177664) (M (o (j + UP + 1)) - 576460752303423488 * (j + UP)))))
  refine ⟨min_le_left .., fun {Z W} I T t b g => Nat.cast_min (α := ℝ) .. ▸ le_min g ?_⟩
  --> Z : ℕ → ℝ;  W : ℝ → ℝ;  I : Inv Z (fun x => W) S N o J;  T : Win n W
  --> t : ∑ j ∈ range J, th j = 70368744177664;  b : ∀ (a j : ℕ), Z a - Z j ≤ 128;  g : FF J th Z ≤ ↑C
  --> ⊢ FF J th Z ≤ ↑…
  have u := up01
  --> u : UP = 0 ∨ UP = 1
  rw [Nat.cast_sum]; refine le_trans ?_ (sum_le_sum (f := fun a => (if UP = 1 then th a else 70368744177664 : ℕ) * F0 (if UP = 1 then 1 else J) (fun j => if UP = 1 then 70368744177664 else th j) Z (a + UP) / 70368744177664) fun a c => ?_)
  --> ⊢ FF J th Z ≤ ∑ i ∈ range (if UP = 1 then J else 1), ↑(if UP = 1 then th i else 70368744177664) * F0 (if UP = 1 then 1 else J) (fun j => if UP = 1 then 70368744177664 else th j) Z (i + UP) / 70368744177664
  · rcases u with u | u <;> simp [FF, F0, sgn, u]; /-> u : UP = 1  ⊢ ∑ x ∈ range J, 4 * ↑(th x) * ((2 - 1) * (Z (x + 1) - Z 0) + 128) ≤ ∑ x ∈ range J, ↑(th x) * (4 * 70368744177664 * (Z (x + 1) - Z 0 + 128)) / 70368744177664 -/ exact sum_le_sum fun _ _ => le_of_eq (by ring)
  --> a : ℕ;  c : a ∈ range (if UP = 1 then J else 1)
  --> ⊢ ↑(if UP = 1 then th a else 70368744177664) * F0 (if UP = 1 then 1 else J) (fun j => if UP = 1 then 70368744177664 else th j) Z (a + UP) / 70368744177664 ≤ ↑(1 + mulw (if UP = 1 then th a else 70368744177664) (M (o (a + UP + 1)) - 576460752303423488 * (a + UP)))
  obtain ⟨i, -, c, a, x, h⟩ := I.hit (a + UP) (by rw [mem_range] at c; /-> c : a < if UP = 1 then J else 1  ⊢ a + UP ≤ J -/ split_ifs at c <;> omega)
  --> c✝ : a✝ ∈ range (if UP = 1 then J else 1);  i : ℕ;  c : tg S i = a✝ + UP;  a : i < o (a✝ + UP + 1)
  --> x : ℝ;  h : HitAt Z (fun x => W) S i x
  --> ⊢ ↑(if UP = 1 then th a✝ else 70368744177664) * F0 (if UP = 1 then 1 else J) … Z (a✝ + UP) / 70368744177664 ≤ ↑(1 + mulw (if UP = 1 then th a✝ else 70368744177664) (M (o (a✝ + UP + 1)) - 576460752303423488 * (a✝ + UP)))
  have m := monotone_nat_of_le_succ (f := M) (fun i => by simp [eM (i + 1)]) (Nat.succ_le_of_lt a)
  --> m : M i.succ ≤ M (o (a✝ + UP + 1))
  rw [eM] at m; replace m := le_of_max_le_right m
  --> m : ud (i.succ - 1) (B (i.succ - 1)) (S (i.succ - 1) 3) ≤ M (o (a✝ + UP + 1))
  simp only [e1, Nat.succ_sub_one, (L I h T).1, false_or] at m; rw [← tg, c, if_neg (by omega)] at m
  --> m : 576460752303423488 * (a✝ + UP) + gub (if UP = 1 then 1 else J) (fun j => if UP = 1 then 70368744177664 else th j) (q i) (gpa S A N n i (S i 0) (S i 1) (S i 2) (S i 3) (S i 4) (B i)) ≤ M (o (a✝ + UP + 1))
  replace m := (L.ub I T h (by split <;> simp [t]) b ..).trans (cle (Nat.le_sub_of_add_le' m))
  --> m : F0 (if UP = 1 then 1 else J) … Z (tg S i) ≤ ↑(M (o (a✝ + UP + 1)) - 576460752303423488 * (a✝ + UP))
  rw [c] at m; generalize M _ - _ = y at *; generalize ite (UP = 1) (th _) _ = z
  --> y : ℕ
  --> m : F0 (if UP = 1 then 1 else J) (fun j => if UP = 1 then 70368744177664 else th j) Z (a✝ + UP) ≤ ↑y
  --> z : ℕ  ⊢ ↑z * … / 70368744177664 ≤ ↑(1 + mulw z y)
  push_cast; /-> ⊢ … ≤ 1 + ↑(mulw z y) -/ lin [mnn (c0 z) m; mulw_ok z y]
variable [HT]
theorem okw_ok {n} (h : okw n w l = 0) (d : Deep W) : Win n (Tw w l W) ∧ Far (tub n) (w / 3 ^ (l - 1) % 3) (Tw w (l - 1) W) := by
  obtain ⟨a, b, c⟩ := zero_ne_one.ite_eq_left_iff.1 ((Numerics.okw.eq_def ..).symm.trans h)
  --> a : n < 80002;  b : twd n % 32 ≤ l;  c : w / pw (l - twd n % 32) % pw (twd n % 32) = twd n / 32
  obtain ⟨k, e, f⟩ := node n a
  --> k : ℕ;  e : twd n % 32 = k + 1
  --> f : ∀ (w : ℕ) (W : ℝ → ℝ), w % 3 ^ (k + 1) = twd n / 32 → Deep W → Tube (tub n) (Tw w (k + 1) W) ∧ Tube (tub (tmi n)) (mir (Tw w (k + 1) W)) ∧ Far (tub n) (w / 3 ^ k % 3) (Tw w k W)
  rw [e] at b c; obtain ⟨j, rfl⟩ := Nat.exists_eq_add_of_le' b
  --> j : ℕ;  h : okw n w (j + (k + 1)) = 0;  c : w / pw (j + (k + 1) - (k + 1)) % pw (k + 1) = twd n / 32
  --> b : k + 1 ≤ j + (k + 1)
  --> ⊢ Win n (Tw w (j + (k + 1)) W) ∧ Far (tub n) (w / 3 ^ (j + (k + 1) - 1) % 3) (Tw w (j + (k + 1) - 1) W)
  rw [Nat.add_sub_cancel] at c
  --> c : w / pw j % pw (k + 1) = twd n / 32
  have := f _ _ c (d.tw w j)
  --> this : Tube (tub n) (Tw (w / pw j) (k + 1) (Tw w j W)) ∧ Tube (tub (tmi n)) (mir (Tw (w / pw j) (k + 1) (Tw w j W))) ∧ Far (tub n) (w / pw j / 3 ^ k % 3) (Tw (w / pw j) k (Tw w j W))
  simp [← Tw_add, pw, Nat.div_div_eq_div_mul, ← pow_add] at this; /-> this : Tube (tub n) (Tw w (j + (k + 1)) W) ∧ Tube (tub (tmi n)) (mir (Tw w (j + (k + 1)) W)) ∧ Far (tub n) (w / 3 ^ (j + k) % 3) (Tw w (j + k) W) -/ exact ⟨⟨this.1, this.2.1, (d.tw ..).cw⟩, this.2.2⟩
structure Root (J) (th : N1) (Z : (ℝ → ℝ) → ℕ → ℝ) (U : ℕ) : Prop where
  sum : ∑ j ∈ range J, th j = 70368744177664
  bd : ∀ {a} j W, Reg W → |Z W a - Z W j| ≤ 128
  le : ∀ W, Deep W → FF J th (Z W) ≤ U
def St (J th Z S N o w l U) := Root J th Z U ∧ ∀ W, Deep W → Inv (Z W) (fun _ => Tw w l W) S N o J
def EZ (J th) (Z : (ℝ → ℝ) → ℕ → ℝ) := EE fun W => FF J th (Z W)
variable {Z : (ℝ → ℝ) → ℕ → ℝ} {n b z U C H L : ℕ}
theorem Root.Bd (h : Root J th Z U) : Bd fun W => FF J th (Z W) := (Bd.sum J fun _ _ => (Bd.add (.mul ⟨_, h.bd _⟩ _) (.const _)).mul _).1
theorem Root.stop (h : Root J th Z U) (g : U ≤ C) : Good H (C - EZ J th Z) fun _ => C - U := .stop (h.Bd.le h.le) g
theorem St.bound (h : St J th Z S N o w l C) (ho : okw n w l = 0) (g : Bounds S N o n J th C U) : St J th Z S N o w l U :=
  ⟨⟨h.1.1, h.1.2, fun W d => g.2 (h.2 W d) (okw_ok ho d).1 h.1.1 (fun _ j => le_of_abs_le (h.1.2 j W d.reg)) (h.1.3 W d)⟩, h.2⟩
theorem St.step {f} (h : St J th Z S N o w l U) (ho : okw n w l = 0) (g : Steps S N o (fun _ => n) (fun _ => b) S' N' o' z) (e : b = letter w l f) (a : z = 0) :
    St J th Z S' N' o' w (rest b l) U := by
  have : b = 3 ∨ b ≠ 3 ∧ b ≤ 3 ∧ ∃ k, l = k + 1 ∧ w / 3 ^ k % 3 = b := by
    rw [letter] at e; split_ifs at e; /-> h✝ : f = 0 ∧ 0 < l;  e : b = w / pw (l - 1) % 3 -/ exacts [.inr ⟨by omega, by omega, l - 1, by omega, e.symm⟩, .inl e]
  clear e; refine ⟨h.1, fun W d => g a (h.2 W d) (fun _ => ⟨d.reg.tw .., ?_⟩) fun _ _ => (okw_ok ho d).imp_right ?_⟩ <;>
    rcases this with e | ⟨a, c, k, rfl, e⟩ <;> simp +contextual [Tb, rest, Tw, e, a]; /-> W : ℝ → ℝ;  d : Deep W;  a : b ≠ 3;  c : b ≤ 3;  k : ℕ;  e : w / 3 ^ k % 3 = b;  h : St J th Z S N o w (k + 1) U;  ho : okw n w (k + 1) = 0  ⊢ b ≤ 3 -/ exact c
theorem St.ext (h : St J th Z S N o w l U) {u e} (g : u < 3 ^ e) : St J th (fun W => Z (Tw u e W)) S N o (3 ^ e * w + u) (l + e) U :=
  ⟨⟨h.1.1, fun j _ r => h.1.2 j _ (r.tw ..), fun _ d => h.1.3 _ (d.tw ..)⟩, fun _ d => Tw_app g .. ▸ h.2 _ (d.tw ..)⟩
theorem Root.split (h : Root J th Z U) (e) : ∑ u ∈ range (3 ^ e), EZ J th (fun W => Z (Tw u e W)) = 3 ^ e * EZ J th Z := h.Bd.Etw e
def FinOK (J th C S N o) (f : Draw → N3) := ∀ {Z w l U}, St J th Z S N o w l U → U ≤ C → Good 0 (C - EZ J th Z) (f · w l U)
theorem FinOK.ext {f} (F : FinOK J th C S N o f) (h : St J th Z S N o w l U) (g : U ≤ C) : Good 0 (C - EZ J th Z) fun d => f (part d 0) (Numerics.ext d w l) (exl l) U := by
  rw [← w.div_add_mod (3 ^ l), St] at h; simp only [Tw_mod] at h
  --> h : Root J th Z U ∧ ∀ (W : ℝ → ℝ), Deep W → Inv (Z W) (fun x => Tw (w % 3 ^ l) l W) S N o J
  exact (Good.mix (n := 3 ^ (24 - l)) (by positivity) fun u a => F (St.ext h a) g).mono (by simp [h.1.split, ← mul_sub])
def Pre (u k w L : ℕ) := ∃ e, L = k + e ∧ w / 3 ^ e = u
theorem Pre.rfl : Pre w L w L := ⟨0, by simp⟩
def MainOK (J th) (Z : (ℝ → ℝ) → ℕ → ℝ) (u k S N o) (f : Draw → ℕ → ℕ → ℕ → ℕ → ℕ → N3) := ∀ {w l L U H C E Y}, Pre u k w L → St J th (fun W => Z (Tw w L W)) S N o w l U → U ≤ C →
  Good H (C - EZ J th fun W => Z (Tw w L W)) (f · w l L U H C E Y)
theorem MainOK.br {u k f a Q} {ev : Draw → ℕ → N3} {br : Draw → N1} {E : N1} {Y P g : N1} (F : MainOK J th Z u k S N o f) (p : Pre u k w L)
    (h : z = 0 → St J th (fun W => Z (Tw w L W)) S N o w l U) (c : U ≤ C) (en : n = fan a)
    (e1 : ev = fun d u c P g => if hit u P = 0 then 0 else amp (if c < n then f (part d c) (n * w + c) (l + n / 3) (L + n / 3) U (subh n H) (U + g) (E P) (Y c) else g) (P % 4294967296))
    (e2 : br = fun d u => (∑ c ∈ range (n + 1), ev d u c (evw H (P c)) (g c)) / n) (q : Good H (C - EZ J th fun W => Z (Tw w L W)) Q) :
    Good H (C - EZ J th fun W => Z (Tw w L W)) fun d => if okb z L n (C - U) (g 0) (g 1) (g 2) (g 3) = 0 then br d (randint d 0 268435456) else Q d := by
  refine .ite (fun o => ?_) fun _ => q
  --> F : MainOK J th Z u k S N o✝ f;  h : z = 0 → St J th (fun W => Z (Tw w L W)) S N o✝ w l U
  --> o : okb z L n (C - U) (g 0) (g 1) (g 2) (g 3) = 0
  --> ⊢ Good H (↑C - EZ J th fun W => Z (Tw w L W)) fun d => br d (randint d 0 268435456)
  obtain ⟨a, -, b⟩ := zero_ne_one.ite_eq_left_iff.1 ((Numerics.okb.eq_def ..).symm.trans o)
  --> en : n = fan a✝;  a : z = 0;  b : g 0 + g 1 + g 2 + g 3 ≤ n * (C - U)
  obtain ⟨i, j⟩ : n = 3 ^ (n / 3) ∧ ∑ c ∈ range n, g c + g n ≤ n * (C - U) := by rw [fan] at en; /-> en : n = if a✝ = 0 then 1 else 3 -/ split_ifs at en <;> subst en <;> simp [sum_range_succ] <;> omega
  clear en; generalize n / 3 = e at *; subst e1 e2 i
  --> e : ℕ;  o : okb z L (3 ^ e) (C - U) (g 0) (g 1) (g 2) (g 3) = 0
  --> b : g 0 + g 1 + g 2 + g 3 ≤ 3 ^ e * (C - U)
  --> j : ∑ c ∈ range (3 ^ e), g c + g (3 ^ e) ≤ 3 ^ e * (C - U)
  --> ⊢ Good H … fun d => (fun d u => (∑ c ∈ range (3 ^ e + 1), (fun d u c P g => if hit u P = 0 then 0 else amp (if c < 3 ^ e then f (part d c) (3 ^ e * w + c) (l + e) (L + e) U (subh (3 ^ e) H) (U + g) (E P) (Y c) else g) (P % 4294967296)) d u c (evw H (P c)) (g c)) / 3 ^ e) d (randint d 0 268435456)
  refine (Good.branch (g := g) (P := P) (by positivity) fun u i => F (E := E (evw H (P u))) (Y := Y u) ?_ (by simpa only [Tw_app i] using (h a).ext i : St _ _ (fun W => Z (Tw (3 ^ e * w + u) (L + e) W)) _ _ _ (3 ^ e * w + u) (l + e) _) (U.le_add_right (g u))).mono ?_
  --> F : MainOK J th Z u✝ k S N o✝ f;  p : Pre u✝ k w L;  i : u < 3 ^ e
  --> ⊢ Pre u✝ k (3 ^ e * w + u) (L + e)
  · obtain ⟨t, rfl, rfl⟩ := p
    --> t : ℕ;  h : z = 0 → St J th (fun W => Z (Tw w (k + t) W)) S N o✝ w l U
    --> q : Good H (↑C - EZ J th fun W => Z (Tw w (k + t) W)) Q
    --> o : okb z (k + t) (3 ^ e) (C - U) (g 0) (g 1) (g 2) (g 3) = 0
    --> F : MainOK J th Z (w / 3 ^ t) k S N o✝ f  ⊢ Pre (w / 3 ^ t) k (3 ^ e * w + u) (k + t + e)
    exact ⟨e + t, by omega, by simp [pow_add, ← Nat.div_div_eq_div_mul, Nat.mul_add_div, Nat.div_eq_of_lt i]⟩
  --> ⊢ (∑ c ∈ range (3 ^ e), (↑(U + g c) - EZ J th fun W => Z (Tw (3 ^ e * w + c) (L + e) W)) + ↑(g (3 ^ e))) / ↑(3 ^ e) ≤ ↑C - EZ J th fun W => Z (Tw w L W)
  rw [sum_congr rfl fun u i => by simp only [Tw_app (mem_range.1 i)]; rfl, div_le_iff₀ (by positivity)]
  --> ⊢ ∑ u ∈ range (3 ^ e), (↑(U + g u) - EZ J th fun W => Z (Tw w L (Tw u e W))) + ↑(g (3 ^ e)) ≤ (↑C - EZ J th fun W => Z (Tw w L W)) * ↑(3 ^ e)
  rify [c] at j; simp [(h a).1.split, sum_add_distrib]; /-> j : ∑ x ∈ range (3 ^ e), ↑(g x) + ↑(g (3 ^ e)) ≤ 3 ^ e * (↑C - ↑U)  ⊢ (3 ^ e * ↑U + ∑ x ∈ range (3 ^ e), ↑(g x) - 3 ^ e * EZ J th fun W => Z (Tw w L W)) + ↑(g (3 ^ e)) ≤ … * 3 ^ e -/ lin [j]

end
end R
end

section -- G.FactW

class HW : Prop where
  h0 : ((Numerics.«UP» ≤ (1 : ℕ)) ∧ (((0 : ℕ) < Numerics.«LAM») ∧ (((Numerics.«st» (0 : ℕ)) = (0 : ℕ)) ∧ ((Numerics.«st» (((2 : ℕ) * Numerics.«NH») + (1 : ℕ))) = (3486784401 : ℕ)))))
  h1 : (∀ «v» : ℕ, «v» < (((2 : ℕ) * Numerics.«NH») + (1 : ℕ)) → (((Numerics.«ll» «v») ≤ (20 : … (the rest restates the numerics in Lean)


end

section -- R.Plan


namespace R
open Numerics (NH ng dg go rv ro di can times conf sat UP LAM IMB ll lz lw st prd am atm src ia iw il cf dn itm mas tht imb lm hh pw mulw tub tmi okw ini)
open Finset Chance MeasureTheory
noncomputable section
variable {W : ℝ → ℝ} {v r w L b : ℕ}
def Zi (v i W) := ZZ (ia v i) (Tb (i % 4) W)
def Zs (r W j) := Zi (rv r) (itm r j) W
theorem Reg.z0 (h : Reg W) (a) : |ZZ a W - W 0 - 7| ≤ 9 := by
  obtain ⟨t, e, g, f⟩ := h.zz a
  --> t : ℝ;  e : |t| ≤ 32 * XR a;  g : ZZ a W = Zf a W t
  --> f : ∀ (y : ℝ), |y| ≤ 32 * XR a → Zf a W y ≤ ZZ a W
  replace e : |t| ≤ 2 := by lin [; e, XR_bd a]
  nat k : a / 34359738368 % 4096 ≤ 4096
  --> k : ↑(a / 34359738368 % 4096) ≤ 4096
  unfold Zf at *; /-> g : ZZ a W = W (XX a + t) + t * (XP a + t * (XK a + t * (XC a - XQ a * t)));  f : ∀ (y : ℝ), |y| ≤ 32 * XR a → W (XX a + y) + y * (XP a + y * (XK a + y * (XC a - XQ a * y))) ≤ ZZ a W -/ lin [f 0 (by simp [XR_nn]), g, h.osc 0 (XX a + 0), h.osc (XX a + t) 0, mnn (sq_nonneg t) (by lin [k, XK_eq a] : XK a ≤ 1), mnn (XQ_nn a) (sq_nonneg (t ^ 2)); amul e (XP_bd a), apow e 2, amul (apow e 3) (XC_bd a)]
theorem sum_off {α} [AddCommMonoid α] {g d : N1} (h : ∀ v, g v = if v = 0 then 0 else g (v - 1) + d (v - 1)) (f : ℕ → α) (a n) :
    g a ≤ g (a + n) ∧ ∑ e ∈ range (g (a + n) - g a), f (g a + e) = ∑ k ∈ range n, ∑ j ∈ range (d (a + k)), f (g (a + k) + j) := by
  induction' n with n e; /-> ⊢ g a ≤ g (a + 0) ∧ ∑ e ∈ range (g (a + 0) - g a), f (g a + e) = ∑ k ∈ range 0, … -/ simp
  --> e : g a ≤ g (a + n) ∧ ∑ e ∈ range (g (a + n) - g a), f (g a + e) = ∑ k ∈ range n, ∑ j ∈ range (d (a + k)), f (g (a + k) + j)
  --> ⊢ g a ≤ g (a + (n + 1)) ∧ ∑ e ∈ range (g (a + (n + 1)) - g a), f (g a + e) = ∑ k ∈ range (n + 1), …
  simp [← add_assoc, h (_ + 1), Nat.sub_add_comm e.1, sum_range_add, e, le_add_right e.1]
theorem sum_go (f : ℕ → ℝ) (n) : ∑ e ∈ range (go n), f e = ∑ v ∈ range n, ∑ k ∈ range (dg v), f (go v + k) := by
  simpa [Numerics.go.eq_def 0] using (sum_off Numerics.go.eq_def f 0 n).2
theorem sum_once {α} {s : Finset α} {d : α → ℕ} {n : N1} (F : ℕ → ℝ) (h : ∀ e ∈ s, d e % 4 < 3 ∧ d e / 4 < n (d e % 4)) (g : ∀ b < 3, ∀ j < n b, ∑ e ∈ s, (if d e = 4 * j + b then 1 else 0) = 1) :
    ∑ e ∈ s, F (d e) = ∑ b ∈ range 3, ∑ j ∈ range (n b), F (4 * j + b) := by
  rw [sum_sigma', ← sum_fiberwise_of_maps_to (t := (range 3).sigma fun b => range (n b)) (g := fun e => ⟨d e % 4, d e / 4⟩) (by simpa using h)]
  --> ⊢ ∑ j ∈ (range 3).sigma fun b => range (n b), ∑ i ∈ s with ⟨d i % 4, d i / 4⟩ = j, F (d i) = ∑ x ∈ (range 3).sigma fun b => range (n b), F (4 * x.snd + x.fst)
  refine sum_congr rfl fun ⟨b, j⟩ a => ?_
  --> x✝ : (_ : ℕ) × ℕ;  b j : ℕ;  a : ⟨b, j⟩ ∈ (range 3).sigma fun b => range (n b)
  --> ⊢ ∑ i ∈ s with ⟨d i % 4, d i / 4⟩ = ⟨b, j⟩, F (d i) = F (4 * ⟨b, j⟩.snd + ⟨b, j⟩.fst)
  simp at a; rw [← one_smul ℕ (F _), ← g b a.1 j a.2, sum_smul, sum_filter]
  --> a : b < 3 ∧ j < n b
  --> ⊢ (∑ a ∈ s, if ⟨d a % 4, d a / 4⟩ = ⟨b, j⟩ then F (d a) else 0) = ∑ i ∈ s, (if d i = 4 * j + b then 1 else 0) • F (4 * ⟨b, j⟩.snd + ⟨b, j⟩.fst)
  refine sum_congr rfl fun e _ => ?_
  --> e : α;  x✝ : e ∈ s
  --> ⊢ (if ⟨d e % 4, d e / 4⟩ = ⟨b, j⟩ then F (d e) else 0) = (if d e = 4 * j + b then 1 else 0) • F (4 * ⟨b, j⟩.snd + ⟨b, j⟩.fst)
  simp +contextual [show d e % 4 = b ∧ d e / 4 = j ↔ d e = 4 * j + b by omega]
theorem Reg.zi (h : Reg W) (v i) : |Zi v i W - W 0 - 7| ≤ 15 := by
  rw [Zi, Tb]; /-> ⊢ |ZZ (ia v i) (if i % 4 = 3 then W else TT (i % 4) W) - W 0 - 7| ≤ 15 -/ split <;> lin [; h.z0 (ia v i), (h.T (i % 4)).z0 (ia v i), h.T0 (i % 4)]
theorem sum_blk (f : ℕ → ℝ) (a b) : ∑ i ∈ range (a * b), f i = ∑ x ∈ range b, ∑ y ∈ range a, f (a * x + y) := by
  induction b <;> simp [mul_add, sum_range_add, *]
def GG (f : ℕ → Fu) (g : Fu) (W) := 4 * ∑ b ∈ range 3, f b (TT b W) + -12 * g W + 54043195528445952 * inc W
theorem GG_E {f g} (h : ∀ b, Bd (f b)) (k : Bd g) (w l) : Bd (fun W => GG f g (Tw w l W)) ∧ EE (fun W => GG f g (Tw w l W)) =
    4 * ∑ b ∈ range 3, EE (fun W => f b (TT b (Tw w l W))) + -12 * EE (fun W => g (Tw w l W)) + 54043195528445952 * EE fun W => inc (Tw w l W) := by
  obtain ⟨a, e⟩ := Bd.sum 3 fun b _ => ((h b).T b).tw w l
  --> a : Bd fun W => ∑ i ∈ range 3, f i (TT i (Tw w l W))
  --> e : (EE fun W => ∑ i ∈ range 3, f i (TT i (Tw w l W))) = ∑ i ∈ range 3, EE fun W => f i (TT i (Tw w l W))
  have b := k.tw w l; have c := Bd.tw ⟨_, inc_abs⟩ w l
  --> b : Bd fun W => g (Tw w l W);  c : Bd fun W => inc (Tw w l W)
  refine ⟨((a.mul _).add (b.mul _)).add (c.mul _), ?_⟩
  --> ⊢ (EE fun W => GG f g (Tw w l W)) = ((4 * ∑ b ∈ range 3, EE fun W => f b (TT b (Tw w l W))) + -12 * EE fun W => g (Tw w l W)) + 54043195528445952 * EE fun W => inc (Tw w l W)
  unfold GG; /-> ⊢ (EE fun W => 4 * ∑ b ∈ range 3, f b (TT b (Tw w l W)) + -12 * g (Tw w l W) + 54043195528445952 * inc (Tw w l W)) = … -/ rw [((a.mul _).add (b.mul _)).Eadd (c.mul _), (a.mul _).Eadd (b.mul _), a.Emul, b.Emul, c.Emul, e]
theorem tele {f : ℕ → Fu} (h : ∀ n, Bd (f n)) (e) :
    ∑ n ∈ range (3 ^ e), EE (fun W => GG (fun b => f ((3 ^ e * b + n) / 3)) (f n) (Tw n e W)) = 54043195528445952 * 3 ^ e * (value - 1.5) := by
  have a := sum_blk (fun n => EE fun W => f (n / 3) (Tw n (e + 1) W))
  --> a : ∀ (a b : ℕ), (∑ i ∈ range (a * b), EE fun W => f (i / 3) (Tw i (e + 1) W)) = ∑ x ∈ range b, ∑ y ∈ range a, EE fun W => f ((a * x + y) / 3) (Tw (a * x + y) (e + 1) W)
  have b := (a (3 ^ e) 3).symm.trans (mul_comm 3 (3 ^ e) ▸ a 3 (3 ^ e))
  --> b : (∑ x ∈ range 3, ∑ y ∈ range (3 ^ e), EE fun W => f ((3 ^ e * x + y) / 3) (Tw (3 ^ e * x + y) (e + 1) W)) = ∑ x ∈ range (3 ^ e), ∑ y ∈ range 3, EE fun W => f ((3 * x + y) / 3) (Tw (3 * x + y) (e + 1) W)
  rw [sum_congr rfl fun _ _ => (GG_E (fun _ => h _) (h _) ..).2]; simp only [sum_add_distrib, ← mul_sum]
  --> ⊢ (((4 * ∑ i ∈ range (3 ^ e), ∑ b ∈ range 3, EE fun W => f ((3 ^ e * b + i) / 3) (TT b (Tw i e W))) + -12 * ∑ i ∈ range (3 ^ e), EE fun W => f i (Tw i e W)) + 54043195528445952 * ∑ i ∈ range (3 ^ e), EE fun W => inc (Tw i e W)) = …
  rw [Bd.Etw ⟨_, inc_abs⟩, EE_inc, sum_comm, show ∑ b ∈ range 3, _ = 3 ^ 1 * ∑ n ∈ range (3 ^ e), EE fun W => f n (Tw n e W) from ?_]; /-> ⊢ (4 * (3 ^ 1 * ∑ n ∈ range (3 ^ e), EE fun W => f n (Tw n e W)) + …) + 54043195528445952 * (3 ^ e * (value - 1.5)) = … -/ ring
  --> ⊢ (∑ b ∈ range 3, ∑ x ∈ range (3 ^ e), EE fun W => f ((3 ^ e * b + x) / 3) (TT b (Tw x e W))) = 3 ^ 1 * ∑ n ∈ range (3 ^ e), EE fun W => f n (Tw n e W)
  simp only [mul_sum, fun n => ((h n).Etw 1).symm, fun n => (((h n).tw n e).Etw 1).symm]; refine Eq.trans ?_ (b.trans ?_) <;> refine sum_congr rfl fun x p => sum_congr rfl fun y q => ?_ <;> rw [mem_range] at p q
  --> x : ℕ;  p : x < 3;  y : ℕ;  q : y < 3 ^ e
  --> ⊢ (EE fun W => f ((3 ^ e * x + y) / 3) (TT x (Tw y e W))) = EE fun W => f ((3 ^ e * x + y) / 3) (Tw (3 ^ e * x + y) (e + 1) W)
  · simp [Tw, Tw_mod, Nat.mul_add_div, Nat.div_eq_of_lt q, Nat.mod_eq_of_lt p]
  --> x : ℕ;  p : x < 3 ^ e;  y : ℕ;  q : y < 3 ^ 1
  --> ⊢ (EE fun W => f ((3 * x + y) / 3) (Tw (3 * x + y) (e + 1) W)) = EE fun W => f x (Tw x e (Tw y 1 W))
  · simp [Tw_succ _ e, Tw.eq_2 _ _ 0, Tw.eq_1, Nat.mul_add_div, Nat.div_eq_of_lt (b := 3) q]
def ψ (v W) := ∑ j ∈ range (ng v), am v j * (ZZ (atm v j) W - W 0 - 7)
theorem ψ_bd (v) : Bd (ψ v) := (Bd.sum _ fun _ _ => Bd.mul ⟨_, fun _ h => h.z0 _⟩ _).1
def Gv (v) := GG (fun b => ψ (prd v b)) (ψ v)
def Ev (v) := EE fun W => Gv v (Tw (lw v) (ll v) W)
def ib (r) := ∑ j ∈ range (dn r), imb (mulw (tht r j) (mas r)) (cf (rv r) (di (ro r + j)))
theorem sum_fold {f : ℕ → ℝ} {n} (h : ∀ v < 2 * n + 1, f (2 * n - v) = f v) : ∑ v ∈ range (2 * n + 1), f v = ∑ v ∈ range (n + 1), (if v = n then 1 else 2) * f v := by
  rw [show 2 * n + 1 = n + 1 + n by omega, sum_range_add, ← sum_range_reflect _ n, sum_range_succ, sum_range_succ, add_right_comm, ← sum_add_distrib, if_pos rfl, one_mul]
  --> ⊢ ∑ x ∈ range n, (f x + f (n + 1 + (n - 1 - x))) + f n = ∑ x ∈ range n, (if x = n then 1 else 2) * f x + f n
  congr! 2 with v a; rw [mem_range] at a; /-> v : ℕ;  a : v < n  ⊢ f v + f (n + 1 + (n - 1 - v)) = (if v = n then 1 else 2) * f v -/ rw [if_neg a.ne, show n + 1 + (n - 1 - v) = 2 * n - v by omega, h v (by omega), two_mul]
variable [H : HW]
theorem ev_sum : ∑ v ∈ range (2 * NH + 1), Ev v / 3 ^ ll v = 54043195528445952 * (value - 1.5) := by
  have s v : st (v + 1) = st v + lz v := by rw [st]; /-> ⊢ (if v + 1 = 0 then 0 else st (v + 1 - 1) + lz (v + 1 - 1)) = st v + lz v -/ simp
  have m : Monotone st := monotone_nat_of_le_succ (by simp [s])
  obtain ⟨f, F⟩ : ∃ f : N1, ∀ v n, st v ≤ n → n < st (v + 1) → f n = v := ⟨fun n => sInf {v | n < st (v + 1)}, fun v n a b =>
    IsLeast.csInf_eq ⟨b, fun u c => Nat.le_of_lt_succ (m.reflect_lt (a.trans_lt c))⟩⟩
  apply mul_left_cancel₀ (a := 3 ^ 20) (by simp)
  --> ⊢ 3 ^ 20 * ∑ v ∈ range (2 * NH + 1), Ev v / 3 ^ ll v = 3 ^ 20 * (54043195528445952 * (value - 1.5))
  rw [mul_left_comm, ← mul_assoc, ← tele (fun n => ψ_bd (f n)), show range (3 ^ 20) = range (st (2 * NH + 1)) from congrArg range H.h0.2.2.2.symm]
  --> ⊢ … = ∑ n ∈ range (st (2 * NH + 1)), EE fun W => GG (fun b => ψ (f ((3 ^ 20 * b + n) / 3))) (ψ (f n)) (Tw n 20 W)
  have h := H.h1; generalize 2 * NH + 1 = n at h ⊢
  --> n : ℕ
  --> h : ∀ v < n, ll v ≤ 20 ∧ st v = lw v * lz v ∧ lw v + lw (2 * NH - v) + 1 = pw (ll v) ∧ ∑ j ∈ range (ng v), am v j = 4503599627370496 ∧ (∀ b < 3, st (prd v b) ≤ (b * 3486784401 + st v) / 3 ∧ b * 3486784401 + st (v + 1) ≤ 3 * st (prd v b + 1) ∧ prd v b + prd (2 * NH - v) (2 - b) = 2 * NH) ∧ ∀ j < ng v, Numerics.twin (atm v j) (atm (2 * NH - v) j) = 0
  --> ⊢ 3 ^ 20 * ∑ v ∈ range n, Ev v / 3 ^ ll v = ∑ n ∈ range (st n), …
  induction' n with v g; /-> h : ∀ v < 0, ll v ≤ 20 ∧ st v = lw v * lz v ∧ lw v + lw (2 * NH - v) + 1 = pw (ll v) ∧ ∑ j ∈ range (ng v), am v j = 4503599627370496 ∧ (∀ b < 3, st (prd v b) ≤ (b * 3486784401 + st v) / 3 ∧ b * 3486784401 + st (v + 1) ≤ 3 * st (prd v b + 1) ∧ prd v b + prd (2 * NH - v) (2 - b) = 2 * NH) ∧ ∀ j < ng v, Numerics.twin (atm v j) (atm (2 * NH - v) j) = 0  ⊢ 3 ^ 20 * ∑ v ∈ range 0, Ev v / 3 ^ ll v = ∑ n ∈ range (st 0), … -/ simp [st]
  --> v : ℕ
  --> h : ∀ v_1 < v + 1, ll v_1 ≤ 20 ∧ st v_1 = lw v_1 * lz v_1 ∧ lw v_1 + lw (2 * NH - v_1) + 1 = pw (ll v_1) ∧ ∑ j ∈ range (ng v_1), am v_1 j = 4503599627370496 ∧ (∀ b < 3, st (prd v_1 b) ≤ (b * 3486784401 + st v_1) / 3 ∧ b * 3486784401 + st (v_1 + 1) ≤ 3 * st (prd v_1 b + 1) ∧ prd v_1 b + prd (2 * NH - v_1) (2 - b) = 2 * NH) ∧ ∀ j < ng v_1, Numerics.twin (atm v_1 j) (atm (2 * NH - v_1) j) = 0
  --> ⊢ 3 ^ 20 * ∑ v ∈ range (v + 1), Ev v / 3 ^ ll v = ∑ n ∈ range (st (v + 1)), …
  obtain ⟨h, a, b, -, -, c, -⟩ := Nat.forall_lt_succ_right.1 h
  --> h : ∀ m < v, ll m ≤ 20 ∧ st m = lw m * lz m ∧ lw m + lw (2 * NH - m) + 1 = pw (ll m) ∧ ∑ j ∈ range (ng m), am m j = 4503599627370496 ∧ (∀ b < 3, st (prd m b) ≤ (b * 3486784401 + st m) / 3 ∧ b * 3486784401 + st (m + 1) ≤ 3 * st (prd m b + 1) ∧ prd m b + prd (2 * NH - m) (2 - b) = 2 * NH) ∧ ∀ j < ng m, Numerics.twin (atm m j) (atm (2 * NH - m) j) = 0
  --> a : ll v ≤ 20;  b : st v = lw v * lz v
  --> c : ∀ b < 3, st (prd v b) ≤ (b * 3486784401 + st v) / 3 ∧ b * 3486784401 + st (v + 1) ≤ 3 * st (prd v b + 1) ∧ prd v b + prd (2 * NH - v) (2 - b) = 2 * NH
  rw [sum_range_succ, mul_add, g h, s, sum_range_add, add_right_inj, ← mul_comm_div, div_eq_mul_inv, ← pow_sub₀ _ (by simp) a, Ev, Gv, ← (GG_E (fun _ => ψ_bd _) (ψ_bd _) ..).1.Etw]
  --> ⊢ (∑ u ∈ range (3 ^ (20 - ll v)), EE fun W => GG (fun x => ψ (prd v x)) (ψ v) (Tw (lw v) (ll v) (Tw u (20 - ll v) W))) = ∑ x ∈ range (lz v), EE fun W => GG (fun b => ψ (f ((3 ^ 20 * b + (st v + x)) / 3))) (ψ (f (st v + x))) (Tw (st v + x) 20 W)
  refine sum_congr rfl fun u d => congrArg EE (funext fun W => ?_)
  --> u : ℕ;  d : u ∈ range (lz v);  W : ℝ → ℝ
  --> ⊢ … = GG (fun b => ψ (f ((3 ^ 20 * b + (st v + u)) / 3))) (ψ (f (st v + u))) (Tw (st v + u) 20 W)
  rw [mem_range] at d; have e := s v
  --> d : u < lz v;  e : st (v + 1) = st v + lz v
  rw [← Tw_app d, Nat.add_sub_cancel' a, show 3 ^ (20 - ll v) * lw v = st v from (b.trans (mul_comm ..)).symm, F v (st v + u) (by omega) (by omega), GG, GG]
  --> ⊢ 4 * ∑ b ∈ range 3, ψ (prd v b) (TT b (Tw (st v + u) 20 W)) + -12 * ψ v (Tw (st v + u) 20 W) + 54043195528445952 * inc (Tw (st v + u) 20 W) = 4 * ∑ b ∈ range 3, ψ (f ((3 ^ 20 * b + (st v + u)) / 3)) (TT b (Tw (st v + u) 20 W)) + -12 * ψ v (Tw (st v + u) 20 W) + 54043195528445952 * inc (Tw (st v + u) 20 W)
  clear b g h; congr! 5 with b i
  --> h : ∀ v_1 < v + 1, ll v_1 ≤ 20 ∧ st v_1 = lw v_1 * lz v_1 ∧ lw v_1 + lw (2 * NH - v_1) + 1 = pw (ll v_1) ∧ ∑ j ∈ range (ng v_1), am v_1 j = 4503599627370496 ∧ (∀ b < 3, st (prd v_1 b) ≤ (b * 3486784401 + st v_1) / 3 ∧ b * 3486784401 + st (v_1 + 1) ≤ 3 * st (prd v_1 b + 1) ∧ prd v_1 b + prd (2 * NH - v_1) (2 - b) = 2 * NH) ∧ ∀ j < ng v_1, Numerics.twin (atm v_1 j) (atm (2 * NH - v_1) j) = 0
  --> b : ℕ;  i : b ∈ range 3  ⊢ prd v b = f ((3 ^ 20 * b + (st v + u)) / 3)
  obtain ⟨p, q, -⟩ := c b (mem_range.1 i); /-> p : st (prd v b) ≤ (b * 3486784401 + st v) / 3;  q : b * 3486784401 + st (v + 1) ≤ 3 * st (prd v b + 1) -/ exact (F _ _ (by omega) (by omega)).symm
theorem ψ_mir (h : v < 2 * NH + 1) : ψ (2 * NH - v) (mir W) = ψ v W := by
  have : can (2 * NH - v) = can v := by rw [can, can]; /-> ⊢ min (2 * NH - v) (2 * NH - (2 * NH - v)) = min v (2 * NH - v) -/ omega
  refine sum_congr (by rw [ng, this, ng]) fun j g => ?_
  --> j : ℕ;  g : j ∈ range (ng v)
  --> ⊢ ↑(am (2 * NH - v) j) * (ZZ (atm (2 * NH - v) j) (mir W) - mir W 0 - 7) = ↑(am v j) * (ZZ (atm v j) W - W 0 - 7)
  rw [am, am, this, zz_mir ((H.h1 v h).2.2.2.2.2 j (mem_range.1 g)), mir, neg_zero]
theorem ev_half : ∑ v ∈ range (NH + 1), lm v * Ev v = value - 1.5 := by
  apply mul_left_cancel₀ (a := 54043195528445952) (by simp)
  --> ⊢ 54043195528445952 * ∑ v ∈ range (NH + 1), lm v * Ev v = 54043195528445952 * (value - 1.5)
  rw [← ev_sum, sum_fold, mul_sum]
  --> ⊢ ∑ i ∈ range (NH + 1), 54043195528445952 * (lm i * Ev i) = ∑ v ∈ range (NH + 1), (if v = NH then 1 else 2) * (Ev v / 3 ^ ll v)
  · refine sum_congr rfl fun v _ => ?_; rw [lm, pw]; push_cast; /-> v : ℕ;  x✝ : v ∈ range (NH + 1)  ⊢ 54043195528445952 * ((if v = NH then 1 else 2) / 3 ^ ll v / 54043195528445952 * Ev v) = … -/ field_simp
  --> ⊢ ∀ v < 2 * NH + 1, Ev (2 * NH - v) / 3 ^ ll (2 * NH - v) = Ev v / 3 ^ ll v
  intro v h
  --> v : ℕ;  h : v < 2 * NH + 1
  obtain ⟨-, -, a, -, c, -⟩ := H.h1 v h
  --> a : lw v + lw (2 * NH - v) + 1 = pw (ll v)
  --> c : ∀ b < 3, st (prd v b) ≤ (b * 3486784401 + st v) / 3 ∧ b * 3486784401 + st (v + 1) ≤ 3 * st (prd v b + 1) ∧ prd v b + prd (2 * NH - v) (2 - b) = 2 * NH
  have this b (g : b < 3) W : ψ (prd (2 * NH - v) (3 - 1 - b)) (TT (3 - 1 - b) (mir W)) = ψ (prd v b) (TT b W) := by
    have := (c b g).2.2; /-> this : prd v b + prd (2 * NH - v) (2 - b) = 2 * NH -/ rw [T_mir g, ← ψ_mir (v := prd v b) (by omega), Nat.eq_sub_of_add_eq' this]
  rw [Ev, Ev, ← EE_mir, show ll (2 * NH - v) = ll v by rw [ll, ll, Nat.sub_sub_self (by omega), min_comm]]
  --> ⊢ (EE fun W => Gv (2 * NH - v) (Tw (lw (2 * NH - v)) (ll v) (mir W))) / 3 ^ ll v = (EE fun W => Gv v (Tw (lw v) (ll v) W)) / 3 ^ ll v
  congr! 3; rw [Tw_mir a, Gv, Gv, GG, GG, ψ_mir h, ← sum_range_reflect, sum_congr rfl fun b g => this b (mem_range.1 g) _]
  --> x✝ : ℝ → ℝ
  --> ⊢ 4 * ∑ b ∈ range 3, ψ (prd v b) (TT b (Tw (lw v) (ll v) x✝)) + -12 * ψ v (Tw (lw v) (ll v) x✝) + 54043195528445952 * inc (mir (Tw (lw v) (ll v) x✝)) = 4 * ∑ b ∈ range 3, ψ (prd v b) (TT b (Tw (lw v) (ll v) x✝)) + -12 * ψ v (Tw (lw v) (ll v) x✝) + 54043195528445952 * inc (Tw (lw v) (ll v) x✝)
  simp [inc, dif, T_mir (b := 0), T_mir (b := 1), T_mir (b := 2), mir]; /-> ⊢ TT 2 (Tw (lw v) (ll v) x✝) 0 + TT 1 (Tw (lw v) (ll v) x✝) 0 + TT 0 (Tw (lw v) (ll v) x✝) 0 = TT 0 (Tw (lw v) (ll v) x✝) 0 + TT 1 (Tw (lw v) (ll v) x✝) 0 + TT 2 (Tw (lw v) (ll v) x✝) 0 -/ ring
theorem go_lt {k} (h : v < NH + 1) (g : k < dg v) : go v + k < go (NH + 1) :=
  lt_of_lt_of_le (by simpa [Numerics.go.eq_def (_ + 1)]) (monotone_nat_of_le_succ (f := go) (by simp [Numerics.go.eq_def (_ + 1)]) (Nat.succ_le_of_lt h))
omit H in theorem sgn1 : |sgn UP| ≤ 1 := by rcases up01 with e | e <;> norm_num [e, sgn]
theorem leaf_le (h : v < NH + 1) (r : Reg W) : sgn UP * Gv v W + -1 / 2 ^ 48 * ∑ k ∈ range (dg v), mas (go v + k) * (FF (dn (go v + k)) (tht (go v + k)) (Zs (go v + k) W) + -2 ^ 55) ≤
    ∑ k ∈ range (dg v), 16 * (ib (go v + k) : ℝ) := by
  obtain ⟨x, X⟩ : ∃ x : ℕ → ℝ, ∀ i, x i = Zi v i W - W 0 - 7 := ⟨_, fun _ => rfl⟩
  have a : Gv v W = ∑ b ∈ range 3, ∑ j ∈ range (ng (prd v b)), cf v (4 * j + b) * x (4 * j + b) - ∑ k ∈ range (dg v), mas (go v + k) * x (4 * k + 3) := by
    have e v (h : v < 2 * NH + 1) (V : ℝ → ℝ) : ψ v V = ∑ j ∈ range (ng v), am v j * (ZZ (atm v j) V - W 0 - 7) - (4503599627370496 : ℕ) * (V 0 - W 0) := by
      rw [← (H.h1 v h).2.2.2.1, Nat.cast_sum, sum_mul, ← sum_sub_distrib, ψ]; congr! 1; /-> a✝ : x✝ ∈ range (ng v)  ⊢ ↑(am v x✝) * (ZZ (atm v x✝) V - V 0 - 7) = ↑(am v x✝) * (ZZ (atm v x✝) V - W 0 - 7) - ↑(am v x✝) * (V 0 - W 0) -/ ring
    have f b g := e (prd v b) (by have := ((H.h1 v (by omega)).2.2.2.2.1 b g).2.2; /-> b : ℕ;  g : b < 3;  this : prd v b + prd (2 * NH - v) (2 - b) = 2 * NH  ⊢ prd v b < 2 * NH + 1 -/ omega)
    --> f : ∀ b < 3, ∀ (V : ℝ → ℝ), ψ (prd v b) V = ∑ j ∈ range (ng (prd v b)), ↑(am (prd v b) j) * (ZZ (atm (prd v b) j) V - W 0 - 7) - ↑4503599627370496 * (V 0 - W 0)
    have : can v = v := by rw [can]; /-> ⊢ min v (2 * NH - v) = v -/ omega
    simp [Gv, GG, sum_range_succ, f, e v (by omega), inc, dif, cf, X, Zi, ia, src, Tb, Nat.mul_add_div, mul_assoc, ← mul_sum, Numerics.ng.eq_def v, Numerics.am.eq_def v, this, mas]; ring
  obtain ⟨e, t⟩ := H.h3 v h
  --> e : ∀ k < dg v, rv (go v + k) = v
  --> t : ∀ b < 3, ∀ j < ng (prd v b), times (ro (go v)) (ro (go (v + 1)) - ro (go v)) (4 * j + b) = 1
  rw [a, ← sum_once (s := (range (dg v)).sigma fun k => range (dn (go v + k))) (d := fun e => di (ro (go v + e.1) + e.2)) (fun i => cf v i * x i)
    (fun _ g => by simp at g; simpa only [e _ g.1] using (H.h2 _ (go_lt h g.1)).2.1 _ g.2) fun b p j q => Eq.trans (by
      --> b : ℕ;  p : b < 3;  j : ℕ;  q : j < ng (prd v b)
      --> ⊢ (∑ e ∈ (range (dg v)).sigma fun k => range (dn (go v + k)), if di (ro (go v + e.fst) + e.snd) = 4 * j + b then 1 else 0) = times (ro (go v)) (ro (go (v + 1)) - ro (go v)) (4 * j + b)
      rw [sum_sigma, Numerics.go.eq_def (v + 1)]; exact (sum_off Numerics.ro.eq_def (fun e => if di e = 4 * j + b then 1 else 0) ..).2.symm) (t b p j q),
    sum_sigma, ← sum_sub_distrib, mul_sum, mul_sum, ← sum_add_distrib]
  --> ⊢ ∑ x_1 ∈ range (dg v), (sgn UP * (∑ s ∈ range (dn (go v + x_1)), ↑(cf v (di (ro (go v + ⟨x_1, s⟩.fst) + ⟨x_1, s⟩.snd))) * x (di (ro (go v + ⟨x_1, s⟩.fst) + ⟨x_1, s⟩.snd)) - ↑(mas (go v + x_1)) * x (4 * x_1 + 3)) + -1 / 2 ^ 48 * (↑(mas (go v + x_1)) * (FF (dn (go v + x_1)) (tht (go v + x_1)) (Zs (go v + x_1) W) + -2 ^ 55))) ≤ …
  refine sum_le_sum fun k g => ?_
  --> k : ℕ;  g : k ∈ range (dg v)
  --> ⊢ sgn UP * (∑ s ∈ range (dn (go v + k)), ↑(cf v (di (ro (go v + ⟨k, s⟩.fst) + ⟨k, s⟩.snd))) * x (di (ro (go v + ⟨k, s⟩.fst) + ⟨k, s⟩.snd)) - ↑(mas (go v + k)) * x (4 * k + 3)) + -1 / 2 ^ 48 * (↑(mas (go v + k)) * (FF (dn (go v + k)) (tht (go v + k)) (Zs (go v + k) W) + -2 ^ 55)) ≤ 16 * ↑(ib (go v + k))
  rw [mem_range] at g; replace e := e k g; have c := (H.h2 _ (go_lt h g)).1
  --> g : k < dg v;  e : rv (go v + k) = v
  --> c : ∑ j ∈ range (dn (go v + k)), tht (go v + k) j = 70368744177664
  have z j : Zs (go v + k) W (j + 1) - Zs (go v + k) W 0 = x (di (ro (go v + k) + j)) - x (4 * k + 3) := by simp [Zs, X, itm, e]
  simp only [FF, z, ib, e, Nat.cast_sum]; generalize go v + k = s at *
  --> s : ℕ;  e : rv s = v;  c : ∑ j ∈ range (dn s), tht s j = 70368744177664
  --> z : ∀ (j : ℕ), Zs s W (j + 1) - Zs s W 0 = x (di (ro s + j)) - x (4 * k + 3)
  --> ⊢ sgn UP * (∑ x_1 ∈ range (dn s), ↑(cf v (di (ro s + x_1))) * x (di (ro s + x_1)) - ↑(mas s) * x (4 * k + 3)) + -1 / 2 ^ 48 * (↑(mas s) * (∑ x_1 ∈ range (dn s), 4 * ↑(tht s x_1) * (sgn UP * (x (di (ro s + x_1)) - x (4 * k + 3)) + 128) + -2 ^ 55)) ≤ 16 * ∑ x ∈ range (dn s), ↑(imb (mulw (tht s x) (mas s)) (cf v (di (ro s + x))))
  have this j i : sgn UP * (cf v i * x i) + -1 / 2 ^ 48 * mas s * (4 * tht s j * (sgn UP * (x i - x (4 * k + 3)) + 128)) + mas s * (128 - sgn UP * x (4 * k + 3)) / 2 ^ 46 * tht s j ≤ 16 * imb (mulw (tht s j) (mas s)) (cf v i) := by
    have p := mulw_ok (tht s j) (mas s); generalize mulw _ _ = m at *
    --> m : ℕ;  p : |↑m - ↑(tht s j) * ↑(mas s) / 70368744177664| ≤ 1  ⊢ … ≤ 16 * ↑(imb m (cf v i))
    have : |(cf v i : ℝ) - tht s j * mas s / 2 ^ 46| ≤ (imb m (cf v i) : ℝ) := by
      rw [imb]; push_cast; /-> ⊢ |↑(cf v i) - ↑(tht s j) * ↑(mas s) / 2 ^ 46| ≤ 1 + ↑(m - cf v i) + ↑(cf v i - m) -/ lin [csub_ge m (cf v i), csub_ge (cf v i) m, c0 (m - cf v i), c0 (cf v i - m); p]
    rw [X i]; /-> ⊢ sgn UP * (↑(cf v i) * (Zi v i W - W 0 - 7)) + -1 / 2 ^ 48 * ↑(mas s) * (4 * ↑(tht s j) * (sgn UP * (Zi v i W - W 0 - 7 - x (4 * k + 3)) + 128)) + … ≤ 16 * ↑(imb m (cf v i)) -/ lin [c0 (imb m (cf v i)); amul sgn1 (amul this (r.zi v i))]
  have p := sum_le_sum (s := range (dn s)) fun j _ => this j (di (ro s + j))
  --> p : ∑ i ∈ range (dn s), (sgn UP * (↑(cf v (di (ro s + i))) * x (di (ro s + i))) + -1 / 2 ^ 48 * ↑(mas s) * (4 * ↑(tht s i) * (sgn UP * (x (di (ro s + i)) - x (4 * k + 3)) + 128)) + ↑(mas s) * (128 - sgn UP * x (4 * k + 3)) / 2 ^ 46 * ↑(tht s i)) ≤ ∑ i ∈ range (dn s), 16 * ↑(imb (mulw (tht s i) (mas s)) (cf v (di (ro s + i))))
  simp only [sum_add_distrib, ← mul_sum, ← Nat.cast_sum (f := tht s), c, Nat.cast_ofNat] at p; /-> p : sgn UP * ∑ i ∈ range (dn s), ↑(cf v (di (ro s + i))) * x (di (ro s + i)) + -1 / 2 ^ 48 * ↑(mas s) * ∑ i ∈ range (dn s), 4 * ↑(tht s i) * … + … * 70368744177664 ≤ 16 * ∑ i ∈ range (dn s), … -/ lin [p]
def Er (r) := EZ (dn r) (tht r) fun W => Zs r (Tw (lw (rv r)) (ll (rv r)) W)
omit H in theorem Root.top {J th} (h : ∑ j ∈ range J, th j = 70368744177664) (v) (i : N1) {Z : (ℝ → ℝ) → ℕ → ℝ} (e : ∀ W j, Z W j = Zi v (i j) W) : Root J th (fun W => Z (Tw w L W)) 72057594037927936 := by
  have this {a} j W (g : Reg W) : |Z W a - Z W j| ≤ 128 := by rw [e, e]; /-> ⊢ |Zi v (i a) W - Zi v (i j) W| ≤ 128 -/ lin [; g.zi v (i a), g.zi v (i j)]
  refine ⟨h, fun j _ g => this j _ (g.tw ..), fun W d => (sum_le_sum fun j _ => mnn (by lin [c0 (th j)]) (add_le_add (le_of_abs_le (amul sgn1 (this _ _ (d.reg.tw ..)))) le_rfl)).trans ?_⟩
  --> W : ℝ → ℝ;  d : Deep W  ⊢ ∑ i ∈ range J, 4 * ↑(th i) * (1 * 128 + 128) ≤ ↑72057594037927936
  rw [← sum_mul, ← mul_sum, ← Nat.cast_sum, h]; /-> ⊢ 4 * ↑70368744177664 * (1 * 128 + 128) ≤ ↑72057594037927936 -/ norm_num
theorem root0 (h : r < go (NH + 1)) : Root (dn r) (tht r) (fun W => Zs r (Tw w L W)) 72057594037927936 := .top (H.h2 r h).1 (rv r) (itm r) (Zs.eq_1 r)
omit H in theorem lm0 (v) : 0 ≤ lm v := div_nonneg (div_nonneg (c0 _) (c0 _)) (by simp)
variable [HT]
theorem plan_le : sgn UP * (value - 1.5) ≤ IMB + ∑ r ∈ range (go (NH + 1)), lm (rv r) / 2 ^ 48 * (mas r * (Er r + -2 ^ 55)) := by
  rw [← ev_half, IMB, mul_sum, mul_sum, ← sum_add_distrib, sum_go]
  --> ⊢ ∑ i ∈ range (NH + 1), sgn UP * (lm i * Ev i) ≤ ∑ v ∈ range (NH + 1), ∑ k ∈ range (dg v), (16 * (lm (rv (go v + k)) * ↑(∑ j ∈ range (dn (go v + k)), imb (mulw (tht (go v + k) j) (mas (go v + k))) (cf (rv (go v + k)) (di (ro (go v + k) + j))))) + lm (rv (go v + k)) / 2 ^ 48 * (↑(mas (go v + k)) * (Er (go v + k) + -2 ^ 55)))
  refine sum_le_sum fun v h => ?_
  --> v : ℕ;  h : v ∈ range (NH + 1)  ⊢ sgn UP * (lm v * Ev v) ≤ …
  rw [mem_range] at h
  --> h : v < NH + 1
  have B k (g : k < dg v) := (root0 (w := lw v) (L := ll v) (go_lt h g)).Bd
  --> B : ∀ k < dg v, Bd fun W => FF (dn (go v + k)) (tht (go v + k)) (Zs (go v + k) (Tw (lw v) (ll v) W))
  obtain ⟨a, e⟩ := Bd.sum _ fun k g => ((B k g).add (.const (-2 ^ 55))).mul (mas (go v + k))
  --> a : Bd fun W => ∑ i ∈ range (dg v), ↑(mas (go v + i)) * (FF (dn (go v + i)) (tht (go v + i)) (Zs (go v + i) (Tw (lw v) (ll v) W)) + -2 ^ 55)
  --> e : (EE fun W => ∑ i ∈ range (dg v), ↑(mas (go v + i)) * (FF (dn (go v + i)) (tht (go v + i)) (Zs (go v + i) (Tw (lw v) (ll v) W)) + -2 ^ 55)) = ∑ i ∈ range (dg v), EE fun W => ↑(mas (go v + i)) * (FF (dn (go v + i)) (tht (go v + i)) (Zs (go v + i) (Tw (lw v) (ll v) W)) + -2 ^ 55)
  have b : Bd fun W => Gv v _ := (GG_E (fun _ => ψ_bd _) (ψ_bd _) (lw v) (ll v)).1
  --> b : Bd fun W => Gv v (Tw (lw v) (ll v) W)
  have c := ((b.mul _).add (a.mul _)).le fun W d => leaf_le h (d.reg.tw ..)
  --> c : (EE fun W => sgn UP * Gv v (Tw (lw v) (ll v) W) + -1 / 2 ^ 48 * ∑ i ∈ range (dg v), ↑(mas (go v + i)) * (FF (dn (go v + i)) (tht (go v + i)) (Zs (go v + i) (Tw (lw v) (ll v) W)) + -2 ^ 55)) ≤ ∑ k ∈ range (dg v), 16 * ↑(ib (go v + k))
  rw [(b.mul _).Eadd (a.mul _), b.Emul, a.Emul, e, ← Ev, ← le_sub_iff_add_le] at c
  --> c : sgn UP * Ev v ≤ … - -1 / 2 ^ 48 * ∑ i ∈ range (dg v), EE fun W => ↑(mas (go v + i)) * (FF (dn (go v + i)) (tht (go v + i)) (Zs (go v + i) (Tw (lw v) (ll v) W)) + -2 ^ 55)
  rw [mul_left_comm]; refine (mnn (lm0 v) c).trans_eq ?_
  --> ⊢ lm v * (∑ k ∈ range (dg v), 16 * ↑(ib (go v + k)) - -1 / 2 ^ 48 * ∑ i ∈ range (dg v), EE fun W => ↑(mas (go v + i)) * (FF (dn (go v + i)) (tht (go v + i)) (Zs (go v + i) (Tw (lw v) (ll v) W)) + -2 ^ 55)) = …
  rw [mul_sub, mul_sum, mul_sum, mul_sum, ← sum_sub_distrib]
  --> ⊢ ∑ x ∈ range (dg v), (lm v * (16 * ↑(ib (go v + x))) - lm v * (-1 / 2 ^ 48 * EE fun W => ↑(mas (go v + x)) * (FF (dn (go v + x)) (tht (go v + x)) (Zs (go v + x) (Tw (lw v) (ll v) W)) + -2 ^ 55))) = …
  refine sum_congr rfl fun k g => ?_
  --> k : ℕ;  g : k ∈ range (dg v)
  --> ⊢ lm v * (16 * ↑(ib (go v + k))) - lm v * (-1 / 2 ^ 48 * EE fun W => ↑(mas (go v + k)) * (FF (dn (go v + k)) (tht (go v + k)) (Zs (go v + k) (Tw (lw v) (ll v) W)) + -2 ^ 55)) = … + …
  rw [mem_range] at g
  --> g : k < dg v
  rw [((B k g).add (.const _)).Emul, (B k g).Eadd (.const _), EE_const, Er, EZ, ib, (H.h3 v h).1 k g]; ring
theorem final0 {Y : Draw → N1} {c : ℝ} {P : Draw → Prop} (h : ∀ r < go (NH + 1), Good (hh r) ((72057594037927936 : ℕ) - Er r) (Y · r))
    (g : ∀ d, P d → ∑ r ∈ range (go (NH + 1)), lm (rv r) * mas r * (128 - Y (part d r) r / 281474976710656) + IMB + 20.73 / LAM ≤ c)
    (p : 1 / 10 ^ 9 < law.real {d | P d}) : sgn UP * (value - 1.5) ≤ c := by
  by_contra! q
  --> q : c < sgn UP * (value - 1.5)  ⊢ False
  have L := cpos H.h0.2.1
  --> L : 0 < ↑LAM
  obtain ⟨a, b⟩ := Good.indep (l := fun r => LAM / 2 ^ 48 * (lm (rv r) * mas r)) fun r i => ⟨h r i, (H.h2 r i).2.2.1.ne', mul_nonneg (by lin [L]) (mul_nonneg (lm0 _) (c0 _)), by lin [(H.h2 r i).2.2.2]⟩
  --> a : Integrable (fun d => Real.exp (∑ c ∈ range (go (NH + 1)), ↑LAM / 2 ^ 48 * (lm (rv c) * ↑(mas c)) * (↑(Y (part d c) c) - (↑72057594037927936 - Er c)))) law
  --> b : ∫ (d : Draw), Real.exp (∑ c ∈ range (go (NH + 1)), ↑LAM / 2 ^ 48 * (lm (rv c) * ↑(mas c)) * (↑(Y (part d c) c) - (↑72057594037927936 - Er c))) ∂law ≤ 1
  have := (mul_meas_ge_le_integral_of_nonneg (ae_of_all _ fun _ => Real.exp_nonneg _) a (10 ^ 9)).trans b
  --> this : 10 ^ 9 * law.real {x | 10 ^ 9 ≤ Real.exp (∑ c ∈ range (go (NH + 1)), ↑LAM / 2 ^ 48 * (lm (rv c) * ↑(mas c)) * (↑(Y (part x c) c) - (↑72057594037927936 - Er c)))} ≤ 1
  refine p.not_ge ((measureReal_mono fun d e => ?_).trans ((le_div_iff₀' (by simp)).2 this))
  --> d : Draw;  e : d ∈ {d | P d}
  --> ⊢ d ∈ {x | 10 ^ 9 ≤ Real.exp (∑ c ∈ range (go (NH + 1)), ↑LAM / 2 ^ 48 * (lm (rv c) * ↑(mas c)) * (↑(Y (part x c) c) - (↑72057594037927936 - Er c)))}
  refine le_trans (b := Real.exp ((30 : ℕ) * Real.log 2 + -0.065)) ?_ (Real.exp_le_exp.2 (le_trans (b := 20.73) (by push_cast; lin [Real.log_two_lt_d9]) ?_))
  --> ⊢ 10 ^ 9 ≤ Real.exp (↑30 * Real.log 2 + -65e-3)
  · rw [Real.exp_add, Real.exp_nat_mul, Real.exp_log two_pos]; /-> ⊢ 10 ^ 9 ≤ 2 ^ 30 * Real.exp (-65e-3) -/ lin [Real.add_one_le_exp (-0.065)]
  --> ⊢ 20.73 ≤ ∑ c ∈ range (go (NH + 1)), … * (↑(Y (part d c) c) - (↑72057594037927936 - Er c))
  have := (g d e).trans (q.le.trans plan_le)
  --> this : ∑ r ∈ range (go (NH + 1)), lm (rv r) * ↑(mas r) * (128 - ↑(Y (part d r) r) / 281474976710656) + IMB + 20.73 / ↑LAM ≤ IMB + ∑ r ∈ range (go (NH + 1)), lm (rv r) / 2 ^ 48 * (↑(mas r) * (Er r + -2 ^ 55))
  rw [add_right_comm, add_comm, add_le_add_iff_left, ← le_sub_iff_add_le', div_le_iff₀ L, ← sum_sub_distrib, sum_mul] at this
  --> this : 20.73 ≤ ∑ i ∈ range (go (NH + 1)), (lm (rv i) / 2 ^ 48 * (↑(mas i) * (Er i + -2 ^ 55)) - lm (rv i) * ↑(mas i) * (128 - ↑(Y (part d i) i) / 281474976710656)) * ↑LAM
  exact this.trans_eq (sum_congr rfl fun _ _ => by push_cast; /-> x✝¹ : ℕ;  x✝ : x✝¹ ∈ range (go (NH + 1))  ⊢ (lm (rv x✝¹) / 2 ^ 48 * (↑(mas x✝¹) * (Er x✝¹ + -2 ^ 55)) - lm (rv x✝¹) * ↑(mas x✝¹) * (128 - ↑(Y (part d x✝¹) x✝¹) / 281474976710656)) * ↑LAM = ↑LAM / 2 ^ 48 * (lm (rv x✝¹) * ↑(mas x✝¹)) * (↑(Y (part d x✝¹) x✝¹) - (72057594037927936 - Er x✝¹)) -/ ring)
theorem start {S S' : N2} {N N' z y U} {bb aa wn o : N1} (h : r < go (NH + 1)) (p : Pre (lw (rv r)) (ll (rv r)) w L) (R : Root (dn r) (tht r) (fun W => Zs r (Tw w L W)) U)
    (s : Steps S N (32 * ·) (fun i => wn (i / 32)) (fun i => bb (i / 32)) S' N' o z) (eb : bb = fun j => itm r j % 4) (ea : aa = fun j => ia (rv r) (itm r j)) (eN : N = 32 * (dn r + 1))
    (eS : S = fun t k => ini k (aa (t / 32)) t) (ey : y = ∑ j ∈ range (dn r + 1), (okw (wn j) (iw (rv r) (bb j)) (il (rv r) (bb j)) + conf (aa j)) + ∑ t ∈ range N, sat (S t 0) (S t 1) (S t 2)) (a : z = 0 ∧ y = 0) :
    St (dn r) (tht r) (fun W => Zs r (Tw w L W)) S' N' o w L U := by
  simp only [ey, Nat.add_eq_zero_iff, sum_eq_zero_iff, mem_range] at a; clear ey
  --> a : z = 0 ∧ (∀ i < dn r + 1, okw (wn i) (iw (rv r) (bb i)) (il (rv r) (bb i)) = 0 ∧ conf (aa i) = 0) ∧ ∀ i < N, sat (S i 0) (S i 1) (S i 2) = 0
  have t t : tg S t = t / 32 := eS ▸ ini_tag ..
  have l : lw (rv r) < 3 ^ ll (rv r) := by
    have this k : ∀ v ≤ NH, Numerics.rv2 k r v ≤ NH := by
      induction' k with k f <;> intro v g <;> rw [Numerics.rv2]; /-> v : ℕ;  g : v ≤ NH  ⊢ (if 0 = 0 then v else Numerics.rv2 (0 - 1) r (Numerics.rv1 r v (min (v + 2 ^ (0 - 1)) NH))) ≤ NH -/ exacts [g, f _ (by rw [Numerics.rv1]; /-> f : ∀ v ≤ NH, Numerics.rv2 k r v ≤ NH  ⊢ (if go (min (v + 2 ^ (k + 1 - 1)) NH) ≤ r then min (v + 2 ^ (k + 1 - 1)) NH else v) ≤ NH -/ split <;> omega)]
    have : rv r ≤ NH := by rw [rv]; /-> ⊢ Numerics.rv2 20 r 0 ≤ NH -/ exact this _ _ bot_le
    have := (H.h1 (rv r) (by omega)).2.2.1; rw [pw] at this; /-> this : lw (rv r) + lw (2 * NH - rv r) + 1 = 3 ^ ll (rv r) -/ omega
  refine ⟨R, fun W d => ?_⟩
  --> W : ℝ → ℝ;  d : Deep W  ⊢ Inv ((fun W => Zs r (Tw w L W)) W) (fun x => Tw w L W) S' N' o (dn r)
  have g b : Reg (Tb b (Tw w L W)) := by rw [Tb]; split; /-> h✝ : b = 3  ⊢ Reg (Tw w L W) -/ exacts [d.reg.tw .., (d.reg.tw ..).T b]
  refine s (V := fun j => Tb (bb j) (Tw w L W)) a.1 ⟨fun i c => ?_, fun j c => ?_⟩ (fun i => ⟨d.reg.tw .., by simp only [eb]; omega, by rw [t]⟩) fun i c => ?_
  --> i : ℕ;  c : i < N
  --> ⊢ Low ((fun W => Zs r (Tw w L W)) W (tg S i)) (Tb (bb (tg S i)) (Tw w L W)) (S i 0) (S i 1) (S i 2) (S i 3)
  · rw [t]; subst eS eb ea; exact ((g _).ini (a.2.1 _ (by omega)).2 (a.2.2 _ c)).1
  --> j : ℕ;  c : j ≤ dn r
  --> ⊢ ∃ t < N, tg S t = j ∧ t < 32 * (j + 1) ∧ ∃ x, HitAt ((fun W => Zs r (Tw w L W)) W) (fun j => Tb (bb j) (Tw w L W)) S t x
  · obtain ⟨x, e, f, -⟩ := (g (bb j)).zz (aa j)
    --> x : ℝ;  e : |x| ≤ 32 * XR (aa j)
    --> f : ZZ (aa j) (Tb (bb j) (Tw w L W)) = Zf (aa j) (Tb (bb j) (Tw w L W)) x
    have this (n : ℕ) (h : x ≤ XR (aa j) * (2 * n - 30)) : ∃ i ≤ n, |x - XR (aa j) * (2 * i - 31)| ≤ XR (aa j) := by
      induction' n with n p; /-> h : x ≤ XR (aa j) * (2 * ↑0 - 30)  ⊢ ∃ i ≤ 0, |x - XR (aa j) * (2 * ↑i - 31)| ≤ XR (aa j) -/ exact ⟨0, le_rfl, by push_cast at h ⊢; /-> h : x ≤ XR (aa j) * (2 * 0 - 30)  ⊢ |x - XR (aa j) * (2 * 0 - 31)| ≤ XR (aa j) -/ lin [h; e]⟩
      --> p : x ≤ XR (aa j) * (2 * ↑n - 30) → ∃ i ≤ n, |x - XR (aa j) * (2 * ↑i - 31)| ≤ XR (aa j)
      --> h : x ≤ XR (aa j) * (2 * ↑(n + 1) - 30)  ⊢ ∃ i ≤ n + 1, |x - XR (aa j) * (2 * ↑i - 31)| ≤ XR (aa j)
      exact (le_total ..).elim (fun q => (p q).imp fun _ => And.imp_left Nat.le_succ_of_le) fun q => ⟨_, le_rfl, by push_cast at h ⊢; /-> q : XR (aa j) * (2 * ↑n - 30) ≤ x;  h : x ≤ XR (aa j) * (2 * (↑n + 1) - 30)  ⊢ |x - XR (aa j) * (2 * (↑n + 1) - 31)| ≤ XR (aa j) -/ lin [h, q]⟩
    obtain ⟨i, u, v⟩ := this 31 (by push_cast; /-> ⊢ x ≤ XR (aa j) * (2 * 31 - 30) -/ lin [; e])
    --> i : ℕ;  u : i ≤ 31;  v : |x - XR (aa j) * (2 * ↑i - 31)| ≤ XR (aa j)
    have k : (32 * j + i) / 32 = j ∧ XI (32 * j + i) = i ∧ 32 * j + i < N := by simp [XI_eq]; /-> ⊢ (32 * j + i) / 32 = j ∧ i < 32 ∧ 32 * j + i < N -/ omega
    refine ⟨_, k.2.2, (t _).trans k.1, by omega, ?_⟩; have q := a.2.2 _ k.2.2; simp only [HitAt, t]; subst eS eb ea; simp only [k.1] at q ⊢
    --> e : |x| ≤ 32 * XR ((fun j => ia (rv r) (itm r j)) j)
    --> this : ∀ (n : ℕ), x ≤ XR ((fun j => ia (rv r) (itm r j)) j) * (2 * ↑n - 30) → ∃ i ≤ n, |x - XR ((fun j => ia (rv r) (itm r j)) j) * (2 * ↑i - 31)| ≤ XR ((fun j => ia (rv r) (itm r j)) j)
    --> v : |x - XR ((fun j => ia (rv r) (itm r j)) j) * (2 * ↑i - 31)| ≤ XR ((fun j => ia (rv r) (itm r j)) j)
    --> t : ∀ (t : ℕ), tg (fun t k => ini k ((fun j => ia (rv r) (itm r j)) (t / 32)) t) t = t / 32
    --> f : ZZ ((fun j => ia (rv r) (itm r j)) j) (Tb ((fun j => itm r j % 4) j) (Tw w L W)) = Zf ((fun j => ia (rv r) (itm r j)) j) (Tb ((fun j => itm r j % 4) j) (Tw w L W)) x
    --> s : Steps (fun t k => ini k ((fun j => ia (rv r) (itm r j)) (t / 32)) t) N (fun x => 32 * x) (fun i => wn (i / 32)) (fun i => (fun j => itm r j % 4) (i / 32)) S' N' o z
    --> a : z = 0 ∧ (∀ i < dn r + 1, okw (wn i) (iw (rv r) ((fun j => itm r j % 4) i)) (il (rv r) ((fun j => itm r j % 4) i)) = 0 ∧ conf ((fun j => ia (rv r) (itm r j)) i) = 0) ∧ ∀ i < N, sat ((fun t k => ini k ((fun j => ia (rv r) (itm r j)) (t / 32)) t) i 0) ((fun t k => ini k ((fun j => ia (rv r) (itm r j)) (t / 32)) t) i 1) ((fun t k => ini k ((fun j => ia (rv r) (itm r j)) (t / 32)) t) i 2) = 0
    --> q : sat (ini 0 (ia (rv r) (itm r j)) (32 * j + i)) (ini 1 (ia (rv r) (itm r j)) (32 * j + i)) (ini 2 (ia (rv r) (itm r j)) (32 * j + i)) = 0
    --> ⊢ ∃ x, Hit (Zs r (Tw w L W) j) (Tb (itm r j % 4) (Tw w L W)) (ini 0 (ia (rv r) (itm r j)) (32 * j + i)) (ini 1 (ia (rv r) (itm r j)) (32 * j + i)) (ini 2 (ia (rv r) (itm r j)) (32 * j + i)) (ini 3 (ia (rv r) (itm r j)) (32 * j + i)) (ini 4 (ia (rv r) (itm r j)) (32 * j + i)) x
    exact ⟨_, ((g _).ini (a.2.1 _ (by omega)).2 q).2 _ v (by rw [k.2.1, add_sub_cancel]; /-> ⊢ ZZ ((fun j => ia (rv r) (itm r j)) j) (Tb (itm r j % 4) (Tw w L W)) = Zf ((fun j => ia (rv r) (itm r j)) j) (Tb (itm r j % 4) (Tw w L W)) x -/ exact f)⟩
  --> i : ℕ;  c : tg S i ≤ dn r
  --> ⊢ Win ((fun i => wn (i / 32)) i) (Tb (bb (tg S i)) (Tw w L W)) ∧ ((fun i => bb (i / 32)) i ≠ 3 → Far (tub ((fun i => wn (i / 32)) i)) ((fun i => bb (i / 32)) i) (Tw w L W))
  obtain ⟨e, rfl, p⟩ := p
  --> e : ℕ;  p : w / 3 ^ e = lw (rv r);  R : Root (dn r) (tht r) (fun W => Zs r (Tw w (ll (rv r) + e) W)) U
  --> g : ∀ (b : ℕ), Reg (Tb b (Tw w (ll (rv r) + e) W))
  --> ⊢ Win ((fun i => wn (i / 32)) i) (Tb (bb (tg S i)) (Tw w (ll (rv r) + e) W)) ∧ ((fun i => bb (i / 32)) i ≠ 3 → Far (tub ((fun i => wn (i / 32)) i)) ((fun i => bb (i / 32)) i) (Tw w (ll (rv r) + e) W))
  rw [t] at c ⊢
  --> c : i / 32 ≤ dn r  ⊢ Win ((fun i => wn (i / 32)) i) (Tb (bb (i / 32)) (Tw w (ll (rv r) + e) W)) ∧ …
  have := okw_ok (a.2.1 _ (Nat.lt_succ_of_le c)).1 (d.tw w e)
  --> this : Win (wn (i / 32)) (Tw (iw (rv r) (bb (i / 32))) (il (rv r) (bb (i / 32))) (Tw w e W)) ∧ Far (tub (wn (i / 32))) (iw (rv r) (bb (i / 32)) / 3 ^ (il (rv r) (bb (i / 32)) - 1) % 3) (Tw (iw (rv r) (bb (i / 32))) (il (rv r) (bb (i / 32)) - 1) (Tw w e W))
  rw [add_comm, Tw_add, p]; by_cases q : bb (i / 32) = 3 <;> simp only [iw, il, Tb, q, reduceIte] at this ⊢
  --> q : bb (i / 32) = 3
  --> this : Win (wn (i / 32)) (Tw (lw (rv r)) (ll (rv r)) (Tw w e W)) ∧ Far (tub (wn (i / 32))) (lw (rv r) / 3 ^ (ll (rv r) - 1) % 3) (Tw (lw (rv r)) (ll (rv r) - 1) (Tw w e W))
  --> ⊢ Win (wn (i / 32)) (Tw (lw (rv r)) (ll (rv r)) (Tw w e W)) ∧ (3 ≠ 3 → Far (tub (wn (i / 32))) 3 (Tw (lw (rv r)) (ll (rv r)) (Tw w e W)))
  · simp [this]
  --> q : ¬bb (i / 32) = 3
  --> this : Win (wn (i / 32)) (Tw (bb (i / 32) * pw (ll (rv r)) + lw (rv r)) (ll (rv r) + 1) (Tw w e W)) ∧ Far (tub (wn (i / 32))) ((bb (i / 32) * pw (ll (rv r)) + lw (rv r)) / 3 ^ (ll (rv r) + 1 - 1) % 3) (Tw (bb (i / 32) * pw (ll (rv r)) + lw (rv r)) (ll (rv r) + 1 - 1) (Tw w e W))
  --> ⊢ Win (wn (i / 32)) (TT (bb (i / 32)) (Tw (lw (rv r)) (ll (rv r)) (Tw w e W))) ∧ (bb (i / 32) ≠ 3 → Far (tub (wn (i / 32))) (bb (i / 32)) (Tw (lw (rv r)) (ll (rv r)) (Tw w e W)))
  have m : bb (i / 32) % 3 = bb (i / 32) := by simp only [eb] at q ⊢; /-> q : ¬itm r (i / 32) % 4 = 3  ⊢ itm r (i / 32) % 4 % 3 = itm r (i / 32) % 4 -/ omega
  simp [Tw, pw, mul_comm (bb _), Tw_mod, Nat.mul_add_div, Nat.div_eq_of_lt l, m] at this; /-> this : Win (wn (i / 32)) (TT (bb (i / 32)) (Tw (lw (rv r)) (ll (rv r)) (Tw w e W))) ∧ Far (tub (wn (i / 32))) (bb (i / 32)) (Tw (lw (rv r)) (ll (rv r)) (Tw w e W)) -/ simp [this]

end
end R
end

section -- R.Peel

namespace R
open Lean Meta Elab Tactic
def baseName (n : Name) := ((n.getString!.replace "_0" "0").splitOn "_").head!
def inlined := ["J", "th", "m", "T", "JN", "JP", "tn", "tp", "ub", "ky", "K", "o0"]
/-- Makes each nested level a definition, so that the proof has linear size. -/
partial def foldGo : Expr → TermElabM Expr
  | .mdata _ e => foldGo e
  | .lam n t b bi => withLocalDeclD n t fun x => return .lam n t ((← foldGo (b.instantiate1 x)).abstract #[x]) bi
  | .letE n t v b nd => do
    let s := baseName n
    if inlined.contains s then return ← foldGo (b.instantiate1 v)
    let mut v ← if ["lk", "fk", "ex"].contains s then foldGo v else pure v
    if s == "lk" || s == "fk" then
      let ys := (collectFVars {} v).fvarIds.map Expr.fvar
      let name := ((← Term.getDeclName?).get! ++ n).str "level"
      addDecl <| .defnDecl { name, levelParams := [], type := ← mkForallFVars ys t, value := ← mkLambdaFVars ys v, hints := .abbrev, safety := .safe }
      v := mkAppN (.const name []) ys
    withLocalDeclD n t fun x => return .letE n t v ((← foldGo (b.instantiate1 x)).abstract #[x]) nd
  | e => pure e
/-- Generalises the leading lets of `e`, the body of `fun d => e`. Gives the new statement, its arguments, and the closed goals for inner levels. -/
partial def peelGo (P : Term) (mk : Expr → Expr) (e : Expr) (xs vs : Array Expr) (gs : List MVarId) : TermElabM (Expr × Array Expr × List MVarId) := do
  let .letE n t v b _ := e.consumeMData | return (← mkForallFVars xs (mk e), vs, gs)
  let s := baseName n
  if inlined.contains s then return ← peelGo P mk (b.instantiate1 v) xs vs gs
  withLocalDeclD (.mkSimple s) t fun x => do
    if ["pf", "gr", "ou", "pb", "PQ", "qu", "Q", "rv", "y", "O", "x", "a", "t", "Z", "g", "q", "hj", "I", "tq"].contains s then
      return ← peelGo P mk (b.instantiate1 x) (xs.push x) (vs.push (v.replaceFVars xs vs)) gs
    let (ty, pf, gs) ← if s == "lk" || s == "fk" then do
        let p ← Term.elabTermAndSynthesize P none
        let ys := (collectFVars {} (p.app v)).fvarIds.map Expr.fvar
        let T ← mkForallFVars ys (p.app v)
        let g ← mkFreshExprMVarAt {} #[] T .syntheticOpaque
        pure (p.app x, mkAppN (mkApp2 (.const ``id [0]) T g) ys, [(← g.mvarId!.introNP ys.size).2])
      else pure (mkApp3 (.const ``Eq [1]) t x v, mkApp2 (.const ``Eq.refl [1]) t v, gs)
    withLocalDeclD (.mkSimple ("e_" ++ s)) ty fun h => peelGo P mk (b.instantiate1 x) (xs ++ #[x, h]) (vs ++ #[v.replaceFVars xs vs, pf.replaceFVars xs vs]) gs
elab "peel_lets" P:term : tactic => withMainContext do
  let g ← getMainGoal
  let .app G (.lam d D e bi) := (← instantiateMVars (← g.getType)).consumeMData | throwError "not a walk"
  let e := e.headBeta
  let e ← if e.isAppOf ``Numerics.root || e.isAppOf ``Numerics.fin1 then Expr.bindingBody! <$> foldGo (.lam d D (← delta? e).get! bi) else if e.getAppFn.constName?.map baseName == some "level" then pure (← delta? e).get! else pure e
  let (T, vs, gs) ← peelGo P (fun e => G.app (.lam d D e bi)) e #[] #[] []
  let m ← mkFreshExprSyntheticOpaqueMVar T
  g.assign (mkAppN (mkApp2 (.const ``id [0]) T m) vs)
  replaceMainGoal ((← m.mvarId!.introNP vs.size).2 :: gs)
/-- The equation of the recursive table `n` that `h` mentions. -/
elab "table_eq%" n:ident h:ident : term => do
  let t ← instantiateMVars (← inferType (← Term.elabTerm h none))
  let some v := t.find? fun e => (e.getAppFn.constName?.map baseName) == some n.getId.toString | throwError "no table"
  return mkAppN (.const (← getUnfoldEqnFor? v.getAppFn.constName!).get! []) v.getAppArgs.pop
open Numerics
def FinT (r C S N o f) := ∀ [HT] [HE], FinOK (dn r) (tht r) C S N o f
def MainT (r S N o f) := ∀ [HT] [HE] [HW], r < go (NH + 1) → MainOK (dn r) (tht r) (Zs r) (lw (rv r)) (ll (rv r)) S N o f
theorem St.look0 {J th Z S N o w l U B} (_ : St J th Z S N o w l U) (n) : type_of% (@R.look0 S n B N) := R.look0
set_option hygiene false
macro "do_step" : tactic => `(tactic| have hS := (hL.steps e_rg (table_eq% R e_N) e_N e_nw e_nx e_S e_bd e_z e_o))
macro "do_bound" : tactic => `(tactic| (
  have hB := hL.bounds (J := dn r) (th := tht r) (q := PQ) (A := A) e_U (table_eq% M e_U) e_ud
  have hs := hs.bound ho hB
  have hc := hB.1.trans hc))
macro "do_win" : tactic => `(tactic| (
  first | (fail_if_success (have := e_A)); have hL := hs.look0 (fun _ => n) e_B | have hL := look e_A rfl rfl e_kt e_B
  refine .ite (fun ho => ?_) fun _ => hs.1.stop hc))
macro "do_start" : tactic => `(tactic| (
  have hL := look0 (N := N0) (n := fun i => wn (i / 32)) e_B; do_step
  have hs := R.start hr hp hR hS e_bb e_aa e_N0 e_S0 e_s))
macro "fin_lvl" : tactic => `(tactic| (
  intro _ _ _ w l V hs hc
  peel_lets FinT r C S N o
  do_win
  first | fail_if_success (have := e_U) | do_bound
  first
  | (fail_if_success (have := e_z)); exact hs.1.stop hc
  | do_step; exact .ite (fun h => FinOK.ext e_fk (hs.step ho hS e_b h.1) hc) fun _ => hs.1.stop hc))
macro "main_lvl" : tactic => `(tactic| (
  intro _ _ _ hr w l L V H C E Y hp hs hc
  peel_lets True
  do_win; do_bound
  refine .gate (fun G F W hc => ?_) hc e_c e_e
  rw [e_ex]
  peel_lets MainT r S N o
  first
  | (fail_if_success (have := e_z)); exact fin_ok hr hp hs.1 hc
  | do_step; exact MainOK.br (@e_lk _ _ _ hr) hp (hs.step ho hS e_b) hc e_nc e_ev e_br (fin_ok hr hp hs.1 hc)))
elab "until_done" t:tactic : tactic => do
  while !(← getUnsolvedGoals).isEmpty do evalTactic t

end R
end

section -- R.Walk

namespace R
open Numerics
variable [HT] [HE] [HW] {r w L V H C O : ℕ}
theorem fin1_ok (hr : r < go (NH + 1)) (hp : Pre (lw (rv r)) (ll (rv r)) w L) (hR : Root (dn r) (tht r) (fun W => Zs r (Tw w L W)) V) (hc : V ≤ C) :
    Good 0 (C - EZ (dn r) (tht r) fun W => Zs r (Tw w L W)) (fin1 · r w L V C O) := by
  peel_lets FinT r C S N o
  --> tq bb : ℕ → ℕ;  e_bb : bb = fun j => itm r j % 4;  aa : ℕ → ℕ
  --> e_aa : aa = fun j => ia (rv r) (itm r j);  wn : ℕ → ℕ
  --> e_wn : wn = fun j => win (iw (rv r) (bb j)) (il (rv r) (bb j));  N0 : ℕ;  e_N0 : N0 = 32 * (dn r + 1)
  --> S0 : ℕ → ℕ → ℕ;  e_S0 : S0 = fun t k => ini k (aa (t / 32)) t;  t : ℕ;  B : ℕ → ℕ
  --> e_B : B = fun i => restr (wn (i / 32)) (tmi (wn (i / 32))) (S0 i 1) (S0 i 2) (S0 i 3) (S0 i 4)
  --> rg : ℕ → ℕ → ℕ → ℕ
  --> e_rg : rg = fun k i B => if B = 0 ∨ k % 2 = 1 ∧ (bb (i / 32) = 3 ∨ isfar (wn (i / 32)) (S0 i 3) B = 0) then 0 else rgs (bb (i / 32)) k (tolj t (tq (S0 i 3 / 281474976710656))) (S0 i 1) (S0 i 2) (S0 i 4) B
  --> N : ℕ;  e_N : N = count (fin1.R_1 B rg (2 * N0)) 16000;  hj : ℕ → ℕ → ℕ;  nw : ℕ → ℕ → ℕ → ℕ → ℕ
  --> e_nw : nw = fun t k h i => new t k (bb (i / 32)) (S0 i k) (S0 i 1) (S0 i 2) (if k = 4 then B i else S0 i 3) (fin1.R_1 B rg (h / 281474976710656)) (fin1.R_1 B rg (h / 281474976710656 + 1)) h
  --> nx : ℕ → ℕ → ℕ → ℕ;  e_nx : nx = fun t k h => nw t k h (h / 281474976710656 / 2);  S : ℕ → ℕ → ℕ
  --> e_S : S = fun t k => nx t k (fin1.I_1 N0 B rg N hj (N - t));  o : ℕ → ℕ
  --> e_o : o = fun j => fin1.R_1 B rg (2 * (fun j => 32 * j) j) / 281474976710656;  bd : ℕ → ℕ → ℕ
  --> e_bd : bd = fun t k => bad k N0 t (fin1.R_1 B rg k) (fin1.R_1 B rg (k + 1)) (S t 0) (S t 1) (S t 2) (S t 3) (S t 4)
  --> z : ℕ
  --> e_z : z = if 0 < N then ∑ t ∈ Finset.range N, bd t (fin1.I_1 N0 B rg N hj (N - t) / 281474976710656) else 1
  --> s : ℕ
  --> e_s : s = ∑ j ∈ Finset.range (dn r + 1), (okw (wn j) (iw (rv r) (bb j)) (il (rv r) (bb j)) + conf (aa j)) + ∑ t ∈ Finset.range N0, sat (S0 t 0) (S0 t 1) (S0 t 2)
  --> fk : Chance.Draw → ℕ → ℕ → ℕ → ℕ;  e_fk : FinT r C S N o fk
  --> ⊢ Good 0 (↑C - EZ (dn r) (tht r) fun W => Zs r (Tw w L W)) fun x => if z = 0 ∧ s = 0 then fk x w L V else C - V
  · do_start; /-> hL : Look S0 N0 (fun i => wn (i / 32)) B;  hS : Steps S0 N0 (fun j => 32 * j) (fun i => wn (i / 32)) (fun i => bb (i / 32)) S N o z;  hs : z = 0 ∧ s = 0 → St (dn r) (tht r) (fun W => Zs r (Tw w L W)) S N o w L V -/ exact .ite (fun h => e_fk (hs h) hc) fun _ => hR.stop hc
  --> S : ℕ → ℕ → ℕ;  N : ℕ;  o tq : ℕ → ℕ  ⊢ FinT r C S N o (fin1_ok.fk_2.level S N tq o)
  until_done fin_lvl
theorem fin_ok (hr : r < go (NH + 1)) (hp : Pre (lw (rv r)) (ll (rv r)) w L) (hR : Root (dn r) (tht r) (fun W => Zs r (Tw w L W)) V) (hc : V ≤ C) :
    Good H (C - EZ (dn r) (tht r) fun W => Zs r (Tw w L W)) (fin · r w L V H C O) := by
  unfold fin fin2; generalize cap1 H C O = x
  --> x : ℕ
  --> ⊢ Good H … fun x_1 => conv H (C - clip V C x) (clip V C x - O) (fin1 x_1 r w L V (clip V C x) (V - O + (clip V C x - V) / 4))
  have : V ≤ clip V C x ∧ clip V C x ≤ C := by rw [clip]; /-> ⊢ V ≤ min C (max V x) ∧ min C (max V x) ≤ C -/ omega
  exact ((fin1_ok hr hp hR this.1).conv _ _).mono (by simp [this])
theorem root_ok (r) (hr : r < go (NH + 1)) : Good (hh r) ((72057594037927936 : ℕ) - Er r) (root · r) := by
  peel_lets MainT r S N o
  --> tq bb : ℕ → ℕ;  e_bb : bb = fun j => itm r j % 4;  aa : ℕ → ℕ
  --> e_aa : aa = fun j => ia (rv r) (itm r j);  wn : ℕ → ℕ
  --> e_wn : wn = fun j => win (iw (rv r) (bb j)) (il (rv r) (bb j));  N0 : ℕ;  e_N0 : N0 = 32 * (dn r + 1)
  --> S0 : ℕ → ℕ → ℕ;  e_S0 : S0 = fun t k => ini k (aa (t / 32)) t;  t : ℕ;  B : ℕ → ℕ
  --> e_B : B = fun i => restr (wn (i / 32)) (tmi (wn (i / 32))) (S0 i 1) (S0 i 2) (S0 i 3) (S0 i 4)
  --> rg : ℕ → ℕ → ℕ → ℕ
  --> e_rg : rg = fun k i B => if B = 0 ∨ k % 2 = 1 ∧ (bb (i / 32) = 3 ∨ isfar (wn (i / 32)) (S0 i 3) B = 0) then 0 else rgs (bb (i / 32)) k (tolj t (tq (S0 i 3 / 281474976710656))) (S0 i 1) (S0 i 2) (S0 i 4) B
  --> N : ℕ;  e_N : N = count (root.R_1 B rg (2 * N0)) 12000;  hj : ℕ → ℕ → ℕ;  nw : ℕ → ℕ → ℕ → ℕ → ℕ
  --> e_nw : nw = fun t k h i => new t k (bb (i / 32)) (S0 i k) (S0 i 1) (S0 i 2) (if k = 4 then B i else S0 i 3) (root.R_1 B rg (h / 281474976710656)) (root.R_1 B rg (h / 281474976710656 + 1)) h
  --> nx : ℕ → ℕ → ℕ → ℕ;  e_nx : nx = fun t k h => nw t k h (h / 281474976710656 / 2);  S : ℕ → ℕ → ℕ
  --> e_S : S = fun t k => nx t k (root.I_1 N0 B rg N hj (N - t));  o : ℕ → ℕ
  --> e_o : o = fun j => root.R_1 B rg (2 * (fun j => 32 * j) j) / 281474976710656;  bd : ℕ → ℕ → ℕ
  --> e_bd : bd = fun t k => bad k N0 t (root.R_1 B rg k) (root.R_1 B rg (k + 1)) (S t 0) (S t 1) (S t 2) (S t 3) (S t 4)
  --> z : ℕ
  --> e_z : z = if 0 < N then ∑ t ∈ Finset.range N, bd t (root.I_1 N0 B rg N hj (N - t) / 281474976710656) else 1
  --> s : ℕ
  --> e_s : s = ∑ j ∈ Finset.range (dn r + 1), (okw (wn j) (iw (rv r) (bb j)) (il (rv r) (bb j)) + conf (aa j)) + ∑ t ∈ Finset.range N0, sat (S0 t 0) (S0 t 1) (S0 t 2)
  --> P : ℕ;  e_P : P = 0;  p : ℕ;  e_p : p = 0;  h : ℕ;  e_h : h = 0;  pf : ℕ → ℕ;  gr : ℕ → ℕ → ℕ → ℕ → ℕ
  --> ou : ℕ → ℕ → ℕ → ℕ;  lk : Chance.Draw → ℕ → ℕ → ℕ → ℕ → ℕ → ℕ → ℕ → ℕ → ℕ;  e_lk : MainT r S N o lk
  --> ⊢ Good (hh r) (↑72057594037927936 - Er r) fun x => if z = 0 ∧ s = 0 then lk x (lw (rv r)) (ll (rv r)) (ll (rv r)) 72057594037927936 (hh r) 72057594037927936 (hh r) 0 else 0
  · have hp : Pre (lw (rv r)) (ll (rv r)) (lw (rv r)) (ll (rv r)) := .rfl
    have hR := root0 (w := lw (rv r)) (L := ll (rv r)) hr
    --> hR : Root (dn r) (tht r) (fun W => Zs r (Tw (lw (rv r)) (ll (rv r)) W)) 72057594037927936
    do_start; /-> hL : Look S0 N0 (fun i => wn (i / 32)) B;  hS : Steps S0 N0 (fun j => 32 * j) (fun i => wn (i / 32)) (fun i => bb (i / 32)) S N o z;  hs : z = 0 ∧ s = 0 → St (dn r) (tht r) (fun W => Zs r (Tw (lw (rv r)) (ll (rv r)) W)) S N o (lw (rv r)) (ll (rv r)) 72057594037927936 -/ exact .ite (fun h => e_lk hr hp (hs h) le_rfl) fun _ => hR.stop le_rfl
  --> S : ℕ → ℕ → ℕ;  N : ℕ;  o : ℕ → ℕ;  P : ℕ;  ou : ℕ → ℕ → ℕ → ℕ;  tq : ℕ → ℕ
  --> ⊢ MainT r S N o (root_ok.lk_2.level S o N r P ou tq)
  until_done main_lvl

end R
end

section -- R.Main

namespace R
open Numerics
theorem final : Facts → ∀ c, (∀ d, Passes d → total d + IMB + 20.73 / LAM ≤ c) → sgn UP * (value - 1.5) ≤ c := fun ⟨a, b, c, d, e, f, g, h, i, p, _⟩ _ q =>
  have : HT := ⟨a, b, c⟩; have : HE := ⟨d, e⟩; have : HW := ⟨f, g, h, i⟩; final0 root_ok q p

end R
end
theorem main : Facts → Lower (1.484382961206000) := fun h => by
  --> ⊢ Lower 1.484382961206000
  have := R.final h (0.015617038794000) fun _ h => h.1
  --> this : R.sgn Numerics.UP * (value - 1.5) ≤ 15617038794000e-15
  norm_num [Numerics.UP, R.sgn] at this
  --> this : 3 / 2 ≤ 7808519397 / 500000000000 + value
  unfold Lower
  --> ⊢ 1.484382961206000 ≤ value
  linarith
```

## Numerical facts for the upper bound

The proof assumes some finite numerical facts, as the proposition `Facts`, with their definitions in the namespace `Numerics`. They were checked in ball arithmetic by a generated program, which isn't shown.

Some assertions are random. `Passes d` says that those hold for a draw `d` of independent uniform numbers, whose law is `Chance.law`. Of them, `Facts` says only that they hold with probability above 10⁻⁹.

## Proof for the upper bound

What is the same as in the lower bound's proof, or nearly so, is left out.

```lean
-- Left out here: 782 repetitive declarations (_aux_Proof___elabRules_R_tacticOpen_def_At__1, val, Rp, …, final).
theorem main : Facts → Upper (1.484382961675714) := fun h => by
  --> ⊢ Upper 1.484382961675714
  have := R.final h (-0.015617038324286) fun _ h => h.1
  --> this : R.sgn Numerics.UP * (value - 1.5) ≤ -15617038324286e-15
  norm_num [Numerics.UP, R.sgn] at this
  --> this : value ≤ 742191480837857 / 500000000000000
  unfold Upper
  --> ⊢ value ≤ 1.484382961675714
  linarith
```
